# Capacity of a channel that inserts random bits: bounds proved in Lean

## Problem

A channel passes on each bit that is sent, and after each, independently with probability 1/8, inserts one uniformly random bit. The receiver isn't told which bits were inserted. The number is the capacity in bits per bit sent: the limit of the greatest mutual information between n input bits and the output, divided by n.

## Result

The exact value is between 0.6017947706 and 0.60179498. The gap is 3.5e-7 of its size. This result is probabilistic: some of the numerical facts use random numbers, and the proof shows that the chance of a false bound passing is at most 10⁻⁹.

## The claim in Lean 4

```lean
import Mathlib

namespace Problem

noncomputable section

/-- The probability of receiving the second word when the first is sent. -/
def channel : List Bool → List Bool → ℝ
  | [], y => if y = [] then 1 else 0
  | _ :: _, [] => 0
  | a :: x, b :: y =>
    if a = b then 7 / 8 * channel x y + (if y = [] then 0 else 1 / 16 * channel x y.tail) else 0

/-- The mutual information between an input with law `p` and the output, which has `m ≤ 2 * n` bits. -/
def information (n : ℕ) (p : (Fin n → Bool) → ℝ) : ℝ :=
  ∑ m ∈ Finset.range (2 * n + 1), ∑ y : Fin m → Bool,
    let W := fun x : Fin n → Bool => channel (List.ofFn x) (List.ofFn y)
    ∑ x, p x * W x * Real.logb 2 (W x / ∑ x', p x' * W x')

def blockCapacity (n : ℕ) : ℝ := sSup (information n '' stdSimplex ℝ (Fin n → Bool))

end

end Problem

noncomputable def value : ℝ :=
  Filter.limsup (fun n : ℕ => Problem.blockCapacity n / (n : ℝ)) Filter.atTop

def Lower (b : ℝ) : Prop := b ≤ value

def Upper (b : ℝ) : Prop := value ≤ b
```

## Numerical facts for the lower bound

These assertions were checked in ball arithmetic. The proof assumes them, as the proposition `Facts` about exact real numbers, with their definitions in the namespace `Numerics`. A body of `...` stands for an array in the certificate.

```python
from chance import *
def dM() -> Nat: ...
def de(i0: Nat) -> Nat: ...
def fl(i0: Nat) -> Nat: ...
def kid(i0: Nat) -> Nat: ...
def pos(i0: Nat) -> Nat: ...
def fw(i0: Nat) -> Nat: ...
def bw(i0: Nat) -> Nat: ...
def nl(i0: Nat) -> Nat: ...
def al(i0: Nat) -> Nat: ...
def be(i0: Nat) -> Nat: ...
def ch(i0: Nat) -> Nat: ...
def cut() -> Nat: ...
def kap() -> Nat: ...
M = dM()
N = M + 1
def mass(s: Nat) -> Nat: return fl(2 * s) + fl(2 * s + 1)
def down(c: Nat, x: Nat) -> Nat: return c * (x // 68719476736) + (c // 262144 * (x % 68719476736) + c % 262144 * (x % 68719476736) // 262144) // 262144
def up(c: Nat, x: Nat) -> Nat: return (c * (x // 33554432) + c * (x % 33554432) // 33554432) // 2048 + 1 if x < 1125899906842624 else down(c, x) + 2
assert 0 < M and mass(2 * M) == 72057594037927936 and all(de(4 * M + d) == kid(2 * (M - 1) + d) and fl(4 * M + d) == mass(kid(2 * (M - 1) + d)) for d in range(2))
assert all(kid(j) < 2 * M and pos(kid(j)) == j for j in range(2 * M))
assert all(de(e) <= 2 * M and 0 < fl(e) and fw(e) % 1048576 == de(e) and real(fw(e) // 1048576) * mass(e // 2) <= real(fl(e)) * 68719476736 for e in range(4 * M + 2))
assert all(de(e) < N and bw(e) % 1048576 == de(e) and real(fl(e)) * 68719476736 <= real(bw(e) // 1048576) * mass(de(e)) for e in range(2 * N))
assert all(fl(2 * (N + t) + d) == fl(2 * kid(2 * t) + d) + fl(2 * kid(2 * t + 1) + d) and all(de(2 * kid(2 * t + c) + d) == de(2 * (N + t) + d) if de(2 * (N + t) + d) < N else de(2 * kid(2 * t + c) + d) == kid(2 * (de(2 * (N + t) + d) - N) + c) and fl(2 * kid(2 * t + c) + d) == mass(de(2 * kid(2 * t + c) + d)) for c in range(2)) for t in range(M) for d in range(2))
assert all(sum(fl(e) if de(e) == t else 0 for e in range(2 * N)) == mass(t) for t in range(N))
assert all(exp(-(al(j) / 68719476736)) + exp(-(be(j) / 68719476736)) <= 1 for j in range(524288 + 1))
assert ch(0) == 0 and ch(1) == 0 and 0 < kap()
assert all(nl(n) <= 1099511627776 * (n * log(max(n, 1))) and 1099511627776 * (n * log(max(n, 1))) <= nl(n) + 2 for n in range(262144))
def cross(a: Nat, b: Nat) -> Nat:
    j = min(b * 524288 // (a + b) if b < 17592186044416 else b // ((a + b) // 524288), 524288)
    return up(al(j), a) + up(be(j), b)
def U0(s: Nat) -> Nat: return mass(s)
def V0(s: Nat) -> Nat: return 0
def f0(e0: Nat, p0: Nat, t0: Nat, u0: Nat, n0: Nat) -> Nat:
 def a0(s: Nat) -> Nat:
  c = bw(2 * s + e0)
  return up(c // 1048576, U0(c % 1048576)) * 7 // 4 + 1
 def b0(s: Nat) -> Nat:
  c = bw(2 * s + (e0 + p0) % 2)
  return (mass(s) if p0 == 2 else 2 * up(c // 1048576, V0(c % 1048576))) // 8 + 1
 @table(N if ch(2 * t0) + ch(2 * t0 + 1) != 0 else 0)
 def U1(s: Nat) -> Nat: return a0(s) + b0(s)
 def V1(s: Nat) -> Nat: return U0(s)
 def f1(e1: Nat, p1: Nat, t1: Nat, u1: Nat, n1: Nat) -> Nat:
  def a1(s: Nat) -> Nat:
   c = bw(2 * s + e1)
   return up(c // 1048576, U1(c % 1048576)) * 7 // 4 + 1
  def b1(s: Nat) -> Nat:
   c = bw(2 * s + (e1 + p1) % 2)
   return (mass(s) if p1 == 2 else 2 * up(c // 1048576, V1(c % 1048576))) // 8 + 1
  @table(N if ch(2 * t1) + ch(2 * t1 + 1) != 0 else 0)
  def U2(s: Nat) -> Nat: return a1(s) + b1(s)
  def V2(s: Nat) -> Nat: return U1(s)
  def f2(e2: Nat, p2: Nat, t2: Nat, u2: Nat, n2: Nat) -> Nat:
   def a2(s: Nat) -> Nat:
    c = bw(2 * s + e2)
    return up(c // 1048576, U2(c % 1048576)) * 7 // 4 + 1
   def b2(s: Nat) -> Nat:
    c = bw(2 * s + (e2 + p2) % 2)
    return (mass(s) if p2 == 2 else 2 * up(c // 1048576, V2(c % 1048576))) // 8 + 1
   @table(N if ch(2 * t2) + ch(2 * t2 + 1) != 0 else 0)
   def U3(s: Nat) -> Nat: return a2(s) + b2(s)
   def V3(s: Nat) -> Nat: return U2(s)
   def f3(e3: Nat, p3: Nat, t3: Nat, u3: Nat, n3: Nat) -> Nat:
    def a3(s: Nat) -> Nat:
     c = bw(2 * s + e3)
     … (246 more lines like those above)
                            def V28(s: Nat) -> Nat: return U27(s)
                            def f28(e: Nat, p: Nat, t: Nat, u: Nat, n: Nat) -> Nat: return 0
                            return 0 if t27 == 0 else (sum(cross(a27(s), b27(s)) for s in range(N)) if u27 == 0 or n27 == 0 else 0) + (0 if n27 == 0 else sum(f28(e, e27, ch(2 * t27 + e), ch(2 * u27 + e), n27 - 1) for e in range(2)) // 2 + 1)
                           return 0 if t26 == 0 else (sum(cross(a26(s), b26(s)) for s in range(N)) if u26 == 0 or n26 == 0 else 0) + (0 if n26 == 0 else sum(f27(e, e26, ch(2 * t26 + e), ch(2 * u26 + e), n26 - 1) for e in range(2)) // 2 + 1)
                          return 0 if t25 == 0 else (sum(cross(a25(s), b25(s)) for s in range(N)) if u25 == 0 or n25 == 0 else 0) + (0 if n25 == 0 else sum(f26(e, e25, ch(2 * t25 + e), ch(2 * u25 + e), n25 - 1) for e in range(2)) // 2 + 1)
                         return 0 if t24 == 0 else (sum(cross(a24(s), b24(s)) for s in range(N)) if u24 == 0 or n24 == 0 else 0) + (0 if n24 == 0 else sum(f25(e, e24, ch(2 * t24 + e), ch(2 * u24 + e), n24 - 1) for e in range(2)) // 2 + 1)
                        return 0 if t23 == 0 else (sum(cross(a23(s), b23(s)) for s in range(N)) if u23 == 0 or n23 == 0 else 0) + (0 if n23 == 0 else sum(f24(e, e23, ch(2 * t23 + e), ch(2 * u23 + e), n23 - 1) for e in range(2)) // 2 + 1)
                       return 0 if t22 == 0 else (sum(cross(a22(s), b22(s)) for s in range(N)) if u22 == 0 or n22 == 0 else 0) + (0 if n22 == 0 else sum(f23(e, e22, ch(2 * t22 + e), ch(2 * u22 + e), n22 - 1) for e in range(2)) // 2 + 1)
                      … (21 more lines like those above)
 return 0 if t0 == 0 else (sum(cross(a0(s), b0(s)) for s in range(N)) if u0 == 0 or n0 == 0 else 0) + (0 if n0 == 0 else sum(f1(e, e0, ch(2 * t0 + e), ch(2 * u0 + e), n0 - 1) for e in range(2)) // 2 + 1)
def boost(g: Nat, x: Nat) -> Nat: return (x if x < 1099511627776 else min(x, 4611686018427387904 // g)) * g // 16
def psi(w: Nat, x: Nat) -> Nat:
    y = min(x, 4611686018427387904 // (w // 256 + 1))
    return y - (down((w // 256 + 1) * y // kap() + 1, y) + 2)
def term(A: Nat, B: Nat) -> Nat:
    a = A // 4294967296
    b = B // 4294967296
    c = A % 4294967296
    d = B % 4294967296
    return nl(a - c) + nl(c) + nl(b - d) + nl(d) + nl(a + b) - (nl(a) + nl(b) + nl(a - c + (b - d)) + nl(c + d) + 8) if a + b < 262144 and a * d != b * c else 0
def chi(A: Nat, t: Nat) -> Nat:
    n = min(A // 4294967296, 1048576)
    b = min(A % 4294967296, n) * 1048576
    D = max(b, n * t) - min(b, n * t)
    return D * (D * 1048576 // (min(b + 2 * n * t, 3 * 1048576 * n - (b + 2 * n * t)) + 1)) // 256
def thin(w: Nat, A0: Nat, A1: Nat, T0: Nat, T1: Nat, T2: Nat, T3: Nat, T4: Nat, T5: Nat, T6: Nat, T7: Nat, T8: Nat, T9: Nat, T10: Nat, T11: Nat, T12: Nat, T13: Nat) -> Nat:
    S = min(T0, 4503599627370496) * 150 + min(A0, 4503599627370496) * 21 + min(T1, 4503599627370496) * 12 + min(T2, 4503599627370496)
    t = min(S % 4294967296 * 1048576 // (S // 4294967296), 1048576)
    c = ((((((((((((((0 if T13 == 0 else chi(T13, t)) * 21 // 256 + (0 if T12 == 0 else chi(T12, t))) * 21 // 256 + (0 if T11 == 0 else chi(T11, t))) * 21 // 256 + (0 if T10 == 0 else chi(T10, t))) * 21 // 256 + (0 if T9 == 0 else chi(T9, t))) * 21 // 256 + (0 if T8 == 0 else chi(T8, t))) * 21 // 256 + (0 if T7 == 0 else chi(T7, t))) * 21 // 256 + (0 if T6 == 0 else chi(T6, t))) * 21 // 256 + (0 if T5 == 0 else chi(T5, t))) * 21 // 256 + (0 if T4 == 0 else chi(T4, t))) * 21 // 256 + (0 if T3 == 0 else chi(T3, t))) * 21 // 256 + (0 if T2 == 0 else chi(T2, t))) * 21 // 256 + (0 if T1 == 0 else chi(T1, t)) + (0 if A1 == 0 else chi(A1, t)) // 7) * 21 // 256 + (0 if T0 == 0 else chi(T0, t)) + (0 if A0 == 0 else chi(A0, t)) // 7)
    return 4194304 if w < 32 or 1125899906842624 < T0 else min(cut() // w // (c + 1), 4194304)
def go(f: Nat, d: Draw, i: Nat, r: Nat, n: Nat, w: Nat, s: Nat, j: Nat, x: Nat, k: Nat, v: Nat, A0: Nat, A1: Nat, A2: Nat, A3: Nat, A4: Nat, A5: Nat, A6: Nat, A7: Nat, A8: Nat, A9: Nat, A10: Nat, A11: Nat, A12: Nat, A13: Nat, B0: Nat, B1: Nat, B2: Nat, B3: Nat, B4: Nat, B5: Nat, B6: Nat, B7: Nat, B8: Nat, B9: Nat, B10: Nat, B11: Nat, B12: Nat, B13: Nat) -> Nat:
    g = max(thin(w, A0, A1, A0 + B0, A1 + B1, A2 + B2, A3 + B3, A4 + B4, A5 + B5, A6 + B6, A7 + B7, A8 + B8, A9 + B9, A10 + B10, A11 + B11, A12 + B12, A13 + B13), 16)
    def two(e: Draw, p: Nat, h: Nat, u: Nat, t: Nat, l: Nat, z: Nat) -> Nat:
        C1 = (A1 + B1) * (z // 2 % 2)
        C2 = (A2 + B2) * (z // 4 % 2)
        C3 = (A3 + B3) * (z // 8 % 2)
        C4 = (A4 + B4) * (z // 16 % 2)
        C5 = (A5 + B5) * (z // 32 % 2)
        C6 = (A6 + B6) * (z // 64 % 2)
        C7 = (A7 + B7) * (z // 128 % 2)
        C8 = (A8 + B8) * (z // 256 % 2)
        C9 = (A9 + B9) * (z // 512 % 2)
        C10 = (A10 + B10) * (z // 1024 % 2)
        C11 = (A11 + B11) * (z // 2048 % 2)
        C12 = (A12 + B12) * (z // 4096 % 2)
        C13 = (A13 + B13) * (z // 8192 % 2)
        return 0 if f == 0 else go(f - 1, e, 0, p, h, u * 7 // 8 + 1, t, l, 2 * z % 16384, 0, v, A0 + B0, A1 + B1 - C1, A2 + B2 - C2, A3 + B3 - C3, A4 + B4 - C4, A5 + B5 - C5, A6 + B6 - C6, A7 + B7 - C7, A8 + B8 - C8, A9 + B9 - C9, A10 + B10 - C10, A11 + B11 - C11, A12 + B12 - C12, A13 + B13 - C13, 0, A0, A1, A2, A3, A4, A5, A6, A7, A8, A9, A10, A11, A12) * 7 // 8 + go(f - 1, e, 1, p + h // 4, h, u // 14 + 1, t, l, z, 1, v - 1, C1, C2, C3, C4, C5, C6, C7, C8, C9, C10, C11, C12, C13, 0, A0, A1, A2, A3, A4, A5, A6, A7, A8, A9, A10, A11, A12, A13) // 14
    def one(e: Draw, p: Nat, h: Nat, u: Nat, a: Nat) -> Nat:
        c = fw(2 * s + a)
        b = c // 1048576 * (1 if j < 2 else 2 if j % 2 == a else 0)
        return 0 if b == 0 else down(b, two(e, p, h, down(b, u) + 2, c % 1048576, max(j // 2, 1), x if a == 0 else 16382 - x))
    def kids(e: Draw) -> Nat: return one(part(e, 0), 0, 0, w, 0) + one(part(e, 1), 0, 0, w, 1) if k == 0 else two(e, 0, 0, w, s, j, x)
    def few(p: Nat, h: Nat) -> Nat: return 0 if h <= p else boost(g, one(d, p, h, boost(g, w), 0) + one(d, p + h // 2, h, boost(g, w), 1) if k == 0 else two(d, p, h, boost(g, w), s, j, x))
    return (0 if v <= 0 or min(A0, B0) == 0 else term(A0, B0)) + ((0 if v <= 1 or min(A1, B1) == 0 else term(A1, B1)) + ((0 if v <= 2 or min(A2, B2) == 0 else term(A2, B2)) + ((0 if v <= 3 or min(A3, B3) == 0 else term(A3, B3)) + ((0 if v <= 4 or min(A4, B4) == 0 else term(A4, B4)) + ((0 if v <= 5 or min(A5, B5) == 0 else term(A5, B5)) + ((0 if v <= 6 or min(A6, B6) == 0 else term(A6, B6)) + ((0 if v <= 7 or min(A7, B7) == 0 else term(A7, B7)) + ((0 if v <= 8 or min(A8, B8) == 0 else term(A8, B8)) + ((0 if v <= 9 or min(A9, B9) == 0 else term(A9, B9)) + ((0 if v <= 10 or min(A10, B10) == 0 else term(A10, B10)) + ((0 if v <= 11 or min(A11, B11) == 0 else term(A11, B11)) + ((0 if v <= 12 or min(A12, B12) == 0 else term(A12, B12)) + ((0 if v <= 13 or min(A13, B13) == 0 else term(A13, B13))) * 4 // 49) * 4 // 49) * 4 // 49) * 4 // 49) * 4 // 49) * 4 // 49) * 4 // 49) * 4 // 49) * 4 // 49) * 4 // 49) * 4 // 49) * 4 // 49) * 4 // 49 + (few(r % n, n * 16 // g) if n != 0 else kids(part(d, i)) if g == 16 else psi(w, few(randint(part(d, i), 0, 576460752303423488), 9223372036854775808 // g)))
hx = show(sum(fl(2 * s + d) * log(mass(s) / fl(2 * s + d)) for s in range(N) for d in range(2)) / 72057594037927936)
hz = show(sum(f0(e, 2, M, ch(2 * M + e), 27) for e in range(2)) / 144115188075855872)
def root(d: Draw, j: Nat) -> Nat: return go(48, d, 0, 0, 0, 1125899906842624, 2 * M, 1024 + j, 0, 0, 14, 4294967296, 0, 0, 0, 0, 0, 0, 0, 0, 0, 0, 0, 0, 0, 0, 4294967297, 0, 0, 0, 0, 0, 0, 0, 0, 0, 0, 0, 0)
assert 0.6017947706 <= show((hx - hz + 49 / 64 * (show(sum(root(part(draw, j), j) for j in range(1024)) / 1125899906842624) - 20.73 * kap() / 144115188075855872)) / log(2))
```

The certificate's arrays, by value or by size: dM = 40000; de: 160002; fl: 160002; kid: 80000; pos: 80000; fw: 160002; bw: 80002; nl: 262144; al: 524289; be: 524289; ch: 255544; cut = 1743019575313815; kap = 5764607.

The calls to `show` printed:

```text
[0.6916542629619249785850478 +/- 4.72e-26]
[0.3763524841881454516268057 +/- 3.76e-26]
[0.1330031947387846358310526 +/- 1.71e-26]
[0.6017947714565226419290332 +/- 3.00e-26]
```

Some assertions are random. `Passes d` says that those hold for a draw `d` of independent uniform numbers, whose law is `Chance.law`. Of them, `Facts` says only that they hold with probability above 10⁻⁹.

## Proof for the lower bound

Comments that start with `-->` or `/->` are Lean's own output: what is new in the first goal and its hypotheses before the next tactic, apart from very long entries. In them, … is a subterm that hasn't changed since that goal or hypothesis was last shown.

```lean
section -- Base

/-! Words, finite measures on them, and entropy. -/
noncomputable section
open Finset Real Filter

abbrev Word := List Bool

def words (n : ℕ) : Finset Word := univ.image fun x : Fin n → Bool => List.ofFn x

@[simp] theorem mem_words {n v} : v ∈ words n ↔ v.length = n := by
  simp only [words, mem_image, mem_univ, true_and]
  --> ⊢ (∃ a, List.ofFn a = v) ↔ List.length v = n
  exact ⟨by rintro ⟨x, rfl⟩; simp, by rintro rfl; /-> ⊢ ∃ a, List.ofFn a = v -/ exact ⟨v.get, by simp⟩⟩

theorem sum_words (n) (f : Word → ℝ) : ∑ v ∈ words n, f v = ∑ x : Fin n → Bool, f (List.ofFn x) :=
  sum_image List.ofFn_injective.injOn

@[simp] theorem words_zero : words 0 = {[]} := by ext; simp

theorem words_add (n m) (f : Word → ℝ) :
    ∑ v ∈ words (n + m), f v = ∑ u ∈ words n, ∑ v ∈ words m, f (u ++ v) := by
  rw [← sum_product']
  --> ⊢ ∑ v ∈ words (n + m), f v = ∑ x ∈ words n ×ˢ words m, f (x.1 ++ x.2)
  apply sum_nbij' (fun v => (v.take n, v.drop n)) (fun p => p.1 ++ p.2) <;> simp +contextual

theorem words_one (f : Word → ℝ) : ∑ v ∈ words 1, f v = ∑ b, f [b] := by
  simp [show words 1 = {[true], [false]} by decide]

theorem words_cons (n) (f : Word → ℝ) : ∑ v ∈ words (n + 1), f v = ∑ b, ∑ v ∈ words n, f (b :: v) := by
  rw [add_comm, words_add, words_one]; /-> ⊢ ∑ b, ∑ v ∈ words n, f ([b] ++ v) = ∑ b, ∑ v ∈ words n, f (b :: v) -/ rfl

theorem words_snoc (n) (f : Word → ℝ) : ∑ v ∈ words (n + 1), f v = ∑ v ∈ words n, ∑ b, f (v ++ [b]) := by
  simp only [words_add, words_one]

theorem sum_xor (c) (f : Bool → ℝ) : ∑ b, f (c ^^ b) = ∑ b, f b := by cases c <;> simp [add_comm]

theorem sum_not (c) (f : Bool → ℝ) : ∑ b, f b = f c + f (!c) := by cases c <;> simp [add_comm]

theorem tsum_word {f : Word → ℝ} (h : Summable f) : ∑' y, f y = f [] + ∑ b, ∑' y, f (b :: y) := by
  have i : Function.Injective fun p : Bool × Word => p.1 :: p.2 := fun a b => by simp [Prod.ext_iff]
  rw [h.tsum_eq_add_tsum_ite [], ← i.tsum_eq]
  --> ⊢ (f [] + ∑' (c : Bool × Word), if c.1 :: c.2 = [] then 0 else f (c.1 :: c.2)) = …
  · simpa using (h.comp_injective i).tsum_prod
  --> ⊢ (Function.support fun n => if n = [] then 0 else f n) ⊆ Set.range fun p => p.1 :: p.2
  · rintro (_ | ⟨a, b⟩) h
    --> h : [] ∈ Function.support fun n => if n = [] then 0 else f n  ⊢ [] ∈ Set.range fun p => p.1 :: p.2
    · simp at h
    --> a : Bool;  b : List Bool;  h : a :: b ∈ Function.support fun n => if n = [] then 0 else f n
    --> ⊢ a :: b ∈ Set.range fun p => p.1 :: p.2
    · exact ⟨(a, b), rfl⟩

/-- A measure with finite support. -/
structure Ms (f : Word → ℝ) : Prop where
  pos : ∀ y, 0 ≤ f y
  fin : ∀ᶠ y in cofinite, f y = 0

def JJ (a b : ℝ) : ℝ := negMulLog a + negMulLog b - negMulLog (a + b)

@[simp] theorem J_zero (a) : JJ a 0 = 0 := by simp [JJ]
@[simp] theorem zero_J (a) : JJ 0 a = 0 := by simp [JJ]
theorem J_comm (a b) : JJ a b = JJ b a := by simp [JJ, add_comm]

theorem J_mul (c a b) : JJ (c * a) (c * b) = c * JJ a b := by
  simp only [JJ, ← mul_add, negMulLog_mul]; ring

theorem nml_le {a : ℝ} (h : 0 ≤ a) (t : ℝ) : negMulLog a ≤ a * t + exp (-t) - a := by
  rcases h.eq_or_lt with rfl | h
  --> h : 0 ≤ 0  ⊢ negMulLog 0 ≤ 0 * t + rexp (-t) - 0
  · simp [exp_nonneg]
  --> h : 0 < a
  have := add_one_le_exp (-t - log a)
  --> this : -t - log a + 1 ≤ rexp (-t - log a)
  rw [exp_sub, exp_log h, le_div_iff₀ h] at this
  --> this : (-t - log a + 1) * a ≤ rexp (-t)
  unfold negMulLog; /-> ⊢ -a * log a ≤ a * t + rexp (-t) - a -/ linarith

theorem J_le {a b s t : ℝ} (ha : 0 ≤ a) (hb : 0 ≤ b) (h : exp (-s) + exp (-t) ≤ 1) : JJ a b ≤ a * s + b * t := by
  rcases (add_nonneg ha hb).eq_or_lt with e | e
  --> e : 0 = a + b
  · simp [show a = 0 by linarith, show b = 0 by linarith]
  --> e : 0 < a + b
  have A := nml_le ha (s + -log (a + b))
  --> A : a.negMulLog ≤ a * (s + -log (a + b)) + rexp (-(s + -log (a + b))) - a
  have B := nml_le hb (t + -log (a + b))
  --> B : b.negMulLog ≤ b * (t + -log (a + b)) + rexp (-(t + -log (a + b))) - b
  rw [neg_add, neg_neg, exp_add, exp_log e] at A B
  --> A : a.negMulLog ≤ a * (s + -log (a + b)) + rexp (-s) * (a + b) - a
  --> B : b.negMulLog ≤ b * (t + -log (a + b)) + rexp (-t) * (a + b) - b
  unfold JJ; nth_rw 3 [negMulLog]; /-> ⊢ a.negMulLog + b.negMulLog - -(a + b) * log (a + b) ≤ a * s + b * t -/ nlinarith

theorem J_eq {a b : ℝ} (ha : 0 < a) (hb : 0 < b) : ∃ s t, exp (-s) + exp (-t) ≤ 1 ∧ JJ a b = a * s + b * t := by
  refine ⟨log (a + b) - log a, log (a + b) - log b, ?_, by unfold JJ negMulLog; /-> ⊢ -a * log a + -b * log b - -(a + b) * log (a + b) = a * (log (a + b) - log a) + b * (log (a + b) - log b) -/ ring⟩
  --> ⊢ rexp (-(log (a + b) - log a)) + rexp (-(log (a + b) - log b)) ≤ 1
  simp [exp_sub, exp_log, ha, hb, add_pos, ← add_div, div_self_le_one]

theorem J_add {a b c d : ℝ} (ha : 0 ≤ a) (hb : 0 ≤ b) (hc : 0 ≤ c) (hd : 0 ≤ d) :
    JJ a b + JJ c d ≤ JJ (a + c) (b + d) := by
  rcases (add_nonneg ha hc).eq_or_lt with e | e
  · simp [show a = 0 by linarith, show c = 0 by linarith]
  rcases (add_nonneg hb hd).eq_or_lt with f | f
  · simp [show b = 0 by linarith, show d = 0 by linarith]
  obtain ⟨s, t, h, e⟩ := J_eq e f
  linarith [J_le ha hb h, J_le hc hd h]

theorem J_pos {a b : ℝ} (ha : 0 ≤ a) (hb : 0 ≤ b) : 0 ≤ JJ a b := by simpa using J_add ha le_rfl le_rfl hb

/-- The mutual information of a two by two table. -/
def MI (a b c d : ℝ) : ℝ := JJ (a + c) (b + d) - JJ a b - JJ c d

theorem MI_pos {a b c d : ℝ} (ha : 0 ≤ a) (hb : 0 ≤ b) (hc : 0 ≤ c) (hd : 0 ≤ d) : 0 ≤ MI a b c d := by
  unfold MI; /-> ⊢ 0 ≤ JJ (a + c) (b + d) - JJ a b - JJ c d -/ linarith [J_add ha hb hc hd]

theorem MI_mul (k a b c d) : MI (k * a) (k * b) (k * c) (k * d) = k * MI a b c d := by
  simp only [MI, ← mul_add, J_mul]; /-> ⊢ k * JJ (a + c) (b + d) - k * JJ a b - k * JJ c d = k * (JJ (a + c) (b + d) - JJ a b - JJ c d) -/ ring

theorem MI_comm (a b c d) : MI a b c d = MI c d a b := by simp only [MI, add_comm]; /-> ⊢ JJ (a + c) (b + d) - JJ a b - JJ c d = JJ (a + c) (b + d) - JJ c d - JJ a b -/ ring
theorem MI_swap (a b c d) : MI a b c d = MI b a d c := by simp only [MI, J_comm]

def Ent (f : Word → ℝ) : ℝ := ∑' y, negMulLog (f y)
def CJ (f g : Word → ℝ) : ℝ := ∑' y, JJ (f y) (g y)

namespace Ms
variable {f g : Word → ℝ} {c : ℝ}

theorem zero : Ms fun _ => 0 := by constructor <;> simp

theorem add (hf : Ms f) (hg : Ms g) : Ms fun y => f y + g y :=
  ⟨fun y => add_nonneg (hf.1 y) (hg.1 y), by filter_upwards [hf.2, hg.2]; /-> ⊢ ∀ (a : Word), f a = 0 → g a = 0 → f a + g a = 0 -/ simp +contextual⟩

theorem J (hf : Ms f) (hg : Ms g) : Ms fun y => JJ (f y) (g y) :=
  ⟨fun y => J_pos (hf.1 y) (hg.1 y), by filter_upwards [hf.2]; /-> ⊢ ∀ (a : Word), f a = 0 → JJ (f a) (g a) = 0 -/ simp +contextual⟩

theorem mul (hf : Ms f) (c : ℝ) (h : 0 ≤ c := by positivity) : Ms fun y => c * f y :=
  ⟨fun y => mul_nonneg h (hf.1 y), by filter_upwards [hf.2]; /-> ⊢ ∀ (a : Word), f a = 0 → c * f a = 0 -/ simp +contextual⟩

theorem sub (hf : Ms f) (hg : Ms g) (h : ∀ y, g y ≤ f y) : Ms fun y => f y - g y :=
  ⟨by simpa, by filter_upwards [hf.2, hg.2]; /-> ⊢ ∀ (a : Word), f a = 0 → g a = 0 → f a - g a = 0 -/ simp +contextual⟩

theorem comp (hf : Ms f) {u : Word → Word} (h : u.Injective) : Ms fun y => f (u y) :=
  ⟨fun _ => hf.1 _, h.tendsto_cofinite.eventually hf.2⟩

theorem cons (hf : Ms f) (b) : Ms fun y => f (b :: y) := hf.comp List.cons_injective
theorem app (hf : Ms f) (v : Word) : Ms fun y => f (v ++ y) := hf.comp (List.append_right_injective v)

theorem sum {α} {s : Finset α} {f : α → Word → ℝ} (h : ∀ i, Ms (f i)) : Ms fun y => ∑ i ∈ s, f i y := by
  induction s using Finset.cons_induction with
  --> ⊢ Ms fun y => ∑ i ∈ ∅, f i y
  | empty => exact zero
  --> a : α;  h✝ : a ∉ s;  ih : Ms fun y => ∑ i ∈ s, f i y  ⊢ Ms fun y => ∑ i ∈ Finset.cons a s h✝, f i y
  | cons a s _ ih => simpa only [sum_cons] using (h a).add ih

theorem su' (hf : Ms f) (φ : Word → ℝ → ℝ) (h : ∀ y, φ y 0 = 0 := by simp) : Summable fun y => φ y (f y) :=
  summable_zero.congr_cofinite (by filter_upwards [hf.2]; /-> ⊢ ∀ (a : Word), f a = 0 → 0 = φ a (f a) -/ simp +contextual [h])

theorem su (hf : Ms f) : Summable f := hf.su' fun _ x => x
theorem se (hf : Ms f) : Summable fun y => negMulLog (f y) := hf.su' fun _ => negMulLog

theorem of_len (h : ∀ y, 0 ≤ f y) (n) (k : ∀ y, n < y.length → f y = 0) : Ms f :=
  ⟨h, (List.finite_length_le Bool n).subset fun y hy => not_lt.1 (mt (k y) hy)⟩

theorem CJ_le (hf : Ms f) (hg : Ms g) : CJ f g ≤ JJ (∑' y, f y) (∑' y, g y) := by
  rcases (tsum_nonneg hf.1 : 0 ≤ ∑' y, f y).eq_or_lt with a | a
  --> a : 0 = ∑' (i : Word), f i
  · simp [CJ, (hasSum_zero_iff_of_nonneg hf.1).1 (a ▸ hf.su.hasSum)]
  --> a : 0 < ∑' (i : Word), f i
  rcases (tsum_nonneg hg.1 : 0 ≤ ∑' y, g y).eq_or_lt with b | b
  --> b : 0 = ∑' (i : Word), g i
  · simp [CJ, (hasSum_zero_iff_of_nonneg hg.1).1 (b ▸ hg.su.hasSum)]
  --> b : 0 < ∑' (i : Word), g i
  obtain ⟨s, t, h, e⟩ := J_eq a b
  --> s t : ℝ;  h : rexp (-s) + rexp (-t) ≤ 1
  --> e : JJ (∑' (i : Word), f i) (∑' (i : Word), g i) = (∑' (i : Word), f i) * s + (∑' (i : Word), g i) * t
  exact e ▸ hasSum_le (fun y => J_le (hf.1 y) (hg.1 y) h) (hf.J hg).su.hasSum
    ((hf.su.hasSum.mul_right s).add (hg.su.hasSum.mul_right t))

theorem CJ_pos (hf : Ms f) (hg : Ms g) : 0 ≤ CJ f g := tsum_nonneg (hf.J hg).1

theorem Ent_add (hf : Ms f) (hg : Ms g) : Ent (fun y => f y + g y) = Ent f + Ent g - CJ f g := by
  refine HasSum.tsum_eq ?_
  --> ⊢ HasSum (fun y => ((fun y => f y + g y) y).negMulLog) (Ent f + Ent g - CJ f g)
  simpa [JJ, Ent, CJ] using (hf.se.hasSum.add hg.se.hasSum).sub (hf.J hg).su.hasSum

theorem Ent_mul (hf : Ms f) (c) : Ent (fun y => c * f y) = (∑' y, f y) * negMulLog c + c * Ent f := by
  simp only [Ent, negMulLog_mul]
  --> ⊢ ∑' (y : Word), (f y * c.negMulLog + c * (f y).negMulLog) = (∑' (y : Word), f y) * c.negMulLog + c * ∑' (y : Word), (f y).negMulLog
  exact ((hf.su.hasSum.mul_right _).add (hf.se.hasSum.mul_left _)).tsum_eq

theorem Ent_cons (hf : Ms f) (h : f [] = 0) : Ent f = ∑ b, Ent fun y => f (b :: y) := by
  simp [Ent, tsum_word hf.se, h]

end Ms

/-! The channel on differences of consecutive letters. With `t`, a letter may be inserted first. -/

@[simp] def ab : Bool → Word → Word | _, [] => [] | o, d :: v => (o ^^ d) :: ab (o ^^ d) v
@[simp] def df : Bool → Word → Word | _, [] => [] | o, a :: v => (o ^^ a) :: df a v
def fh (c : Bool) : Word → Word | [] => [] | d :: v => (c ^^ d) :: v

@[simp] theorem fh_nil (c) : fh c [] = [] := rfl
@[simp] theorem fh_cons (c d v) : fh c (d :: v) = (c ^^ d) :: v := rfl
@[simp] theorem df_ab (o v) : df o (ab o v) = v := by induction v generalizing o <;> simp [*]
@[simp] theorem ab_df (o v) : ab o (df o v) = v := by induction v generalizing o <;> simp [*]
@[simp] theorem len_ab (o v) : (ab o v).length = v.length := by induction v generalizing o <;> simp [*]
@[simp] theorem len_df (o v) : (df o v).length = v.length := by induction v generalizing o <;> simp [*]
@[simp] theorem len_fh (o v) : (fh o v).length = v.length := by cases v <;> rfl
@[simp] theorem fh_fh (a b v) : fh a (fh b v) = fh (a ^^ b) v := by cases v <;> simp
@[simp] theorem fh_false (v) : fh false v = v := by cases v <;> simp

theorem fh_df (c o v) : fh c (df o v) = df (o ^^ c) v := by cases v <;> simp [Bool.xor_left_comm]
theorem fh_inv (c) : (fh c).Involutive := fun v => by cases v <;> simp

def dfE (o : Bool) : Word ≃ Word := ⟨df o, ab o, ab_df o, df_ab o⟩

theorem words_df (o n) (f : Word → ℝ) : ∑ v ∈ words n, f (df o v) = ∑ v ∈ words n, f v :=
  sum_equiv (dfE o) (by simp [dfE]) (by simp [dfE])

theorem tsum_fh (c) (f : Word → ℝ) : ∑' v, f (fh c v) = ∑' v, f v := (fh_inv c).toPerm.tsum_eq f

def ins (f : Word → ℝ) : Word → ℝ | [] => 0 | c :: v => 1 / 16 * f (fh c v)

def may (f : Word → ℝ) (v : Word) : ℝ := 7 / 8 * f v + ins f v

def chW : Word → Word → ℝ
  | [], v => if v = [] then 1 else 0
  | _ :: _, [] => 0
  | d :: x, e :: v => if d = e then may (chW x) v else 0

theorem channel_eq (x y o) : Problem.channel x y = chW (df o x) (df o y) := by
  induction x generalizing y o with
  --> ⊢ Problem.channel [] y = chW (df o []) (df o y)
  | nil => cases y <;> simp [Problem.channel, chW]
  | cons a x ih =>
    --> a : Bool;  ih : ∀ (y : List Bool) (o : Bool), Problem.channel x y = chW (df o x) (df o y)
    --> ⊢ Problem.channel (a :: x) y = chW (df o (a :: x)) (df o y)
    rcases y with _ | ⟨b, y⟩; /-> ⊢ Problem.channel (a :: x) [] = chW (df o (a :: x)) (df o []) -/ · rfl
    --> b : Bool  ⊢ Problem.channel (a :: x) (b :: y) = chW (df o (a :: x)) (df o (b :: y))
    by_cases h : a = b <;> simp only [Problem.channel, df, chW, Bool.xor_right_inj, h, if_true, if_false, may, ← ih]
    --> h : a = b
    --> ⊢ (7 / 8 * Problem.channel x y + if y = [] then 0 else 1 / 16 * Problem.channel x y.tail) = 7 / 8 * Problem.channel x y + ins (chW (df b x)) (df b y)
    rcases y with _ | ⟨c, y⟩; /-> ⊢ (7 / 8 * Problem.channel x [] + if [] = [] then 0 else 1 / 16 * Problem.channel x [].tail) = 7 / 8 * Problem.channel x [] + ins (chW (df b x)) (df b []) -/ · simp [ins]
    --> c : Bool
    --> ⊢ (7 / 8 * Problem.channel x (c :: y) + if c :: y = [] then 0 else 1 / 16 * Problem.channel x (c :: y).tail) = 7 / 8 * Problem.channel x (c :: y) + ins (chW (df b x)) (df b (c :: y))
    rw [df, ins, fh_df, show (c ^^ (b ^^ c)) = b by cases b <;> simp, ← ih]; /-> ⊢ … = 7 / 8 * Problem.channel x (c :: y) + 1 / 16 * Problem.channel x y -/ simp

theorem Ms.of_cons {f : Word → ℝ} (h : 0 ≤ f []) (k : ∀ b, Ms fun y => f (b :: y)) : Ms f := by
  refine ⟨fun | [] => h | b :: y => (k b).1 y,
    ((Set.finite_iUnion fun b => Set.Finite.image (b :: ·) (k b).2).insert []).subset ?_⟩
  --> ⊢ {x | (fun y => f y = 0) x}ᶜ ⊆ insert [] (⋃ i, (fun x => i :: x) '' {x | (fun y => f (i :: y) = 0) x}ᶜ)
  rintro (_ | ⟨b, y⟩) <;> simp

theorem Ms.ins {f} (h : Ms f) : Ms (ins f) := .of_cons le_rfl fun b => (h.comp (fh_inv b).injective).mul (1 / 16)
theorem Ms.may {f} (h : Ms f) : Ms (may f) := (h.mul (7 / 8)).add h.ins

theorem Ms.tsum_ins {f} (h : Ms f) : ∑' v, _root_.ins f v = 1 / 8 * ∑' v, f v := by
  simp only [tsum_word h.ins.su, ins.eq_1, ins.eq_2, tsum_mul_left, tsum_fh, Fintype.sum_bool]; /-> ⊢ 0 + (1 / 16 * ∑' (v : Word), f v + 1 / 16 * ∑' (v : Word), f v) = 1 / 8 * ∑' (v : Word), f v -/ ring

theorem Ms.tsum_may {f} (h : Ms f) : ∑' v, _root_.may f v = ∑' v, f v := by
  simp only [_root_.may, (h.su.mul_left _).tsum_add h.ins.su, h.tsum_ins, tsum_mul_left]; /-> ⊢ 7 / 8 * ∑' (x : Word), f x + 1 / 8 * ∑' (x : Word), f x = ∑' (x : Word), f x -/ ring

def HZ : ℝ := negMulLog (7 / 8) + 2 * negMulLog (1 / 16)

/-- The doubt about a first insertion, given the whole output. -/
def doubt (f : Word → ℝ) : ℝ := CJ (fun v => 7 / 8 * f v) (ins f)

theorem Ms.Ent_may {f} (h : Ms f) (k : ∑' v, f v = 1) : Ent (_root_.may f) = Ent f + HZ - doubt f := by
  have this (c) : Ent (fun v => f (fh c v)) = Ent f := tsum_fh c fun v => negMulLog (f v)
  unfold _root_.may
  --> ⊢ (Ent fun v => 7 / 8 * f v + _root_.ins f v) = Ent f + HZ - doubt f
  rw [(h.mul (7 / 8)).Ent_add h.ins, h.ins.Ent_cons rfl]
  --> ⊢ ((Ent fun y => 7 / 8 * f y) + ∑ b, Ent fun y => _root_.ins f (b :: y)) - CJ (fun y => 7 / 8 * f y) (_root_.ins f) = Ent f + HZ - doubt f
  simp only [_root_.ins.eq_2, (h.comp (fh_inv _).injective).Ent_mul, h.Ent_mul, tsum_fh, this, k, HZ, doubt, Fintype.sum_bool]
  --> ⊢ 1 * (7 / 8).negMulLog + 7 / 8 * Ent f + (1 * (1 / 16).negMulLog + 1 / 16 * Ent f + (1 * (1 / 16).negMulLog + 1 / 16 * Ent f)) - … = Ent f + ((7 / 8).negMulLog + 2 * (1 / 16).negMulLog) - CJ (fun v => 7 / 8 * f v) (_root_.ins f)
  ring

theorem ms_chW (x) : Ms (chW x) := by
  induction x with
  --> ⊢ Ms (chW [])
  | nil => exact .of_cons (by simp [chW]) fun b => by simpa [chW] using .zero
  --> d : Bool;  x : List Bool;  ih : Ms (chW x)  ⊢ Ms (chW (d :: x))
  | cons d x ih => exact .of_cons le_rfl fun b => by by_cases h : d = b <;> simp [chW, h, ih.may, Ms.zero]

@[simp] theorem tsum_chW (x) : ∑' v, chW x v = 1 := by
  induction x with
  --> ⊢ ∑' (v : Word), chW [] v = 1
  | nil => simp [chW]
  --> d : Bool;  x : List Bool;  ih : ∑' (v : Word), chW x v = 1  ⊢ ∑' (v : Word), chW (d :: x) v = 1
  | cons d x ih => rw [tsum_word (ms_chW _).su]; /-> ⊢ chW (d :: x) [] + ∑ b, ∑' (y : List Bool), chW (d :: x) (b :: y) = 1 -/ cases d <;> simp [chW, (ms_chW x).tsum_may, ih]

theorem chW_len {x v : Word} (h : v.length < x.length ∨ 2 * x.length < v.length) : chW x v = 0 := by
  induction x generalizing v with
  --> h : List.length v < [].length ∨ 2 * [].length < List.length v  ⊢ chW [] v = 0
  | nil => cases v <;> simp_all [chW]
  | cons d x ih =>
    --> d : Bool;  x : List Bool
    --> ih : ∀ {v : Word}, List.length v < x.length ∨ 2 * x.length < List.length v → chW x v = 0
    --> h : List.length v < (d :: x).length ∨ 2 * (d :: x).length < List.length v  ⊢ chW (d :: x) v = 0
    rcases v with _ | ⟨e, v⟩; /-> h : [].length < (d :: x).length ∨ 2 * (d :: x).length < [].length  ⊢ chW (d :: x) [] = 0 -/ · rfl
    --> e : Bool;  v : List Bool
    --> h : (e :: v).length < (d :: x).length ∨ 2 * (d :: x).length < (e :: v).length
    --> ⊢ chW (d :: x) (e :: v) = 0
    rw [chW, may, ih (by grind)]
    --> ⊢ (if d = e then 7 / 8 * 0 + ins (chW x) v else 0) = 0
    rcases v with _ | ⟨c, v⟩; /-> h : [e].length < (d :: x).length ∨ 2 * (d :: x).length < [e].length  ⊢ (if d = e then 7 / 8 * 0 + ins (chW x) [] else 0) = 0 -/ · simp [ins]
    --> c : Bool;  h : (e :: c :: v).length < (d :: x).length ∨ 2 * (d :: x).length < (e :: c :: v).length
    --> ⊢ (if d = e then 7 / 8 * 0 + ins (chW x) (c :: v) else 0) = 0
    rw [ins, ih (by rw [len_fh]; grind)]; /-> ⊢ (if d = e then 7 / 8 * 0 + 1 / 16 * 0 else 0) = 0 -/ simp

def out (n : ℕ) (P : Word → ℝ) (v : Word) : ℝ := ∑ x ∈ words n, P x * chW x v

def info (n : ℕ) (P : Word → ℝ) : ℝ := Ent (out n P) - ∑ x ∈ words n, P x * Ent (chW x)

structure Law (n : ℕ) (P : Word → ℝ) : Prop where
  pos : ∀ x, 0 ≤ P x
  one : ∑ x ∈ words n, P x = 1

theorem Law.ms {n P} (h : Law n P) : Ms (out n P) := .sum fun x => (ms_chW x).mul _ (h.1 x)

theorem tsum_out (n P) (f : Word → ℝ) : ∑' v, out n P v * f v = ∑ x ∈ words n, P x * ∑' v, chW x v * f v := by
  simp only [out, sum_mul, mul_assoc]
  --> ⊢ ∑' (v : Word), ∑ x ∈ words n, P x * (chW x v * f v) = ∑ x ∈ words n, P x * ∑' (v : Word), chW x v * f v
  exact (hasSum_sum fun x _ => ((ms_chW x).su' fun v t => t * f v).hasSum.mul_left _).tsum_eq

theorem Law.tsum {n P} (h : Law n P) : ∑' v, out n P v = 1 := by simpa [h.2] using tsum_out n P 1

theorem out_len {n P} {v : Word} (h : v.length < n ∨ 2 * n < v.length) : out n P v = 0 :=
  sum_eq_zero fun x hx => by rw [chW_len (mem_words.1 hx ▸ h), mul_zero]

theorem tsum_len {f : Word → ℝ} (n) (h : ∀ v, n < v.length → f v = 0) :
    ∑' v, f v = ∑ m ∈ range (n + 1), ∑ v ∈ words m, f v := by
  rw [← sum_biUnion fun a _ b _ h => by simp +contextual [disjoint_left, h]]
  --> ⊢ ∑' (v : Word), f v = ∑ x ∈ (range (n + 1)).biUnion words, f x
  exact tsum_eq_sum (by simpa using h)

theorem information_eq {n P} (h : Law n P) :
    Problem.information n (fun x => P (df false (List.ofFn x))) = info n P / log 2 := by
  have e : info n P = ∑' v, (negMulLog (out n P v) - ∑ x ∈ words n, P x * negMulLog (chW x v)) :=
    (h.ms.se.hasSum.sub (hasSum_sum fun x _ => (ms_chW x).se.hasSum.mul_left _)).tsum_eq.symm
  have s (n) (f : Word → ℝ) := (words_df false n f).symm.trans (sum_words ..)
  --> s : ∀ (n : ℕ) (f : Word → ℝ), ∑ v ∈ words n, f v = ∑ x, f (df false (List.ofFn x))
  rw [e, tsum_len (2 * n), sum_div]
  --> ⊢ … = ∑ i ∈ range (2 * n + 1), (∑ v ∈ words i, ((out n P v).negMulLog - ∑ x ∈ words n, P x * (chW x v).negMulLog)) / log 2
  · refine sum_congr rfl fun m _ => ?_
    --> m : ℕ;  x✝ : m ∈ range (2 * n + 1)
    --> ⊢ (∑ y, have W := fun x => Problem.channel (List.ofFn x) (List.ofFn y); ∑ x, (fun x => P (df false (List.ofFn x))) x * W x * logb 2 (W x / ∑ x', (fun x => P (df false (List.ofFn x))) x' * W x')) = (∑ v ∈ words m, …) / log 2
    rw [s, sum_div]
    --> ⊢ … = ∑ i, ((out n P (df false (List.ofFn i))).negMulLog - ∑ x ∈ words n, P x * (chW x (df false (List.ofFn i))).negMulLog) / log 2
    refine sum_congr rfl fun y _ => ?_
    --> y : Fin m → Bool;  x✝ : y ∈ univ
    --> ⊢ (have W := …; …) = ((out n P (df false (List.ofFn y))).negMulLog - ∑ x ∈ words n, P x * (chW x (df false (List.ofFn y))).negMulLog) / log 2
    simp only [channel_eq _ _ false]
    --> ⊢ ∑ x, P (df false (List.ofFn x)) * chW (df false (List.ofFn x)) (df false (List.ofFn y)) * logb 2 (chW (df false (List.ofFn x)) (df false (List.ofFn y)) / ∑ x, P (df false (List.ofFn x)) * chW (df false (List.ofFn x)) (df false (List.ofFn y))) = …
    generalize df false (List.ofFn y) = v
    --> v : Word
    --> ⊢ ∑ x, P (df false (List.ofFn x)) * chW (df false (List.ofFn x)) v * logb 2 (chW (df false (List.ofFn x)) v / ∑ x, P (df false (List.ofFn x)) * chW (df false (List.ofFn x)) v) = ((out n P v).negMulLog - ∑ x ∈ words n, P x * (chW x v).negMulLog) / log 2
    rw [← s n fun x => P x * chW x v, ← out, ← s n fun x => P x * chW x v * logb 2 (chW x v / out n P v),
      negMulLog]
    --> ⊢ ∑ v_1 ∈ words n, P v_1 * chW v_1 v * logb 2 (chW v_1 v / out n P v) = (-out n P v * log (out n P v) - …) / log 2
    nth_rw 2 [out]
    --> ⊢ … = ((-∑ x ∈ words n, P x * chW x v) * log (out n P v) - …) / log 2
    rw [← sum_neg_distrib, sum_mul, ← sum_sub_distrib, sum_div]
    --> ⊢ … = ∑ i ∈ words n, (-(P i * chW i v) * log (out n P v) - P i * (chW i v).negMulLog) / log 2
    refine sum_congr rfl fun x hx => ?_
    --> x : Word;  hx : x ∈ words n
    --> ⊢ P x * chW x v * logb 2 (chW x v / out n P v) = (-(P x * chW x v) * log (out n P v) - P x * (chW x v).negMulLog) / log 2
    have p (x) := mul_nonneg (h.1 x) ((ms_chW x).1 v)
    --> p : ∀ (x : Word), 0 ≤ P x * chW x v
    rcases (p x).eq_or_lt' with z | z
    --> z : P x * chW x v = 0
    · rcases mul_eq_zero.1 z with z | z <;> simp [z]
    --> z : 0 < P x * chW x v
    have : 0 < out n P v := z.trans_le (single_le_sum (fun x _ => p x) hx)
    rw [logb, log_div (right_ne_zero_of_mul z.ne') this.ne', negMulLog]; /-> ⊢ P x * chW x v * ((log (chW x v) - log (out n P v)) / log 2) = (-(P x * chW x v) * log (out n P v) - P x * (-chW x v * log (chW x v))) / log 2 -/ ring
  --> ⊢ ∀ (v : Word), 2 * n < List.length v → (out n P v).negMulLog - ∑ x ∈ words n, P x * (chW x v).negMulLog = 0
  · intro v hv
    --> v : Word;  hv : 2 * n < List.length v
    rw [out_len (.inr hv), sum_eq_zero fun x hx => by simp [chW_len (.inr (mem_words.1 hx ▸ hv))]]; /-> ⊢ negMulLog 0 - 0 = 0 -/ simp

/-- Gibbs' inequality, for a code that satisfies Kraft's inequality at each length. -/
theorem Law.Ent_le {n P} (h : Law n P) {c : Word → ℝ} (k : ∀ m, ∑ v ∈ words m, exp (-c v) ≤ 1) (t : ℝ) :
    Ent (out n P) ≤ ∑' v, out n P v * c v + t + (2 * n + 1) * exp (-t) := by
  have z (v : Word) (hv : 2 * n < v.length) : out n P v = 0 := out_len (.inr hv)
  nth_rw 1 [← one_mul t, ← h.tsum]
  --> ⊢ Ent (out n P) ≤ ∑' (v : Word), out n P v * c v + (∑' (v : Word), out n P v) * t + (2 * ↑n + 1) * rexp (-t)
  rw [Ent, tsum_len (2 * n), tsum_len (2 * n), tsum_len (2 * n),
    show (2 * n + 1) * exp (-t) = ∑ _ ∈ range (2 * n + 1), 1 * exp (-t) by simp]
  --> ⊢ ∑ m ∈ range (2 * n + 1), ∑ v ∈ words m, (out n P v).negMulLog ≤ ∑ m ∈ range (2 * n + 1), ∑ v ∈ words m, out n P v * c v + (∑ m ∈ range (2 * n + 1), ∑ v ∈ words m, out n P v) * t + ∑ x ∈ range (2 * n + 1), 1 * rexp (-t)
  · simp only [sum_mul, ← sum_add_distrib]
    --> ⊢ … ≤ ∑ x ∈ range (2 * n + 1), (∑ x ∈ words x, (out n P x * c x + out n P x * t) + 1 * rexp (-t))
    refine sum_le_sum fun m _ => ?_
    --> m : ℕ;  x✝ : m ∈ range (2 * n + 1)
    --> ⊢ ∑ v ∈ words m, (out n P v).negMulLog ≤ ∑ x ∈ words m, (out n P x * c x + out n P x * t) + 1 * rexp (-t)
    grw [← k m, sum_mul, ← sum_add_distrib]
    --> ⊢ … ≤ ∑ x ∈ words m, (out n P x * c x + out n P x * t + rexp (-c x) * rexp (-t))
    refine sum_le_sum fun v _ => ?_
    --> v : Word;  x✝ : v ∈ words m
    --> ⊢ (out n P v).negMulLog ≤ out n P v * c v + out n P v * t + rexp (-c v) * rexp (-t)
    grw [nml_le (h.ms.1 v) (c v + t), neg_add, exp_add]; /-> ⊢ out n P v * (c v + t) + rexp (-c v) * rexp (-t) - out n P v ≤ … -/ linarith [h.ms.1 v]
  --> ⊢ ∀ (v : Word), 2 * n < List.length v → out n P v = 0
  all_goals simp +contextual [z]

theorem Law.info_le {n P} (h : Law n P) : info n P ≤ 4 * n + 1 := by
  have a := h.Ent_le (c := fun v => v.length * log 2) (fun m => by simp [sum_words, exp_neg, exp_nat_mul, exp_log]) 0
  --> a : Ent (out n P) ≤ ∑' (v : Word), out n P v * (↑(List.length v) * log 2) + 0 + (2 * ↑n + 1) * rexp (-0)
  have b : ∑' v, out n P v * (v.length * log 2) ≤ ∑' v, out n P v * (2 * n * 1) := by
    refine (h.ms.su' fun v t => t * _).tsum_le_tsum (fun v => ?_) (h.ms.su.mul_right _)
    --> v : Word  ⊢ out n P v * (↑(List.length v) * log 2) ≤ out n P v * (2 * ↑n * 1)
    rcases lt_or_ge (2 * n) v.length with l | l
    --> l : 2 * n < List.length v
    · simp [out_len (.inr l)]
    --> l : List.length v ≤ 2 * n
    gcongr; /-> ⊢ 0 ≤ out n P v -/ exacts [h.ms.1 v, mod_cast l, by linarith [log_two_lt_d9]]
  have c : 0 ≤ ∑ x ∈ words n, P x * Ent (chW x) := sum_nonneg fun x _ => mul_nonneg (h.1 x) <| tsum_nonneg fun v =>
    negMulLog_nonneg ((ms_chW x).1 v) (tsum_chW x ▸ (ms_chW x).su.le_tsum v fun _ _ => (ms_chW x).1 _)
  rw [tsum_mul_right, h.tsum] at b
  --> b : ∑' (v : Word), out n P v * (↑(List.length v) * log 2) ≤ 1 * (2 * ↑n * 1)
  simp at a; unfold info; /-> a : Ent (out n P) ≤ ∑' (v : Word), out n P v * (↑(List.length v) * log 2) + (2 * ↑n + 1)  ⊢ Ent (out n P) - ∑ x ∈ words n, P x * Ent (chW x) ≤ 4 * ↑n + 1 -/ linarith

theorem of_simplex {n p} (h : p ∈ stdSimplex ℝ (Fin n → Bool)) :
    ∃ P, Law n P ∧ Problem.information n p = info n P / log 2 := by
  have l : Law n fun v => p fun i => (ab false v).getD i false :=
    ⟨fun _ => h.1 _, by rw [← words_df false, sum_words]; /-> ⊢ (∑ x, p fun i => List.getD (ab false (df false (List.ofFn x))) (↑i) false) = 1 -/ simpa using h.2⟩
  exact ⟨_, l, by simpa using information_eq l⟩

theorem cap_le {n c} (h : ∀ P, Law n P → info n P ≤ c) : Problem.blockCapacity n ≤ c / log 2 := by
  refine csSup_le ⟨_, _, single_mem_stdSimplex ℝ default, rfl⟩ ?_
  --> ⊢ ∀ b ∈ Problem.information n '' stdSimplex ℝ (Fin n → Bool), b ≤ c / log 2
  rintro _ ⟨p, hp, rfl⟩
  --> p : (Fin n → Bool) → ℝ;  hp : p ∈ stdSimplex ℝ (Fin n → Bool)  ⊢ Problem.information n p ≤ c / log 2
  obtain ⟨P, l, e⟩ := of_simplex hp
  --> P : Word → ℝ;  l : Law n P;  e : Problem.information n p = info n P / log 2
  grw [e, h P l]

theorem le_cap {n P} (h : Law n P) : info n P / log 2 ≤ Problem.blockCapacity n := by
  refine le_csSup ⟨(4 * n + 1) / log 2, ?_⟩ ⟨_, ⟨fun _ => h.1 _, by rw [← h.2, ← words_df false, sum_words]⟩, information_eq h⟩
  --> ⊢ (4 * ↑n + 1) / log 2 ∈ upperBounds (Problem.information n '' stdSimplex ℝ (Fin n → Bool))
  rintro _ ⟨p, hp, rfl⟩
  --> p : (Fin n → Bool) → ℝ;  hp : p ∈ stdSimplex ℝ (Fin n → Bool)
  --> ⊢ Problem.information n p ≤ (4 * ↑n + 1) / log 2
  obtain ⟨P, l, e⟩ := of_simplex hp
  --> h : Law n P✝;  l : Law n P;  e : Problem.information n p = info n P / log 2
  grw [e, l.info_le]

theorem lower_of {b c K : ℝ} (hb : b ≤ c / log 2) (h : ∀ᶠ n in atTop, ∃ P, Law n P ∧ n * c - K ≤ info n P) : Lower b := by
  have t := ((tendsto_const_div_atTop_nhds_zero_nat K).const_sub c).div_const (log 2)
  --> t : Tendsto (fun a => (c - K / ↑a) / log 2) atTop (nhds ((c - 0) / log 2))
  rw [sub_zero] at t
  --> t : Tendsto (fun a => (c - K / ↑a) / log 2) atTop (nhds (c / log 2))
  refine hb.trans (t.limsup_eq ▸ limsup_le_limsup ?_ t.isCoboundedUnder_le (isBoundedUnder_of_eventually_le (a := 5 / log 2) ?_))
  --> ⊢ (fun a => (c - K / ↑a) / log 2) ≤ᶠ[atTop] fun n => Problem.blockCapacity n / ↑n
  · filter_upwards [h, eventually_gt_atTop 0] with n ⟨P, l, h⟩ p
    --> n : ℕ;  P : Word → ℝ;  l : Law n P;  h : ↑n * c - K ≤ info n P;  p : 0 < n
    --> ⊢ (c - K / ↑n) / log 2 ≤ Problem.blockCapacity n / ↑n
    grw [← le_cap l, ← h]; field_simp; /-> ⊢ c * ↑n - K ≤ c * ↑n - K -/ rfl
  --> ⊢ ∀ᶠ (x : ℕ) in atTop, Problem.blockCapacity x / ↑x ≤ 5 / log 2
  · filter_upwards [eventually_gt_atTop 0] with n p
    --> n : ℕ;  p : 0 < n  ⊢ Problem.blockCapacity n / ↑n ≤ 5 / log 2
    grw [cap_le fun _ => Law.info_le]; field_simp; norm_cast; /-> ⊢ 4 * n + 1 ≤ n * 5 -/ omega

theorem upper_of {b : ℝ} (hb : 0 ≤ b) (h : ∀ᶠ n in atTop, ∀ P, Law n P → info n P ≤ n * (b * log 2)) : Upper b := by
  rw [Upper, value, limsup_eq]
  --> ⊢ sInf {a | ∀ᶠ (n : ℕ) in atTop, Problem.blockCapacity n / ↑n ≤ a} ≤ b
  by_cases k : BddBelow {a | ∀ᶠ n : ℕ in atTop, Problem.blockCapacity n / n ≤ a}
  --> k : BddBelow {a | ∀ᶠ (n : ℕ) in atTop, Problem.blockCapacity n / ↑n ≤ a}
  · refine csInf_le k ?_
    --> ⊢ b ∈ {a | ∀ᶠ (n : ℕ) in atTop, Problem.blockCapacity n / ↑n ≤ a}
    filter_upwards [h, eventually_gt_atTop 0] with n h p
    --> n : ℕ;  h : ∀ (P : Word → ℝ), Law n P → info n P ≤ ↑n * (b * log 2);  p : 0 < n
    --> ⊢ Problem.blockCapacity n / ↑n ≤ b
    grw [cap_le h]; field_simp; /-> ⊢ b ≤ b -/ rfl
  --> k : ¬BddBelow {a | ∀ᶠ (n : ℕ) in atTop, Problem.blockCapacity n / ↑n ≤ a}
  · rwa [sInf_of_not_bddBelow k]

/-! Rounding. -/

theorem div_le (a b : ℕ) : ((a / b : ℕ) : ℝ) ≤ a / b := Nat.cast_div_le

theorem div_ge (a b : ℕ) : (a / b - 1 : ℝ) ≤ (a / b : ℕ) := by
  simpa [Nat.floor_div_eq_div] using (Nat.lt_floor_add_one (a / b : ℝ)).le

theorem mul_split (c x k : ℕ) : c * (x / k) + c * (x % k) / k = c * x / k := by
  rcases k.eq_zero_or_pos with rfl | h; /-> ⊢ c * (x / 0) + c * (x % 0) / 0 = c * x / 0 -/ · simp
  --> h : k > 0
  rw [← Nat.mul_add_div h, mul_left_comm, ← mul_add, Nat.div_add_mod]

theorem split_mul (c x k : ℕ) : x / k * c + x % k * c / k = x * c / k := by simp only [mul_comm _ c, mul_split]

theorem wide_mul (c x a b : ℕ) : c * (x / (a * b)) + (c / a * (x % (a * b)) + c % a * (x % (a * b)) / a) / b = c * x / (a * b) := by
  rw [split_mul, Nat.div_div_eq_div_mul, mul_split]

theorem tsub_le {a b : ℕ} {c : ℝ} (h : 0 ≤ c) (k : a - b ≤ c) : ((a - b : ℕ) : ℝ) ≤ c := by
  rcases le_total a b with l | l
  · simpa [Nat.sub_eq_zero_of_le l]
  · rwa [Nat.cast_sub l]

/-- `spread% n f A` is `f (A 0) … (A (n - 1))`. -/
macro "spread%" n:num f:term:max A:term:max : term =>
  (List.range n.getNat).foldlM (fun t i => `($t ($A $(Lean.quote i)))) f

/-! Masses of prefixes, and sums over subtrees. -/

def pm (f : Word → ℝ) (v : Word) : ℝ := ∑' y, f (v ++ y)

@[simp] theorem pm_nil (f) : pm f [] = ∑' y, f y := rfl
theorem pm_mul (c f v) : pm (fun y => c * f y) v = c * pm f v := tsum_mul_left
theorem Ms.pm_pos {f} (h : Ms f) (v) : 0 ≤ pm f v := tsum_nonneg (h.app v).1
theorem Ms.pm_add {f g} (h : Ms f) (k : Ms g) (v) : pm (fun y => f y + g y) v = pm f v + pm g v :=
  (h.app v).su.tsum_add (k.app v).su

theorem Ms.pm_snoc {f} (h : Ms f) (v) : pm f v = f v + ∑ b, pm f (v ++ [b]) := by simp [pm, tsum_word (h.app v).su]

theorem pm_ins (f e v) : pm (ins f) (e :: v) = 1 / 16 * pm f (fh e v) := by
  cases v <;> simp [pm, ins, tsum_mul_left, tsum_fh]

theorem Ms.pm_may {f} (h : Ms f) (v) : pm (_root_.may f) v = 7 / 8 * pm f v + pm (_root_.ins f) v := by
  rw [← pm_mul, ← (h.mul (7 / 8)).pm_add h.ins]; /-> ⊢ pm (_root_.may f) v = pm (fun y => 7 / 8 * f y + _root_.ins f y) v -/ rfl

def tree (g : Word → ℝ) : ℕ → Word → ℝ
  | 0, _ => 0
  | n + 1, v => g v + ∑ e, tree g n (e :: v)

theorem tree_eq (g n v) : tree g n v = ∑ m ∈ range n, ∑ u ∈ words m, g (u ++ v) := by
  induction n generalizing v with
  --> ⊢ tree g 0 v = ∑ m ∈ range 0, ∑ u ∈ words m, g (u ++ v)
  | zero => rfl
  --> ih : ∀ (v : Word), tree g n v = ∑ m ∈ range n, ∑ u ∈ words m, g (u ++ v)
  --> ⊢ tree g (n + 1) v = ∑ m ∈ range (n + 1), ∑ u ∈ words m, g (u ++ v)
  | succ n ih => rw [tree, add_comm]; /-> ⊢ ∑ e, tree g n (e :: v) + g v = ∑ m ∈ range (n + 1), ∑ u ∈ words m, g (u ++ v) -/ simp [ih, sum_range_succ', words_snoc, sum_add_distrib]

theorem sum_two (f : ℕ → ℝ) : ∑ i ∈ range 2, f i = ∑ b : Bool, f b.toNat := by simp [sum_range_succ, add_comm]

theorem sum_double (n) (f : ℕ → ℝ) : ∑ i ∈ range (2 * n), f i = ∑ i ∈ range n, ∑ b : Bool, f (2 * i + b.toNat) := by
  induction n with
  --> ⊢ ∑ i ∈ range (2 * 0), f i = ∑ i ∈ range 0, ∑ b, f (2 * i + b.toNat)
  | zero => rfl
  --> ih : ∑ i ∈ range (2 * n), f i = ∑ i ∈ range n, ∑ b, f (2 * i + b.toNat)
  --> ⊢ ∑ i ∈ range (2 * (n + 1)), f i = ∑ i ∈ range (n + 1), ∑ b, f (2 * i + b.toNat)
  | succ n ih => simp [mul_add, sum_range_succ, ih]; /-> ⊢ ∑ i ∈ range n, (f (2 * i + 1) + f (2 * i)) + f (2 * n) + f (2 * n + 1) = ∑ i ∈ range n, (f (2 * i + 1) + f (2 * i)) + (f (2 * n + 1) + f (2 * n)) -/ ring

end
end

section -- Prob


/-! Upper bounds on expectations. -/
noncomputable section
open Finset Real MeasureTheory ProbabilityTheory Chance

def Ex (f : Draw → ℝ) (c : ℝ) : Prop := ∃ g : Draw → ℝ, Measurable g ∧ Integrable g law ∧ (∀ d, |f d| ≤ g d) ∧ ∫ d, g d ∂law ≤ c

namespace Ex
variable {f g : Draw → ℝ} {a b : ℝ}

theorem const (h : 0 ≤ a) : Ex (fun _ => a) a := ⟨fun _ => a, by simp [abs_of_nonneg h]⟩

theorem pos : Ex f a → 0 ≤ a | ⟨_, _, _, l, h⟩ => (integral_nonneg fun d => (abs_nonneg _).trans (l d)).trans h

theorem mono : Ex f a → (∀ d, |g d| ≤ |f d|) → a ≤ b → Ex g b
  | ⟨u, m, i, l, h⟩, k, e => ⟨u, m, i, fun d => (k d).trans (l d), h.trans e⟩

theorem congr (h : Ex f a) (k : ∀ d, g d = f d) (e : a ≤ b) : Ex g b := h.mono (by simp [k]) e

theorem le (h : Ex f a) (e : a ≤ b) : Ex f b := h.mono (by simp) e

theorem add : Ex f a → Ex g b → Ex (fun d => f d + g d) (a + b)
  | ⟨_, m, i, l, h⟩, ⟨_, m', i', l', h'⟩ => ⟨_, m.add m', i.add i', fun d => (abs_add_le ..).trans (add_le_add (l d) (l' d)),
    (integral_add i i').trans_le (add_le_add h h')⟩

theorem mul : Ex f a → 0 ≤ b → Ex (fun d => b * f d) (b * a)
  | ⟨_, m, i, l, h⟩, p => ⟨_, m.const_mul b, i.const_mul b, fun d => by grw [abs_mul, l, abs_of_nonneg p],
    by grw [integral_const_mul, h]⟩

theorem prod {f : ℕ → Draw → ℝ} {c : ℕ → ℝ} (h : ∀ i, Ex (f i) (c i)) (s : Finset ℕ) :
    Ex (fun d => ∏ i ∈ s, f i (part d i)) (∏ i ∈ s, c i) := by
  choose g m i l h using h
  --> g : ℕ → Draw → ℝ;  m : ∀ (i : ℕ), Measurable (g i);  i : ∀ (i : ℕ), Integrable (g i) law
  --> l : ∀ (i : ℕ) (d : Draw), |f i d| ≤ g i d;  h : ∀ (i : ℕ), ∫ (d : Draw), g i d ∂law ≤ c i
  have p (i d) := (abs_nonneg _).trans (l i d)
  --> p : ∀ (i : ℕ) (d : Draw), 0 ≤ g i d
  have M (i) := (m i).comp (measurable_part i)
  --> M : ∀ (i : ℕ), Measurable (g i ∘ fun x => part x i)
  suffices Integrable (fun d => ∏ i ∈ s, g i (part d i)) law ∧ ∫ d, ∏ i ∈ s, g i (part d i) ∂law ≤ ∏ i ∈ s, c i from
    ⟨_, by fun_prop, this.1, fun d => by rw [abs_prod]; exact prod_le_prod (by simp) fun _ _ => l .., this.2⟩
  --> ⊢ Integrable (fun d => ∏ i ∈ s, g i (part d i)) law ∧ ∫ (d : Draw), ∏ i ∈ s, g i (part d i) ∂law ≤ ∏ i ∈ s, c i
  induction s using Finset.cons_induction with
  --> ⊢ Integrable (fun d => ∏ i ∈ ∅, g i (part d i)) law ∧ ∫ (d : Draw), ∏ i ∈ ∅, g i (part d i) ∂law ≤ ∏ i ∈ ∅, c i
  | empty => simp
  | cons a s n ih =>
    --> a : ℕ;  n : a ∉ s
    --> ih : Integrable (fun d => ∏ i ∈ s, g i (part d i)) law ∧ ∫ (d : Draw), ∏ i ∈ s, g i (part d i) ∂law ≤ ∏ i ∈ s, c i
    --> ⊢ Integrable (fun d => ∏ i ∈ cons a s n, g i (part d i)) law ∧ ∫ (d : Draw), ∏ i ∈ cons a s n, g i (part d i) ∂law ≤ ∏ i ∈ cons a s n, c i
    have I := ((indep_part.comp g m).indepFun_finset_prod_of_notMem M n).symm
    --> I : (g a ∘ fun d => part d a) ⟂ᵢ[law] ∏ j ∈ s, g j ∘ fun d => part d j
    rw [prod_fn] at I
    --> I : (g a ∘ fun d => part d a) ⟂ᵢ[law] fun a => ∏ c ∈ s, (g c ∘ fun d => part d c) a
    simp only [prod_cons]
    --> ⊢ Integrable (fun d => g a (part d a) * ∏ i ∈ s, g i (part d i)) law ∧ ∫ (d : Draw), g a (part d a) * ∏ i ∈ s, g i (part d i) ∂law ≤ c a * ∏ i ∈ s, c i
    refine ⟨I.integrable_mul ((law_part a).integrable_comp_of_integrable (i a)) ih.1,
      (I.integral_mul_eq_mul_integral (M a).aestronglyMeasurable ih.1.1).trans_le <| mul_le_mul ?_ ih.2
        (integral_nonneg fun _ => prod_nonneg fun _ _ => p ..) ((integral_nonneg (p a)).trans (h a))⟩
    --> ⊢ ∫ (x : Draw), (g a ∘ fun d => part d a) x ∂law ≤ c a
    grw [← h a]; nth_rw 2 [← (law_part a).map_eq]
    --> ⊢ ∫ (x : Draw), (g a ∘ fun d => part d a) x ∂law ≤ ∫ (d : Draw), g a d ∂Measure.map (fun x => part x a) law
    exact (integral_map (measurable_part a).aemeasurable (m a).aestronglyMeasurable).ge

theorem part (h : Ex f a) (i) : Ex (fun d => f (part d i)) a := by simpa using prod (fun _ => h) {i}

theorem two (h : Ex f a) (k : Ex g b) {i j} (n : j ≠ i) : Ex (fun d => f (Chance.part d i) * g (Chance.part d j)) (a * b) := by
  have := prod (f := fun x => if x = i then f else g) (c := fun x => if x = i then a else b) (by grind) {i, j}
  --> this : Ex (fun d => ∏ i_1 ∈ {i, j}, (if i_1 = i then f else g) (Chance.part d i_1)) (∏ i_1 ∈ {i, j}, if i_1 = i then a else b)
  simpa [prod_pair n.symm, n] using this

theorem sum {f : ℕ → Draw → ℝ} {c : ℕ → ℝ} {n} (h : ∀ i < n, Ex (f i) (c i)) :
    Ex (fun d => ∑ i ∈ range n, f i d) (∑ i ∈ range n, c i) := by
  induction n with
  --> h : ∀ i < 0, Ex (f i) (c i)  ⊢ Ex (fun d => ∑ i ∈ range 0, f i d) (∑ i ∈ range 0, c i)
  | zero => exact const le_rfl
  --> ih : (∀ i < n, Ex (f i) (c i)) → Ex (fun d => ∑ i ∈ range n, f i d) (∑ i ∈ range n, c i)
  --> h : ∀ i < n + 1, Ex (f i) (c i)
  --> ⊢ Ex (fun d => ∑ i ∈ range (n + 1), f i d) (∑ i ∈ range (n + 1), c i)
  | succ n ih => simpa only [sum_range_succ] using (ih (by grind)).add (h n (by omega))

theorem rand {F : ℕ → ℝ} (h : ∀ k, 0 ≤ F k) (j) {n} (p : 0 < n) :
    Ex (fun d => F (randint d j n)) ((∑ k ∈ range n, F k) / n) := by
  have this (k) (l : k < n) : Ex (fun d => if randint d j n = k then 1 else 0) (1 / n) := by
    have m : MeasurableSet {d | randint d j n = k} := measurable_randint j n (measurableSet_singleton k)
    refine ⟨_, measurable_one.indicator m, (integrable_const 1).indicator m, fun d => ?_, ?_⟩
    --> d : Draw  ⊢ |(fun d => if randint d j n = k then 1 else 0) d| ≤ {d | randint d j n = k}.indicator 1 d
    · by_cases e : randint d j n = k <;> simp [e]
    --> ⊢ ∫ (d : Draw), {d | randint d j n = k}.indicator 1 d ∂law ≤ 1 / ↑n
    · rw [integral_indicator_one m, law_randint j l]
  exact (sum fun k l => (this k l).mul (h k)).congr (by simp [randint_lt _ _ p]) (by simp [div_eq_mul_inv, sum_mul])

theorem markov {P : Draw → Prop} (h : Ex f (exp a)) (p : 1 / 10 ^ 9 < law.real {d | P d}) (k : ∀ d, P d → exp b ≤ f d) :
    b ≤ a + 20.73 := by
  obtain ⟨g, -, i, l, h⟩ := h
  --> g : Draw → ℝ;  i : Integrable g law;  l : ∀ (d : Draw), |f d| ≤ g d
  --> h : ∫ (d : Draw), g d ∂law ≤ rexp a
  have m := (mul_meas_ge_le_integral_of_nonneg (.of_forall fun d => (abs_nonneg _).trans (l d)) i (exp b)).trans h
  --> m : rexp b * law.real {x | rexp b ≤ g x} ≤ rexp a
  have s : {d | P d} ⊆ {d | exp b ≤ g d} := fun d p => (k d p).trans (le_of_abs_le (l d))
  grw [← measureReal_mono s, ← p] at m
  --> m : rexp b * (1 / 10 ^ 9) < rexp a
  have := log_le_log (by positivity) m.le
  --> this : log (rexp b * (1 / 10 ^ 9)) ≤ log (rexp a)
  rw [show (1 / 10 ^ 9 : ℝ) = (2 ^ 30 * (10 ^ 9 / 2 ^ 30))⁻¹ by norm_num, log_mul (by simp) (by simp), log_inv,
    log_mul (by simp) (by simp), log_exp, log_exp, log_pow] at this
  --> this : b + -(↑30 * log 2 + log (10 ^ 9 / 2 ^ 30)) ≤ a
  push_cast at this
  --> this : b + -(30 * log 2 + log (10 ^ 9 / 2 ^ 30)) ≤ a
  linarith [log_two_lt_d9, log_le_sub_one_of_pos (x := 10 ^ 9 / 2 ^ 30) (by simp)]

end Ex

end
end

section -- Lo.Source


/-! The input is a stationary Markov chain on a tree of contexts. -/
noncomputable section
open Finset Real Numerics

def dl (s : ℕ) (d : Bool) : ℕ := de (2 * s + d.toNat)
def tht (s : ℕ) (d : Bool) : ℝ := if mass s = 0 then 1 / 2 else fl (2 * s + d.toNat) / mass s

def PP : ℕ → Word → ℝ
  | _, [] => 1
  | s, d :: x => tht s d * PP (dl s d) x

theorem tht_pos (s d) : 0 ≤ tht s d := by unfold tht; /-> ⊢ 0 ≤ if mass s = 0 then 1 / 2 else ↑(fl (2 * s + d.toNat)) / ↑(mass s) -/ positivity

theorem tht_sum (s) : tht s true + tht s false = 1 := by
  unfold tht; split
  --> h✝ : mass s = 0  ⊢ 1 / 2 + 1 / 2 = 1
  · norm_num
  --> h✝ : ¬mass s = 0
  --> ⊢ ↑(fl (2 * s + true.toNat)) / ↑(mass s) + ↑(fl (2 * s + false.toNat)) / ↑(mass s) = 1
  · field_simp; /-> ⊢ ↑(fl (2 * s + true.toNat)) + ↑(fl (2 * s + false.toNat)) = ↑(mass s) -/ simp [mass, add_comm]

theorem mass_tht (s d) : mass s * tht s d = fl (2 * s + d.toNat) := by
  unfold tht; split
  --> h✝ : mass s = 0  ⊢ ↑(mass s) * (1 / 2) = ↑(fl (2 * s + d.toNat))
  · cases d <;> simp_all [mass]
  --> h✝ : ¬mass s = 0  ⊢ ↑(mass s) * (↑(fl (2 * s + d.toNat)) / ↑(mass s)) = ↑(fl (2 * s + d.toNat))
  · field_simp

theorem law_PP (n s) : Law n (PP s) := by
  refine ⟨fun x => ?_, ?_⟩
  --> x : Word  ⊢ 0 ≤ PP s x
  · induction x generalizing s <;> simp [PP, mul_nonneg, tht_pos, *]
  --> ⊢ ∑ x ∈ words n, PP s x = 1
  · induction n generalizing s <;> simp [PP, words_cons, ← mul_sum, tht_sum, *]

theorem mass_PP (s d x) : mass s * PP s (d :: x) = fl (2 * s + d.toNat) * PP (dl s d) x := by
  rw [PP, ← mul_assoc, mass_tht]

variable (H : Facts)
include H

theorem dl_le {s} (h : s ≤ 2 * M) (d) : dl s d ≤ 2 * M := (H.2.2.1 _ (by have := d.toNat_lt; omega)).1
theorem dl_lt {s} (h : s < N) (d) : dl s d < N := (H.2.2.2.1 _ (by have := d.toNat_lt; omega)).1

theorem PP_kid (x) {t} (h : t < M) :
    mass (N + t) * PP (N + t) x = ∑ c : Bool, mass (kid (2 * t + c.toNat)) * PP (kid (2 * t + c.toNat)) x := by
  induction x generalizing t with
  | nil =>
    --> ⊢ ↑(mass (N + t)) * PP (N + t) [] = ∑ c, ↑(mass (kid (2 * t + c.toNat))) * PP (kid (2 * t + c.toNat)) []
    have a := (H.2.2.2.2.1 t h 0 (by omega)).1
    --> a : fl (2 * (N + t) + 0) = fl (2 * kid (2 * t) + 0) + fl (2 * kid (2 * t + 1) + 0)
    simp only [add_zero] at a
    --> a : fl (2 * (N + t)) = fl (2 * kid (2 * t)) + fl (2 * kid (2 * t + 1))
    simp [PP, mass, a, (H.2.2.2.2.1 t h 1 (by omega)).1]; /-> ⊢ ↑(fl (2 * kid (2 * t))) + ↑(fl (2 * kid (2 * t + 1))) + (↑(fl (2 * kid (2 * t) + 1)) + ↑(fl (2 * kid (2 * t + 1) + 1))) = ↑(fl (2 * kid (2 * t + 1))) + ↑(fl (2 * kid (2 * t + 1) + 1)) + (↑(fl (2 * kid (2 * t))) + ↑(fl (2 * kid (2 * t) + 1))) -/ ring
  | cons d x ih =>
    --> d : Bool;  x : List Bool
    --> ih : ∀ {t : ℕ}, t < M → ↑(mass (N + t)) * PP (N + t) x = ∑ c, ↑(mass (kid (2 * t + c.toNat))) * PP (kid (2 * t + c.toNat)) x
    --> ⊢ ↑(mass (N + t)) * PP (N + t) (d :: x) = ∑ c, ↑(mass (kid (2 * t + c.toNat))) * PP (kid (2 * t + c.toNat)) (d :: x)
    obtain ⟨a, b⟩ := H.2.2.2.2.1 t h _ d.toNat_lt
    --> a : fl (2 * (N + t) + d.toNat) = fl (2 * kid (2 * t) + d.toNat) + fl (2 * kid (2 * t + 1) + d.toNat)
    --> b : ∀ c < 2, if de (2 * (N + t) + d.toNat) < N then de (2 * kid (2 * t + c) + d.toNat) = de (2 * (N + t) + d.toNat) else de (2 * kid (2 * t + c) + d.toNat) = kid (2 * (de (2 * (N + t) + d.toNat) - N) + c) ∧ fl (2 * kid (2 * t + c) + d.toNat) = mass (de (2 * kid (2 * t + c) + d.toNat))
    replace b (c : Bool) := b _ c.toNat_lt
    --> b : ∀ (c : Bool), if de (2 * (N + t) + d.toNat) < N then de (2 * kid (2 * t + c.toNat) + d.toNat) = de (2 * (N + t) + d.toNat) else de (2 * kid (2 * t + c.toNat) + d.toNat) = kid (… + c.toNat) ∧ fl (2 * kid (2 * t + c.toNat) + d.toNat) = mass (de (2 * kid (2 * t + c.toNat) + d.toNat))
    have l := dl_le H (s := N + t) (by rw [N]; omega) d
    --> l : dl (N + t) d ≤ 2 * M
    simp only [← dl.eq_1] at b
    --> b : ∀ (c : Bool), if dl (N + t) d < N then dl (kid (2 * t + c.toNat)) d = dl (N + t) d else dl (kid (2 * t + c.toNat)) d = kid (2 * (dl (N + t) d - N) + c.toNat) ∧ … = mass (dl (kid (2 * t + c.toNat)) d)
    simp only [mass_PP]
    --> ⊢ ↑(fl (2 * (N + t) + d.toNat)) * PP (dl (N + t) d) x = ∑ x_1, ↑(fl (2 * kid (2 * t + x_1.toNat) + d.toNat)) * PP (dl (kid (2 * t + x_1.toNat)) d) x
    split at b
    --> h✝ : dl (N + t) d < N;  b : ∀ (c : Bool), dl (kid (2 * t + c.toNat)) d = dl (N + t) d
    · simp only [a, b]; simp; /-> ⊢ (↑(fl (2 * kid (2 * t) + d.toNat)) + ↑(fl (2 * kid (2 * t + 1) + d.toNat))) * PP (dl (N + t) d) x = ↑(fl (2 * kid (2 * t + 1) + d.toNat)) * PP (dl (N + t) d) x + ↑(fl (2 * kid (2 * t) + d.toNat)) * PP (dl (N + t) d) x -/ ring
    --> h✝ : ¬dl (N + t) d < N;  b : ∀ (c : Bool), …
    · have k : dl (N + t) d - N < M := by have := N.eq_1; /-> this : N = M + 1 -/ omega
      have z := (H.2.2.2.2.1 _ k 0 (by omega)).1
      --> z : fl (2 * (N + (dl (N + t) d - N)) + 0) = fl (2 * kid (2 * (dl (N + t) d - N)) + 0) + fl (2 * kid (2 * (dl (N + t) d - N) + 1) + 0)
      have o := (H.2.2.2.2.1 _ k 1 (by omega)).1
      --> o : fl (2 * (N + (dl (N + t) d - N)) + 1) = fl (2 * kid (2 * (dl (N + t) d - N)) + 1) + fl (2 * kid (2 * (dl (N + t) d - N) + 1) + 1)
      have i := ih k
      --> i : ↑(mass (N + (dl (N + t) d - N))) * PP (N + (dl (N + t) d - N)) x = ∑ c, ↑(mass (kid (2 * (dl (N + t) d - N) + c.toNat))) * PP (kid (2 * (dl (N + t) d - N) + c.toNat)) x
      rw [Nat.add_sub_of_le (by omega)] at i z o
      --> z : fl (2 * dl (N + t) d + 0) = …;  o : fl (2 * dl (N + t) d + 1) = …
      --> i : ↑(mass (dl (N + t) d)) * PP (dl (N + t) d) x = …
      simp only [(b _).2, (b _).1, ← i]
      --> ⊢ ↑(fl (2 * (N + t) + d.toNat)) * PP (dl (N + t) d) x = ↑(mass (dl (N + t) d)) * PP (dl (N + t) d) x
      have f := b false
      --> f : dl (kid (2 * t + false.toNat)) d = kid (2 * (dl (N + t) d - N) + false.toNat) ∧ fl (2 * kid (2 * t + false.toNat) + d.toNat) = mass (dl (kid (2 * t + false.toNat)) d)
      have t := b true
      --> h : t✝ < M
      --> a : fl (2 * (N + t✝) + d.toNat) = fl (2 * kid (2 * t✝) + d.toNat) + fl (2 * kid (2 * t✝ + 1) + d.toNat)
      --> l : dl (N + t✝) d ≤ 2 * M;  h✝ : ¬dl (N + t✝) d < N
      --> b : ∀ (c : Bool), dl (kid (2 * t✝ + c.toNat)) d = kid (2 * (dl (N + t✝) d - N) + c.toNat) ∧ fl (2 * kid (2 * t✝ + c.toNat) + d.toNat) = mass (dl (kid (2 * t✝ + c.toNat)) d)
      --> k : dl (N + t✝) d - N < M
      --> z : fl (2 * dl (N + t✝) d + 0) = fl (2 * kid (2 * (dl (N + t✝) d - N)) + 0) + fl (2 * kid (2 * (dl (N + t✝) d - N) + 1) + 0)
      --> o : fl (2 * dl (N + t✝) d + 1) = fl (2 * kid (2 * (dl (N + t✝) d - N)) + 1) + fl (2 * kid (2 * (dl (N + t✝) d - N) + 1) + 1)
      --> i : ↑(mass (dl (N + t✝) d)) * PP (dl (N + t✝) d) x = ∑ c, ↑(mass (kid (2 * (dl (N + t✝) d - N) + c.toNat))) * PP (kid (2 * (dl (N + t✝) d - N) + c.toNat)) x
      --> f : dl (kid (2 * t✝ + false.toNat)) d = kid (2 * (dl (N + t✝) d - N) + false.toNat) ∧ fl (2 * kid (2 * t✝ + false.toNat) + d.toNat) = mass (dl (kid (2 * t✝ + false.toNat)) d)
      --> t : dl (kid (2 * t✝ + true.toNat)) d = kid (2 * (dl (N + t✝) d - N) + true.toNat) ∧ fl (2 * kid (2 * t✝ + true.toNat) + d.toNat) = mass (dl (kid (2 * t✝ + true.toNat)) d)
      --> ⊢ ↑(fl (2 * (N + t✝) + d.toNat)) * PP (dl (N + t✝) d) x = ↑(mass (dl (N + t✝) d)) * PP (dl (N + t✝) d) x
      congr 2
      --> ⊢ fl (2 * (N + t✝) + d.toNat) = mass (dl (N + t✝) d)
      simp only [Bool.toNat_false, Bool.toNat_true, add_zero] at f t z
      --> t : dl (kid (2 * t✝ + 1)) d = kid (2 * (dl (N + t✝) d - N) + 1) ∧ fl (2 * kid (2 * t✝ + 1) + d.toNat) = mass (dl (kid (2 * t✝ + 1)) d)
      --> f : dl (kid (2 * t✝)) d = kid (2 * (dl (N + t✝) d - N)) ∧ fl (2 * kid (2 * t✝) + d.toNat) = mass (dl (kid (2 * t✝)) d)
      --> z : fl (2 * dl (N + t✝) d) = fl (2 * kid (2 * (dl (N + t✝) d - N))) + fl (2 * kid (2 * (dl (N + t✝) d - N) + 1))
      rw [a, f.2, t.2, f.1, t.1]; simp only [mass]; /-> ⊢ fl (2 * kid (2 * (dl (N + t✝) d - N))) + fl (2 * kid (2 * (dl (N + t✝) d - N)) + 1) + (fl (2 * kid (2 * (dl (N + t✝) d - N) + 1)) + fl (2 * kid (2 * (dl (N + t✝) d - N) + 1) + 1)) = fl (2 * dl (N + t✝) d) + fl (2 * dl (N + t✝) d + 1) -/ omega

theorem PP_root (x) : 2 ^ 56 * PP (2 * M) x = ∑ s ∈ range N, mass s * PP s x := by
  have i : Set.InjOn kid (range (2 * M)) := fun a ha b hb e => by
    --> a : ℕ;  ha : a ∈ ↑(range (2 * M));  b : ℕ;  hb : b ∈ ↑(range (2 * M));  e : kid a = kid b  ⊢ a = b
    rw [← (H.2.1 a (by simpa using ha)).2, e, (H.2.1 b (by simpa using hb)).2]
  have e := sum_image (f := fun s => mass s * PP s x) i
  --> e : ∑ x_1 ∈ image kid (range (2 * M)), ↑(mass x_1) * PP x_1 x = ∑ x_1 ∈ range (2 * M), ↑(mass (kid x_1)) * PP (kid x_1) x
  rw [eq_of_subset_of_card_le (image_subset_iff.2 fun j h => mem_range.2 (H.2.1 j (mem_range.1 h)).1)
    (card_image_of_injOn i).ge, sum_double M fun j => mass (kid j) * _,
    ← sum_congr rfl fun t h => PP_kid H x (mem_range.1 h)] at e
  --> e : ∑ x_1 ∈ range (2 * M), ↑(mass x_1) * PP x_1 x = ∑ t ∈ range M, ↑(mass (N + t)) * PP (N + t) x
  have f := sum_range_add (fun s => mass s * PP s x) N M
  --> f : ∑ x_1 ∈ range (N + M), ↑(mass x_1) * PP x_1 x = ∑ x_1 ∈ range N, ↑(mass x_1) * PP x_1 x + ∑ x_1 ∈ range M, ↑(mass (N + x_1)) * PP (N + x_1) x
  rw [show N + M = 2 * M + 1 by rw [N]; omega, sum_range_succ, H.1.2.1] at f
  --> f : ∑ x_1 ∈ range (2 * M), ↑(mass x_1) * PP x_1 x + ↑72057594037927936 * PP (2 * M) x = …
  push_cast at f; /-> f : … + 72057594037927936 * PP (2 * M) x = … -/ linarith

theorem PP_shift (x) : ∑ d, PP (2 * M) (d :: x) = PP (2 * M) x := by
  obtain ⟨p, m, r⟩ := H.1
  --> p : 0 < M;  m : mass (2 * M) = 72057594037927936
  --> r : ∀ d < 2, de (4 * M + d) = kid (2 * (M - 1) + d) ∧ fl (4 * M + d) = mass (kid (2 * (M - 1) + d))
  apply mul_left_cancel₀ (a := (mass (2 * M) : ℝ)) (by simp [m])
  --> ⊢ ↑(mass (2 * M)) * ∑ d, PP (2 * M) (d :: x) = ↑(mass (2 * M)) * PP (2 * M) x
  have := PP_kid H x (t := M - 1) (by omega)
  --> this : ↑(mass (N + (M - 1))) * PP (N + (M - 1)) x = ∑ c, ↑(mass (kid (2 * (M - 1) + c.toNat))) * PP (kid (2 * (M - 1) + c.toNat)) x
  rw [show N + (M - 1) = 2 * M by rw [N]; omega] at this
  --> this : ↑(mass (2 * M)) * PP (2 * M) x = …
  rw [this, mul_sum]
  --> ⊢ ∑ i, ↑(mass (2 * M)) * PP (2 * M) (i :: x) = ∑ c, ↑(mass (kid (2 * (M - 1) + c.toNat))) * PP (kid (2 * (M - 1) + c.toNat)) x
  refine sum_congr rfl fun d _ => ?_
  --> d : Bool;  x✝ : d ∈ univ
  --> ⊢ ↑(mass (2 * M)) * PP (2 * M) (d :: x) = ↑(mass (kid (2 * (M - 1) + d.toNat))) * PP (kid (2 * (M - 1) + d.toNat)) x
  rw [mass_PP, dl, show 2 * (2 * M) = 4 * M by omega, (r _ d.toNat_lt).1, (r _ d.toNat_lt).2]

theorem stationary (f : ℕ → ℝ) :
    ∑ s ∈ range N, ∑ d : Bool, fl (2 * s + d.toNat) * f (dl s d) = ∑ s ∈ range N, mass s * f s := by
  refine (sum_double N fun e => fl e * f (de e)).symm.trans ?_
  --> ⊢ ∑ i ∈ range (2 * N), ↑(fl i) * f (de i) = ∑ s ∈ range N, ↑(mass s) * f s
  rw [sum_congr rfl fun t h => congrArg (fun m : ℕ => m * f t) (H.2.2.2.2.2.1 t (mem_range.1 h)).symm]
  --> ⊢ … = ∑ t ∈ range N, ↑(∑ e ∈ range (2 * N), if de e = t then fl e else 0) * f t
  simp only [Nat.cast_sum, sum_mul]
  --> ⊢ … = ∑ x ∈ range N, ∑ i ∈ range (2 * N), ↑(if de i = x then fl i else 0) * f x
  rw [sum_comm]
  --> ⊢ … = ∑ y ∈ range (2 * N), ∑ x ∈ range N, ↑(if de y = x then fl y else 0) * f x
  exact sum_congr rfl fun e h => by simp [(H.2.2.2.1 e (mem_range.1 h)).1]

end
end

section -- Nest

/-! A tactic for nested functions `f0`, `f1`, …, each of which uses only the `m` definitions just before it.
The proof repeats the definition's binders exactly, so that a kernel only has to compare identical terms. -/
open Lean Meta Elab Tactic

def Implies' (p q : Prop) : Prop := p → q

def appVars (f : Expr) (skip n : Nat) : Expr := mkAppRev f ((Array.range n).map fun i => .bvar (skip + i))

/-- `fun d => b`, where the new `d` replaces variable `i`. With no type for `d`, just `b`. -/
def rebind (T : Option Expr) (i : Nat) (b : Expr) : Expr := T.elim b fun t =>
  .lam `d t (b.instantiate ((Array.range b.looseBVarRange).map fun j => .bvar (if j = i then 0 else j + 1))) .default

def nestHyp (T : Option Expr) (P : Expr) (m n : Nat) : Expr → Expr
  | .forallE x t b i => .forallE x t (nestHyp T P m (n + 1) b) i
  | _ => .app (appVars (appVars P (n + 1) m) 0 n) (rebind T (n - 1) (appVars (.bvar n) 0 n))

partial def nestGo (T : Option Expr) (P : Expr) (m : Nat) (prove : Nat → Expr → TacticM Expr) (k n l : Nat) (Q : Expr) (ctx : Expr → Expr)
    (ts : List Expr) (e : Expr) : TacticM Expr := do
  let go := nestGo T P m prove
  match e with
  | .mdata _ e => go k n l Q ctx ts e
  | .lam x t b i => return .lam x t (← go k (n + 1) l Q (ctx <| .forallE x t · i) ts b) i
  | .letE x t v b _ =>
    if x.toString != s!"f{k + 1}" then
      return .letE x t v (← go k n (l + 1) Q (ctx <| .letE x t v · false) (t :: ts) b) false
    let R := P.app (mkNatLit (k + 1))
    let h ← prove k <| ctx <| .forallE x t (mkApp2 (mkConst ``Implies') (nestHyp T R m 0 t) (.app (appVars Q (l + 1) n) (rebind T (l + n - if k = 0 then 0 else m) b))) .default
    return mkApp2 (appVars h l n) v (← go (k + 1) m 0 R ((ts.take m).foldl (fun b t => .forallE `x t b .default) ·) [] v)
  | _ => return appVars (← prove k <| ctx <| .app (appVars Q l n) (rebind T (l + n - m - 1) e)) l n

elab "unfold_lhs" : tactic => do
  let f := (← getMainTarget).cleanupAnnotations.appFn!.appArg!.headBeta.getAppFn.constName!
  evalTactic (← `(tactic| rw [$(mkIdent (f.str "eq_def")):ident]))

/-- Proves `∀ xs, Q xs (f0 xs)` or `∀ d xs, Q d xs (f0 · xs)`. Level `k` satisfies `∀ xs, P k captured xs (fk xs)`, by `tac` from the next level. -/
elab "nest" P:ident m:num " by " tac:tacticSeq : tactic => do
  let g ← getMainGoal
  let t := (← instantiateMVars (← g.getType)).getForallBody
  let prove (k : Nat) (type : Expr) : TacticM Expr := do
    let v ← mkFreshExprMVarAt {} {} type .syntheticOpaque
    let [] ← Tactic.run v.mvarId! (withoutRecover (evalTactic tac)) | throwError "level {k} is not finished"
    let name := (← Term.getDeclName?).get!.str s!"level{k}"
    addDecl <| .thmDecl {name, levelParams := [], type, value := ← instantiateMVars v}
    return mkConst name
  let (T, f) := if let .lam _ t b _ := t.appArg! then (some t, b) else (none, t.appArg!)
  g.assign (← nestGo T (mkConst P.getId) m.getNat prove 0 0 0 t.getAppFn id [] (← getConstInfo f.getAppFn.constName!).value!)

end

section -- Lo.Out


/-! The entropy of the output. -/
noncomputable section
open Finset Real Numerics

theorem down_eq (c x) : down c x = c * x / 68719476736 := wide_mul c x 262144 262144
theorem down_le (c x) : (down c x : ℝ) ≤ c / 2 ^ 36 * x := by grw [down_eq, div_le]; push_cast; /-> ⊢ ↑c * ↑x / 68719476736 ≤ ↑c / 2 ^ 36 * ↑x -/ linarith
theorem down_ge (c x : ℕ) : c / 2 ^ 36 * x - 1 ≤ (down c x : ℝ) := by grw [down_eq, ← div_ge]; push_cast; /-> ⊢ ↑c / 2 ^ 36 * ↑x - 1 ≤ ↑c * ↑x / 68719476736 - 1 -/ linarith

theorem up_ge (c x : ℕ) : c / 2 ^ 36 * x ≤ (up c x : ℝ) := by
  have : down c x + 1 ≤ up c x := by rw [up, mul_split, down_eq]; /-> ⊢ c * x / 68719476736 + 1 ≤ if x < 1125899906842624 then c * x / 33554432 / 2048 + 1 else c * x / 68719476736 + 2 -/ split <;> omega
  grw [← this]; push_cast; /-> ⊢ ↑c / 2 ^ 36 * ↑x ≤ ↑(down c x) + 1 -/ linarith [down_ge c x]

def OO (n s : ℕ) : Word → ℝ := out n (PP s)

theorem ms_OO (n s) : Ms (OO n s) := (law_PP n s).ms
theorem tsum_OO (n s) : ∑' v, OO n s v = 1 := (law_PP n s).tsum

theorem OO_cons (n s e v) : OO (n + 1) s (e :: v) = tht s e * may (OO n (dl s e)) v := by
  rw [OO, out, words_cons, Fintype.sum_eq_single e fun d h => by simp [chW, h]]
  --> ⊢ ∑ v_1 ∈ words n, PP s (e :: v_1) * chW (e :: v_1) (e :: v) = tht s e * may (OO n (dl s e)) v
  cases v <;> simp only [may, ins, OO, out, chW, PP, if_true, add_zero, mul_sum, ← sum_add_distrib] <;>
    exact sum_congr rfl fun _ _ => by ring

theorem pm_OO (n s e v) : pm (OO (n + 1) s) (e :: v) = tht s e * pm (may (OO n (dl s e))) v := by
  simp [pm, OO_cons, tsum_mul_left]

def Above (U : ℕ → ℕ) (v : Word) : Prop :=
  ∀ n ≥ v.length, ∀ s < N, 2 ^ v.length * mass s * pm (may (OO n s)) v ≤ U s

def DD (n : ℕ) (v : Word) : ℝ := ∑ s ∈ range N, mass s * pm (fun y => JJ (7 / 8 * OO n s y) (ins (OO n s) y)) v

theorem ms_DD (n s) : Ms fun y => JJ (7 / 8 * OO n s y) (ins (OO n s) y) := ((ms_OO n s).mul (7 / 8)).J (ms_OO n s).ins

theorem DD_pos (n v) : 0 ≤ DD n v := sum_nonneg fun s _ => mul_nonneg (by simp) ((ms_DD n s).pm_pos v)

theorem DD_snoc {n} {v : Word} (h : v.length < n) : ∑ b, DD n (v ++ [b]) = DD n v := by
  refine sum_comm.trans (sum_congr rfl fun s _ => ?_)
  --> s : ℕ;  x✝ : s ∈ range N
  --> ⊢ ∑ x, ↑(mass s) * pm (fun y => JJ (7 / 8 * OO n s y) (ins (OO n s) y)) (v ++ [x]) = ↑(mass s) * pm (fun y => JJ (7 / 8 * OO n s y) (ins (OO n s) y)) v
  rw [(ms_DD n s).pm_snoc v, show OO n s v = 0 from out_len (.inl h)]; /-> ⊢ … = ↑(mass s) * (JJ (7 / 8 * 0) (ins (OO n s) v) + ∑ b, pm … (v ++ [b])) -/ simp [mul_add]

def wid : Word → ℕ | [] => M | e :: v => ch (2 * wid v + e.toNat)

def inside (L n : ℕ) (v : Word) : ℝ := if wid v = 0 ∨ v.length = L then 0 else DD n v
def leaf (L n : ℕ) (v : Word) : ℝ := (if wid v.dropLast = 0 then 0 else DD n v) - inside L n v

def OutAt (U V : ℕ → ℕ) (e p t u k r : ℕ) : Prop :=
  ∀ (b : Bool) v L n, Above U v → (match v with | [] => p = 2 | c :: w => p = c.toNat ∧ Above V w) →
    e = b.toNat → t = wid (b :: v).dropLast → u = wid (b :: v) → L = v.length + 1 + k → L ≤ n →
    2 ^ (v.length + 1) * tree (leaf L n) (k + 1) (b :: v) ≤ r

def OutSpec (U V : ℕ → ℕ) (k : ℕ) (f : ℕ → ℕ → ℕ → ℕ → ℕ → ℕ) : Prop := ∀ e p t u, ∀ n < k, OutAt U V e p t u n (f e p t u n)

variable (H : Facts)
include H

theorem Above.step {U v} (h : Above U v) {n s} (l : v.length < n) (hs : s < N) (e : Bool) :
    2 ^ v.length * mass s * pm (OO n s) (e :: v) ≤ up (bw (2 * s + e.toNat) / 1048576) (U (bw (2 * s + e.toNat) % 1048576)) := by
  obtain ⟨a, b, c⟩ := H.2.2.2.1 (2 * s + e.toNat) (by have := e.toNat_lt; /-> this : e.toNat < 2  ⊢ 2 * s + e.toNat < 2 * N -/ omega)
  --> a : de (2 * s + e.toNat) < N;  b : bw (2 * s + e.toNat) % 1048576 = de (2 * s + e.toNat)
  --> c : ↑(fl (2 * s + e.toNat)) * 68719476736 ≤ ↑(bw (2 * s + e.toNat) / 1048576) * ↑(mass (de (2 * s + e.toNat)))
  obtain _ | n := n; /-> l : List.length v < 0  ⊢ 2 ^ List.length v * ↑(mass s) * pm (OO 0 s) (e :: v) ≤ … -/ · omega
  --> l : List.length v < n + 1  ⊢ 2 ^ List.length v * ↑(mass s) * pm (OO (n + 1) s) (e :: v) ≤ …
  have := (ms_OO n (dl s e)).may.pm_pos v
  --> this : 0 ≤ pm (may (OO n (dl s e))) v
  grw [← up_ge, b, ← h n (by omega) _ a, pm_OO]
  --> ⊢ 2 ^ List.length v * ↑(mass s) * (tht s e * pm (may (OO n (dl s e))) v) ≤ ↑(bw (2 * s + e.toNat) / 1048576) / 2 ^ 36 * (2 ^ List.length v * ↑(mass (de (2 * s + e.toNat))) * pm (may (OO n (de (2 * s + e.toNat)))) v)
  rw [← mass_tht] at c
  --> c : ↑(mass s) * tht s e * 68719476736 ≤ ↑(bw (2 * s + e.toNat) / 1048576) * ↑(mass (de (2 * s + e.toNat)))
  rw [← dl] at c ⊢
  --> c : ↑(mass s) * tht s e * 68719476736 ≤ ↑(bw (2 * s + e.toNat) / 1048576) * ↑(mass (dl s e))
  --> ⊢ … ≤ … * (2 ^ List.length v * ↑(mass (dl s e)) * pm (may (OO n (dl s e))) v)
  linear_combination (2 ^ v.length * pm (may (OO n (dl s e))) v / 2 ^ 36) * c

theorem cross_ge {a b : ℕ} {x y : ℝ} (hx : 0 ≤ x) (hy : 0 ≤ y) (ha : x ≤ a) (hb : y ≤ b) : JJ x y ≤ cross a b := by
  unfold cross; extract_lets j
  --> j : ℕ  ⊢ JJ x y ≤ ↑(up (al j) a + up (be j) b)
  grw [J_le hx hy (H.2.2.2.2.2.2.1 j (by omega)), Nat.cast_add, ← up_ge, ← up_ge, ha, hb]; /-> ⊢ ↑a * (↑(al j) / 68719476736) + ↑b * (↑(be j) / 68719476736) ≤ ↑(al j) / 2 ^ 36 * ↑a + ↑(be j) / 2 ^ 36 * ↑b -/ linarith

theorem dead (L n k) {b v} (h : wid (b :: v).dropLast = 0) : tree (leaf L n) k (b :: v) ≤ 0 := by
  induction k generalizing b v with
  --> ⊢ tree (leaf L n) 0 (b :: v) ≤ 0
  | zero => rfl
  | succ k ih =>
    --> ih : ∀ {b : Bool} {v : List Bool}, wid (b :: v).dropLast = 0 → tree (leaf L n) k (b :: v) ≤ 0
    --> ⊢ tree (leaf L n) (k + 1) (b :: v) ≤ 0
    obtain ⟨z, o, -⟩ := H.2.2.2.2.2.2.2.1
    --> z : ch 0 = 0;  o : ch 1 = 0
    refine add_nonpos ?_ (sum_nonpos fun e _ => ih (by cases e <;> simp [wid, h, z, o]))
    --> ⊢ leaf L n (b :: v) ≤ 0
    rw [leaf, if_pos h, inside]; /-> ⊢ (0 - if wid (b :: v) = 0 ∨ (b :: v).length = L then 0 else DD n (b :: v)) ≤ 0 -/ split <;> simp [DD_pos]

theorem out_step {U V a b U' V' : ℕ → ℕ} {e p t u k K f}
    (ha : a = fun s => let c := bw (2 * s + e); up (c / 1048576) (U (c % 1048576)) * 7 / 4 + 1)
    (hb : b = fun s => let c := bw (2 * s + (e + p) % 2); (if p = 2 then mass s else 2 * up (c / 1048576) (V (c % 1048576))) / 8 + 1)
    (hU : U' = fun s => a s + b s) (hV : V' = fun s => U s) (hk : k < K + 1) (ih : OutSpec U' V' K f) :
    OutAt U V e p t u k (if t = 0 then 0 else (if u = 0 ∨ k = 0 then ∑ s ∈ range N, cross (a s) (b s) else 0) +
      if k = 0 then 0 else (∑ i ∈ range 2, f i e (ch (2 * t + i)) (ch (2 * u + i)) (k - 1)) / 2 + 1) := by
  rintro e v L n A B rfl rfl rfl hL hn
  --> e : Bool;  v : Word;  L n : ℕ;  A : Above U v
  --> B : match v with | [] => p = 2 | c :: w => p = c.toNat ∧ Above V w
  --> ha : a = fun s => let c := bw (2 * s + e.toNat); up (c / 1048576) (U (c % 1048576)) * 7 / 4 + 1
  --> hb : b = fun s => let c := bw (2 * s + (e.toNat + p) % 2); …;  hL : L = List.length v + 1 + k
  --> hn : L ≤ n
  --> ⊢ 2 ^ (List.length v + 1) * tree (leaf L n) (k + 1) (e :: v) ≤ ↑(if wid (e :: v).dropLast = 0 then 0 else (if wid (e :: v) = 0 ∨ k = 0 then ∑ s ∈ range N, cross (a s) (b s) else 0) + if k = 0 then 0 else (∑ i ∈ range 2, f i e.toNat (ch (2 * wid (e :: v).dropLast + i)) (ch (2 * wid (e :: v) + i)) (k - 1)) / 2 + 1)
  have a1 {n s} (l : v.length < n) (hs : s < N) : 2 ^ (v.length + 1) * mass s * (7 / 8 * pm (OO n s) (e :: v)) ≤ a s := by
    simp only [ha, Nat.cast_add]
    --> ⊢ … ≤ ↑(up (bw (2 * s + e.toNat) / 1048576) (U (bw (2 * s + e.toNat) % 1048576)) * 7 / 4) + ↑1
    grw [← div_ge, Nat.cast_mul, ← A.step H l hs, pow_succ]; push_cast; /-> ⊢ 2 ^ List.length v * 2 * ↑(mass s) * (7 / 8 * pm (OO n s) (e :: v)) ≤ 2 ^ List.length v * ↑(mass s) * pm (OO n s) (e :: v) * 7 / 4 - 1 + 1 -/ linarith
  have b1 {n s} (l : v.length < n) (hs : s < N) : 2 ^ (v.length + 1) * mass s * pm (ins (OO n s)) (e :: v) ≤ b s := by
    simp only [hb, Nat.cast_add]
    --> ⊢ … ≤ ↑((if p = 2 then mass s else 2 * up (bw (2 * s + (e.toNat + p) % 2) / 1048576) (V (bw (2 * s + (e.toNat + p) % 2) % 1048576))) / 8) + ↑1
    grw [← div_ge, pm_ins]
    --> ⊢ 2 ^ (List.length v + 1) * ↑(mass s) * (1 / 16 * pm (OO n s) (fh e v)) ≤ ↑… / ↑8 - 1 + ↑1
    rcases v with _ | ⟨c, v⟩
    --> A : Above U [];  B : match [] with | [] => p = 2 | c :: w => p = c.toNat ∧ Above V w
    --> hL : L = [].length + 1 + k
    --> a1 : ∀ {n s : ℕ}, [].length < n → s < N → 2 ^ ([].length + 1) * ↑(mass s) * (7 / 8 * pm (OO n s) [e]) ≤ ↑(a s)
    --> l : [].length < n  ⊢ 2 ^ ([].length + 1) * ↑(mass s) * (1 / 16 * pm (OO n s) (fh e [])) ≤ …
    · simp [show p = 2 from B, tsum_OO]; /-> ⊢ 2 * ↑(mass s) * 16⁻¹ ≤ ↑(mass s) / 8 -/ linarith
    --> c : Bool;  v : List Bool;  A : Above U (c :: v)
    --> B : match c :: v with | [] => p = 2 | c :: w => p = c.toNat ∧ Above V w
    --> hL : L = (c :: v).length + 1 + k
    --> a1 : ∀ {n s : ℕ}, (c :: v).length < n → s < N → 2 ^ ((c :: v).length + 1) * ↑(mass s) * (7 / 8 * pm (OO n s) (e :: c :: v)) ≤ ↑(a s)
    --> l : (c :: v).length < n
    --> ⊢ 2 ^ ((c :: v).length + 1) * ↑(mass s) * (1 / 16 * pm (OO n s) (fh e (c :: v))) ≤ …
    obtain ⟨rfl, B⟩ := B
    --> B : Above V v
    --> hb : b = fun s => let c_1 := bw (2 * s + (e.toNat + c.toNat) % 2); (if c.toNat = 2 then mass s else 2 * up (c_1 / 1048576) (V (c_1 % 1048576))) / 8 + 1
    --> ⊢ … ≤ ↑(if c.toNat = 2 then mass s else 2 * up (bw (2 * s + (e.toNat + c.toNat) % 2) / 1048576) (V (bw (2 * s + (e.toNat + c.toNat) % 2) % 1048576))) / ↑8 - 1 + ↑1
    grw [if_neg c.toNat_lt.ne, show (e.toNat + c.toNat) % 2 = (e ^^ c).toNat by cases e <;> cases c <;> rfl,
      Nat.cast_mul, ← B.step H (Nat.lt_of_succ_lt l) hs]
    --> ⊢ … ≤ ↑2 * (2 ^ v.length * ↑(mass s) * pm (OO n s) ((e ^^ c) :: v)) / ↑8 - 1 + ↑1
    simp [pow_succ]; /-> ⊢ 2 ^ v.length * 2 * 2 * ↑(mass s) * (16⁻¹ * pm (OO n s) ((e ^^ c) :: v)) ≤ 2 * … / 8 -/ linarith
  split
  --> h✝ : wid (e :: v).dropLast = 0  ⊢ 2 ^ (List.length v + 1) * tree (leaf L n) (k + 1) (e :: v) ≤ ↑0
  · grw [dead H _ _ _ ‹_›]; /-> ⊢ 2 ^ (List.length v + 1) * 0 ≤ ↑0 -/ simp
  --> h✝ : ¬wid (e :: v).dropLast = 0
  --> ⊢ 2 ^ (List.length v + 1) * tree (leaf L n) (k + 1) (e :: v) ≤ ↑((if wid (e :: v) = 0 ∨ k = 0 then ∑ s ∈ range N, cross (a s) (b s) else 0) + if k = 0 then 0 else (∑ i ∈ range 2, f i e.toNat (ch (2 * wid (e :: v).dropLast + i)) (ch (2 * wid (e :: v) + i)) (k - 1)) / 2 + 1)
  rw [tree, mul_add, Nat.cast_add]
  --> ⊢ 2 ^ (List.length v + 1) * leaf L n (e :: v) + 2 ^ (List.length v + 1) * ∑ e_1, tree (leaf L n) k (e_1 :: e :: v) ≤ ↑… + ↑(if k = 0 then 0 else …)
  apply add_le_add
  --> ⊢ 2 ^ (List.length v + 1) * leaf L n (e :: v) ≤ ↑(if wid (e :: v) = 0 ∨ k = 0 then ∑ s ∈ range N, cross (a s) (b s) else 0)
  · rw [leaf, if_neg ‹_›, inside]
    --> ⊢ 2 ^ (List.length v + 1) * (DD n (e :: v) - if wid (e :: v) = 0 ∨ (e :: v).length = L then 0 else DD n (e :: v)) ≤ …
    simp only [show (e :: v).length = L ↔ k = 0 by simp [hL]]
    --> ⊢ 2 ^ (List.length v + 1) * (DD n (e :: v) - if wid (e :: v) = 0 ∨ k = 0 then 0 else DD n (e :: v)) ≤ …
    split; swap; /-> h✝ : ¬(wid (e :: v) = 0 ∨ k = 0)  ⊢ 2 ^ (List.length v + 1) * (DD n (e :: v) - DD n (e :: v)) ≤ ↑0 -/ · simp
    --> h✝ : wid (e :: v) = 0 ∨ k = 0
    --> ⊢ 2 ^ (List.length v + 1) * (DD n (e :: v) - 0) ≤ ↑(∑ s ∈ range N, cross (a s) (b s))
    rw [sub_zero, DD, mul_sum, Nat.cast_sum]
    --> ⊢ ∑ i ∈ range N, 2 ^ (List.length v + 1) * (↑(mass i) * pm (fun y => JJ (7 / 8 * OO n i y) (ins (OO n i) y)) (e :: v)) ≤ ∑ x ∈ range N, ↑(cross (a x) (b x))
    refine sum_le_sum fun s hs => ?_
    --> s : ℕ;  hs : s ∈ range N
    --> ⊢ 2 ^ (List.length v + 1) * (↑(mass s) * pm (fun y => JJ (7 / 8 * OO n s y) (ins (OO n s) y)) (e :: v)) ≤ ↑(cross (a s) (b s))
    have m := ms_OO n s
    --> m : Ms (OO n s)
    have := m.pm_pos (e :: v)
    --> this : 0 ≤ pm (OO n s) (e :: v)
    have := m.ins.pm_pos (e :: v)
    --> this : 0 ≤ pm (ins (OO n s)) (e :: v)
    have l : v.length < n := by omega
    refine le_trans ?_ (cross_ge H (by positivity) (by positivity) (a1 l (mem_range.1 hs)) (b1 l (mem_range.1 hs)))
    --> ⊢ … ≤ JJ (2 ^ (List.length v + 1) * ↑(mass s) * (7 / 8 * pm (OO n s) (e :: v))) (2 ^ (List.length v + 1) * ↑(mass s) * pm (ins (OO n s)) (e :: v))
    rw [J_mul, ← mul_assoc, ← pm_mul (7 / 8)]
    --> ⊢ 2 ^ (List.length v + 1) * ↑(mass s) * … ≤ 2 ^ (List.length v + 1) * ↑(mass s) * JJ (pm (fun y => 7 / 8 * OO n s y) (e :: v)) (pm (ins (OO n s)) (e :: v))
    gcongr
    --> ⊢ pm (fun y => JJ (7 / 8 * OO n s y) (ins (OO n s) y)) (e :: v) ≤ JJ (pm (fun y => 7 / 8 * OO n s y) (e :: v)) (pm (ins (OO n s)) (e :: v))
    exact ((m.mul (7 / 8)).app _).CJ_le (m.ins.app _)
  --> ⊢ 2 ^ (List.length v + 1) * ∑ e_1, tree (leaf L n) k (e_1 :: e :: v) ≤ ↑(if k = 0 then 0 else (∑ i ∈ range 2, f i e.toNat (ch (2 * wid (e :: v).dropLast + i)) (ch (2 * wid (e :: v) + i)) (k - 1)) / 2 + 1)
  obtain _ | k := k; /-> hk : 0 < K + 1;  hL : L = List.length v + 1 + 0  ⊢ 2 ^ (List.length v + 1) * ∑ e_1, tree (leaf L n) 0 (e_1 :: e :: v) ≤ ↑(if 0 = 0 then 0 else (∑ i ∈ range 2, f i e.toNat … (ch (2 * wid (e :: v) + i)) (0 - 1)) / 2 + 1) -/ · simp [tree]
  --> hk : k + 1 < K + 1;  hL : L = List.length v + 1 + (k + 1)
  --> ⊢ 2 ^ (List.length v + 1) * ∑ e_1, tree (leaf L n) (k + 1) (e_1 :: e :: v) ≤ ↑(if k + 1 = 0 then 0 else (∑ i ∈ range 2, f i e.toNat … (ch (2 * wid (e :: v) + i)) (k + 1 - 1)) / 2 + 1)
  have i (c : Bool) := ih _ e.toNat _ _ k (by omega) c (e :: v) L n (fun n l s hs => by
    --> hn : L ≤ n✝;  c : Bool;  l : n ≥ (e :: v).length;  s : ℕ;  hs : s < N
    --> ⊢ 2 ^ (e :: v).length * ↑(mass s) * pm (may (OO n s)) (e :: v) ≤ ↑(U' s)
    simp only [hU, Nat.cast_add, (ms_OO n s).pm_may, List.length_cons]; /-> ⊢ 2 ^ (List.length v + 1) * ↑(mass s) * (7 / 8 * pm (OO n s) (e :: v) + pm (ins (OO n s)) (e :: v)) ≤ ↑(a s) + ↑(b s) -/ linarith [a1 l hs, b1 l hs])
    ⟨rfl, hV ▸ A⟩ rfl rfl rfl (by simp; omega) hn
  --> i : ∀ (c : Bool), 2 ^ ((e :: v).length + 1) * tree (leaf L n) (k + 1) (c :: e :: v) ≤ ↑(f c.toNat e.toNat (wid (c :: e :: v).dropLast) (wid (c :: e :: v)) k)
  simp only [List.dropLast_cons₂, wid.eq_2 _ (e :: v), wid.eq_2 _ (e :: v).dropLast, List.length_cons, pow_succ _ (_ + 1)] at i
  --> i : ∀ (c : Bool), 2 ^ (List.length v + 1) * 2 * … ≤ ↑(f c.toNat e.toNat (ch (2 * wid (e :: v).dropLast + c.toNat)) (ch (2 * wid (e :: v) + c.toNat)) k)
  grw [if_neg (by omega), Nat.cast_add, ← div_ge]
  --> ⊢ … ≤ ↑… / ↑2 - 1 + ↑1
  push_cast [sum_two, Fintype.sum_bool]
  --> ⊢ 2 ^ (List.length v + 1) * (tree (leaf L n) (k + 1) (true :: e :: v) + tree (leaf L n) (k + 1) (false :: e :: v)) ≤ (↑(f true.toNat e.toNat (ch (2 * wid (e :: v).dropLast + true.toNat)) (ch (2 * wid (e :: v) + true.toNat)) k) + ↑(f false.toNat e.toNat (ch (2 * wid (e :: v).dropLast + false.toNat)) (ch (2 * wid (e :: v) + false.toNat)) k)) / 2 - 1 + 1
  linarith [i true, i false]

def OutLevel (k U V e p t u n x) := Facts → n < 28 - k → OutAt U V e p t u n x
def OutTop := OutLevel 0 U0 V0

omit H in theorem f0_spec : ∀ e p t u n, OutTop e p t u n (f0 e p t u n) := by
  nest OutLevel 2 by
    intros
    first
    | intro ih H l; exact out_step H rfl rfl rfl rfl l fun e p t u n => ih e p t u n H
    | exact fun _ h => absurd h (Nat.not_lt_zero _)

theorem DD_le {n} (h : 28 ≤ n) : DD n [] ≤ 2 ^ 56 * hz := by
  have i (b) := f0_spec _ 2 M (ch (2 * M + b.toNat)) 27 H (by omega) b [] 28 n
    (fun n _ s _ => by simp [(ms_OO n s).tsum_may, tsum_OO, U0]) rfl rfl rfl rfl rfl h
  --> i : ∀ (b : Bool), 2 ^ ([].length + 1) * tree (leaf 28 n) (27 + 1) [b] ≤ ↑(f0 b.toNat 2 M (ch (2 * M + b.toNat)) 27)
  have t (k) (l : k ≤ 28) : ∑ b, tree (leaf 28 n) k [b] = DD n [] - ∑ v ∈ words k, inside 28 n v := by
    simp only [tree_eq]
    --> ⊢ ∑ x, ∑ m ∈ range k, ∑ u ∈ words m, leaf 28 n (u ++ [x]) = DD n [] - ∑ v ∈ words k, inside 28 n v
    induction k with
    --> l : 0 ≤ 28
    --> ⊢ ∑ x, ∑ m ∈ range 0, ∑ u ∈ words m, leaf 28 n (u ++ [x]) = DD n [] - ∑ v ∈ words 0, inside 28 n v
    | zero => simp [inside, wid, H.1.1.ne']
    | succ k ih =>
      --> ih : k ≤ 28 → ∑ x, ∑ m ∈ range k, ∑ u ∈ words m, leaf 28 n (u ++ [x]) = DD n [] - ∑ v ∈ words k, inside 28 n v
      --> l : k + 1 ≤ 28
      --> ⊢ ∑ x, ∑ m ∈ range (k + 1), ∑ u ∈ words m, leaf 28 n (u ++ [x]) = DD n [] - ∑ v ∈ words (k + 1), inside 28 n v
      simp only [sum_range_succ, sum_add_distrib, ih (by omega)]
      --> ⊢ DD n [] - ∑ v ∈ words k, inside 28 n v + ∑ x, ∑ u ∈ words k, leaf 28 n (u ++ [x]) = …
      have : ∑ v ∈ words k, inside 28 n v = ∑ v ∈ words k, ∑ b, if wid v = 0 then 0 else DD n (v ++ [b]) :=
        sum_congr rfl fun v hv => by
          --> v : Word;  hv : v ∈ words k  ⊢ inside 28 n v = ∑ b, if wid v = 0 then 0 else DD n (v ++ [b])
          rw [mem_words] at hv
          --> hv : List.length v = k
          rw [sum_ite_irrel, DD_snoc (by omega)]; /-> ⊢ inside 28 n v = if wid v = 0 then ∑ x, 0 else DD n v -/ simp [inside, show v.length ≠ 28 by omega]
      rw [sum_comm, words_snoc, this]
      --> ⊢ (DD n [] - ∑ v ∈ words k, ∑ b, if wid v = 0 then 0 else DD n (v ++ [b])) + ∑ y ∈ words k, ∑ x, leaf 28 n (y ++ [x]) = DD n [] - ∑ v ∈ words k, ∑ b, inside 28 n (v ++ [b])
      simp only [leaf, sum_sub_distrib, List.dropLast_concat]; /-> ⊢ … + ((∑ x ∈ words k, ∑ x_1, if wid x = 0 then 0 else DD n (x ++ [x_1])) - ∑ x ∈ words k, ∑ x_1, inside 28 n (x ++ [x_1])) = … -/ ring
  specialize t 28 le_rfl
  --> t : ∑ b, tree (leaf 28 n) 28 [b] = DD n [] - ∑ v ∈ words 28, inside 28 n v
  rw [sum_eq_zero (s := words 28) (by simp +contextual [inside]), Fintype.sum_bool] at t
  --> t : tree (leaf 28 n) 28 [true] + tree (leaf 28 n) 28 [false] = DD n [] - 0
  simp only [List.length_nil, Nat.reduceAdd] at i
  --> i : ∀ (b : Bool), 2 ^ 1 * tree (leaf 28 n) 28 [b] ≤ ↑(f0 b.toNat 2 M (ch (2 * M + b.toNat)) 27)
  push_cast [hz, sum_two, Fintype.sum_bool]
  --> ⊢ DD n [] ≤ 2 ^ 56 * ((↑(f0 true.toNat 2 M (ch (2 * M + true.toNat)) 27) + ↑(f0 false.toNat 2 M (ch (2 * M + false.toNat)) 27)) / 144115188075855872)
  linarith [i true, i false]

def EE (n : ℕ) : ℝ := ∑ s ∈ range N, mass s * Ent (OO n s)

theorem EE_succ {n} (h : 28 ≤ n) : EE n + 2 ^ 56 * (hx + HZ - hz) ≤ EE (n + 1) := by
  have e (s) : mass s * Ent (OO (n + 1) s) = ∑ d : Bool, fl (2 * s + d.toNat) * log (mass s / fl (2 * s + d.toNat)) +
      ∑ d : Bool, fl (2 * s + d.toNat) * Ent (may (OO n (dl s d))) := by
    rw [(ms_OO _ s).Ent_cons (out_len (by simp)), mul_sum, ← sum_add_distrib]
    --> ⊢ (∑ i, ↑(mass s) * Ent fun y => OO (n + 1) s (i :: y)) = ∑ x, (↑(fl (2 * s + x.toNat)) * log (↑(mass s) / ↑(fl (2 * s + x.toNat))) + ↑(fl (2 * s + x.toNat)) * Ent (may (OO n (dl s x))))
    refine sum_congr rfl fun d _ => ?_
    --> d : Bool;  x✝ : d ∈ univ
    --> ⊢ (↑(mass s) * Ent fun y => OO (n + 1) s (d :: y)) = ↑(fl (2 * s + d.toNat)) * log (↑(mass s) / ↑(fl (2 * s + d.toNat))) + ↑(fl (2 * s + d.toNat)) * Ent (may (OO n (dl s d)))
    simp only [OO_cons, (ms_OO _ _).may.Ent_mul, (ms_OO _ _).tsum_may, tsum_OO, ← mass_tht]
    --> ⊢ ↑(mass s) * (1 * (tht s d).negMulLog + tht s d * Ent (may (OO n (dl s d)))) = ↑(mass s) * tht s d * log (↑(mass s) / (↑(mass s) * tht s d)) + ↑(mass s) * tht s d * Ent (may (OO n (dl s d)))
    by_cases z : (mass s : ℝ) = 0; /-> z : ↑(mass s) = 0 -/ · simp [z]
    --> z : ¬↑(mass s) = 0
    rw [div_mul_cancel_left₀ z, log_inv, negMulLog]; /-> ⊢ ↑(mass s) * (1 * (-tht s d * log (tht s d)) + tht s d * Ent (may (OO n (dl s d)))) = ↑(mass s) * tht s d * -log (tht s d) + … -/ ring
  have m := PP_root H []
  --> m : 2 ^ 56 * PP (2 * M) [] = ∑ s ∈ range N, ↑(mass s) * PP s []
  have d : ∑ s ∈ range N, mass s * doubt (OO n s) ≤ _ := DD_le H h
  --> d : ∑ s ∈ range N, ↑(mass s) * doubt (OO n s) ≤ 2 ^ 56 * hz
  simp only [EE, e, sum_add_distrib, stationary H fun s => Ent (may (OO n s))]
  --> ⊢ ∑ s ∈ range N, ↑(mass s) * Ent (OO n s) + 2 ^ 56 * (hx + HZ - hz) ≤ ∑ x ∈ range N, ∑ d, ↑(fl (2 * x + d.toNat)) * log (↑(mass x) / ↑(fl (2 * x + d.toNat))) + ∑ s ∈ range N, ↑(mass s) * Ent (may (OO n s))
  simp only [PP, mul_one] at m
  --> m : 2 ^ 56 = ∑ s ∈ range N, ↑(mass s)
  simp only [(ms_OO _ _).Ent_may (tsum_OO ..), mul_sub, mul_add, sum_add_distrib, sum_sub_distrib, ← sum_mul, ← m, hx, sum_two]
  --> ⊢ … + (2 ^ 56 * ((∑ x ∈ range N, ∑ b, ↑(fl (2 * x + b.toNat)) * log (↑(mass x) / ↑(fl (2 * x + b.toNat)))) / 72057594037927936) + 2 ^ 56 * HZ - 2 ^ 56 * hz) ≤ ∑ x ∈ range N, ∑ b, ↑(fl (2 * x + b.toNat)) * log (↑(mass x) / ↑(fl (2 * x + b.toNat))) + (∑ x ∈ range N, ↑(mass x) * Ent (OO n x) + 2 ^ 56 * HZ - ∑ x ∈ range N, ↑(mass x) * doubt (OO n x))
  linarith

theorem EE_le (n) : EE n / 2 ^ 56 ≤ Ent (OO n (2 * M)) := by
  simp only [EE, sum_div, mul_div_right_comm]
  --> ⊢ ∑ x ∈ range N, ↑(mass x) / 2 ^ 56 * Ent (OO n x) ≤ Ent (OO n (2 * M))
  refine hasSum_le (fun v => ?_) (hasSum_sum fun s _ => (ms_OO n s).se.hasSum.mul_left _) (ms_OO ..).se.hasSum
  --> v : Word  ⊢ ∑ i ∈ range N, ↑(mass i) / 2 ^ 56 * (OO n i v).negMulLog ≤ (OO n (2 * M) v).negMulLog
  have p (x) : PP (2 * M) x = ∑ s ∈ range N, mass s / 2 ^ 56 * PP s x := by
    simp [div_mul_eq_mul_div, ← sum_div, ← PP_root H]
  refine (concaveOn_negMulLog.le_map_sum (fun _ _ => by positivity) (by simpa [PP] using (p []).symm)
    fun s _ => (ms_OO n s).1 v).trans_eq ?_
  --> ⊢ (∑ i ∈ range N, (↑(mass i) / 2 ^ 56) • OO n i v).negMulLog = (OO n (2 * M) v).negMulLog
  simp only [OO, out, p, smul_eq_mul, sum_mul, mul_sum, mul_assoc]
  --> ⊢ (∑ i ∈ range N, ∑ i_1 ∈ words n, ↑(mass i) / 2 ^ 56 * (PP i i_1 * chW i_1 v)).negMulLog = (∑ x ∈ words n, ∑ x_1 ∈ range N, ↑(mass x_1) / 2 ^ 56 * (PP x_1 x * chW x v)).negMulLog
  rw [sum_comm]

end
end

section -- Lo.Sample

/-! Estimators. Those of type `Det` branch with independent draws, and those of type `Lin` share one random residue. -/
noncomputable section
open Finset Real Numerics Chance

def Lin (F : Draw → ℕ → ℕ) (n : ℕ) (V : ℝ) : Prop :=
  ∃ G : ℕ → ℝ, (∀ d r, F d r ≤ G r) ∧ (∀ r, G (r + n) = G r) ∧ ∑ r ∈ range n, G r ≤ n * V

def Det (F : Draw → ℕ) (w : ℕ) (V : ℝ) : Prop :=
  ∀ κ : ℝ, 0 ≤ κ → κ * kap * 2 ^ 43 ≤ w → Ex (fun d => exp (κ * F d)) (exp (κ * V))

theorem Lin.scale {F G n V} {a c : ℝ} : Lin F n V → 0 ≤ c → (∀ d r, G d r ≤ a + c * F d r) → Lin G n (a + c * V)
  | ⟨g, l, p, s⟩, hc, h => ⟨fun r => a + c * g r, fun d r => by grw [h, l], by simp [p],
    by grw [sum_add_distrib, ← mul_sum, s]; simp; /-> ⊢ ↑n * a + c * (↑n * V) ≤ ↑n * (a + c * V) -/ linarith⟩

theorem Lin.add {F G n V U} : Lin F n V → Lin G n U → ∀ k, Lin (fun d r => F d r + G d (r + k)) n (V + U)
  | ⟨f, l, p, s⟩, ⟨g, m, q, t⟩, k => ⟨fun r => f r + g (r + k), fun d r => by grw [Nat.cast_add, l, m],
    fun r => by simp only [p, add_right_comm r n, q], by
      --> ⊢ ∑ r ∈ range n, (fun r => f r + g (r + k)) r ≤ ↑n * (V + U)
      have : ∑ r ∈ range n, g (r + k) = ∑ r ∈ range n, g r := by
        induction k with
        --> ⊢ ∑ r ∈ range n, g (r + 0) = ∑ r ∈ range n, g r
        | zero => rfl
        | succ k ih =>
          --> ih : ∑ r ∈ range n, g (r + k) = ∑ r ∈ range n, g r
          --> ⊢ ∑ r ∈ range n, g (r + (k + 1)) = ∑ r ∈ range n, g r
          have := sum_range_succ' (fun r => g (r + k)) n
          --> this : ∑ k_1 ∈ range (n + 1), g (k_1 + k) = ∑ k_1 ∈ range n, g (k_1 + 1 + k) + g (0 + k)
          simpa [sum_range_succ, add_comm n k, q, ih, add_right_comm _ 1 k, add_assoc _ k] using this.symm
      grw [sum_add_distrib, this, s, t, mul_add]⟩

theorem Det.scale {F G w V} {u : ℕ} {a c : ℝ} (h : Det F w V) (p : 0 ≤ c) (l : ∀ d, G d ≤ a + c * F d) (k : c * u ≤ w) :
    Det G u (a + c * V) := fun κ q m =>
  ((h (κ * c) (by positivity) (by nlinarith)).mul (exp_nonneg (κ * a))).mono
    (fun d => by simp only [← exp_add, abs_exp, exp_le_exp]; grw [l]; linarith) (by rw [← exp_add, exp_le_exp]; /-> ⊢ κ * a + κ * c * V ≤ κ * (a + c * V) -/ linarith)

theorem Det.add {F G w V U} (h : Det F w V) (k : Det G w U) : Det (fun d => F (part d 0) + G (part d 1)) w (V + U) :=
  fun κ p l => by simpa [mul_add, exp_add] using (h κ p l).two (k κ p l) one_ne_zero

structure Good (F : Draw → ℕ → ℕ → ℕ → ℕ) (V : ℝ) : Prop where
  lin : ∀ n > 0, ∀ w, Lin (F · · n w) n V
  det : ∀ w, Det (F · 0 0 w) w V

structure GoodAt (i : ℕ) (F : Draw → ℕ → ℕ → ℕ → ℕ) (V : ℝ) : Prop where
  lin : ∀ n > 0, ∀ w, Lin (F · · n w) n V
  det : ∀ w, ∃ G, (∀ d, F d 0 0 w ≤ G (part d i)) ∧ Det G w V

theorem Lin.pos {F V} : Lin F 1 V → 0 ≤ V
  | ⟨_, l, _, s⟩ => (Nat.cast_nonneg _).trans ((l 0 0).trans (by simpa using s))

theorem good_two {F G V U} (h : GoodAt 0 F V) (k : GoodAt 1 G U) :
    Good (fun e p h u => F e p h (u * 7 / 8 + 1) * 7 / 8 + G e (p + h / 4) h (u / 14 + 1) / 14) (7 / 8 * V + 1 / 14 * U) := by
  have a (x : ℕ) : ((x * 7 / 8 : ℕ) : ℝ) ≤ 0 + 7 / 8 * x := by grw [div_le]; push_cast; /-> ⊢ ↑x * 7 / 8 ≤ 0 + 7 / 8 * ↑x -/ linarith
  have b (x : ℕ) : ((x / 14 : ℕ) : ℝ) ≤ 0 + 1 / 14 * x := by grw [div_le]; push_cast; /-> ⊢ ↑x / 14 ≤ 0 + 1 / 14 * ↑x -/ linarith
  rw [← zero_add (_ * V), ← zero_add (_ * U)]
  --> ⊢ Good … (0 + 7 / 8 * V + (0 + 1 / 14 * U))
  refine ⟨fun n p w => ((h.1 n p _).scale (by positivity) fun _ _ => a _).add ((k.1 n p _).scale (by positivity) fun _ _ => b _) _, fun w => ?_⟩
  --> w : ℕ
  --> ⊢ Det (fun x => F x 0 0 (w * 7 / 8 + 1) * 7 / 8 + G x (0 + 0 / 4) 0 (w / 14 + 1) / 14) w (0 + 7 / 8 * V + (0 + 1 / 14 * U))
  obtain ⟨f, l, h⟩ := h.2 (w * 7 / 8 + 1)
  --> f : Draw → ℕ;  l : ∀ (d : Draw), F d 0 0 (w * 7 / 8 + 1) ≤ f (part d 0);  h : Det f (w * 7 / 8 + 1) V
  obtain ⟨g, m, k⟩ := k.2 (w / 14 + 1)
  --> g : Draw → ℕ;  m : ∀ (d : Draw), G d 0 0 (w / 14 + 1) ≤ g (part d 1);  k : Det g (w / 14 + 1) U
  have := (h.scale (u := w) (by positivity) (fun _ => a _) (by grw [Nat.cast_add, ← div_ge]; push_cast; linarith)).add
    (k.scale (by positivity) (fun _ => b _) (by grw [Nat.cast_add, ← div_ge]; push_cast; /-> ⊢ 1 / 14 * ↑w ≤ ↑w / 14 - 1 + 1 -/ linarith))
  --> this : Det (fun d => f (part d 0) * 7 / 8 + g (part d 1) / 14) w (0 + 7 / 8 * V + (0 + 1 / 14 * U))
  exact fun κ p q => (this κ p q).mono (fun d => by simp only [abs_exp]; gcongr; exacts [l d, m d]) le_rfl

theorem good_one {F V} {b : ℕ} {c : ℝ} (h : Good F V) (l : b / 2 ^ 36 ≤ c) :
    Good (fun e p h u => if b = 0 then 0 else down b (F e p h (down b u + 2))) (c * V) := by
  have p := (h.1 1 one_pos 0).pos
  --> p : 0 ≤ V
  have a (x : ℕ) : ((if b = 0 then 0 else down b x : ℕ) : ℝ) ≤ 0 + b / 2 ^ 36 * x := by split <;> simp [down_le, *]
  refine ⟨fun n p w => zero_add (c * V) ▸ (h.1 n p (down b w + 2)).scale (le_trans (by positivity) l) fun _ _ => by grw [a, l],
    fun w κ q m => .le ((h.2 _).scale (by positivity) (fun _ => a _) ?_ κ q m) (by grw [l, zero_add])⟩
  --> w : ℕ;  κ : ℝ;  q : 0 ≤ κ;  m : κ * ↑kap * 2 ^ 43 ≤ ↑w  ⊢ ↑b / 2 ^ 36 * ↑w ≤ ↑(down b w + 2)
  push_cast; /-> ⊢ ↑b / 2 ^ 36 * ↑w ≤ ↑(down b w) + 2 -/ linarith [down_ge b w]

theorem psi_le {w x : ℕ} {κ : ℝ} (k : 0 < kap) (p : 0 ≤ κ) (l : κ * kap * 2 ^ 43 ≤ w) : exp (κ * psi w x) ≤ 1 + κ * x := by
  unfold psi; extract_lets y
  --> y : ℕ  ⊢ rexp (κ * ↑(y - (down ((w / 256 + 1) * y / kap + 1) y + 2))) ≤ 1 + κ * ↑x
  grw [← show y ≤ x from min_le_left .., ← le_log_iff_exp_le (by positivity), ← le_log_one_add_of_nonneg (by positivity),
    mul_left_comm, mul_div_assoc]
  --> ⊢ κ * ↑(y - (down ((w / 256 + 1) * y / kap + 1) y + 2)) ≤ κ * (2 * ↑y / (κ * ↑y + 2))
  gcongr
  --> ⊢ ↑(y - (down ((w / 256 + 1) * y / kap + 1) y + 2)) ≤ 2 * ↑y / (κ * ↑y + 2)
  apply tsub_le (by positivity)
  --> ⊢ ↑y - ↑(down ((w / 256 + 1) * y / kap + 1) y + 2) ≤ 2 * ↑y / (κ * ↑y + 2)
  grw [Nat.cast_add, ← down_ge, Nat.cast_add, ← div_ge, Nat.cast_mul, Nat.cast_add, ← div_ge, ← l]
  --> ⊢ ↑y - (((κ * ↑kap * 2 ^ 43 / ↑256 - 1 + ↑1) * ↑y / ↑kap - 1 + ↑1) / 2 ^ 36 * ↑y - 1 + ↑2) ≤ 2 * ↑y / (κ * ↑y + 2)
  push_cast
  --> ⊢ ↑y - (((κ * ↑kap * 2 ^ 43 / 256 - 1 + 1) * ↑y / ↑kap - 1 + 1) / 2 ^ 36 * ↑y - 1 + 2) ≤ 2 * ↑y / (κ * ↑y + 2)
  simp only [sub_add_cancel]
  --> ⊢ ↑y - (κ * ↑kap * 2 ^ 43 / 256 * ↑y / ↑kap / 2 ^ 36 * ↑y - 1 + 2) ≤ 2 * ↑y / (κ * ↑y + 2)
  field_simp
  --> ⊢ (↑y * 256 - (↑y ^ 2 * κ * 2 ^ 7 - 256 + 2 * 256)) * (↑y * κ + 2) ≤ ↑y * 2 * 256
  have : 0 ≤ κ * y := by positivity
  have : 0 ≤ κ ^ 2 * y ^ 3 := by positivity
  linarith

theorem good_node {K : Draw → ℕ → ℕ} {F : Draw → ℕ → ℕ → ℕ → ℕ} {V a : ℝ} {c : ℕ} (i) (g : ℕ → ℕ) (k : 0 < kap)
    (hK : ∀ w, Det (K · w) w V) (hF : ∀ n > 0, ∀ w, Lin (F · · n w) n V) (hc : c ≤ a) :
    GoodAt i (fun d r n w =>
      let g := max (g w) 16
      let few (p h) := if h ≤ p then 0 else boost g (F d p h (boost g w))
      c + if n ≠ 0 then few (r % n) (n * 16 / g) else if g = 16 then K (part d i) w else
        psi w (few (randint (part d i) 0 576460752303423488) (9223372036854775808 / g))) (a + V) := by
  have p := (hF 1 one_pos 0).pos
  --> p : 0 ≤ V
  have L (n w g) (l : 16 ≤ g) : Lin (fun d r => if n * 16 / g ≤ r % n then 0 else boost g (F d (r % n) (n * 16 / g) w)) n V := by
    have m : n * 16 / g ≤ n := Nat.div_le_of_le_mul (by nlinarith)
    have q := div_le (n * 16) g
    --> q : ↑(n * 16 / g) ≤ ↑(n * 16) / ↑g
    generalize n * 16 / g = h at *
    --> h : ℕ;  m : h ≤ n;  q : ↑h ≤ ↑(n * 16) / ↑g
    --> ⊢ Lin (fun d r => if h ≤ r % n then 0 else boost g (F d (r % n) h w)) n V
    rcases h.eq_zero_or_pos with rfl | z; /-> m : 0 ≤ n;  q : ↑0 ≤ ↑(n * 16) / ↑g  ⊢ Lin (fun d r => if 0 ≤ r % n then 0 else boost g (F d (r % n) 0 w)) n V -/ · exact ⟨0, by simp; /-> ⊢ 0 ≤ ↑n * V -/ positivity⟩
    --> z : h > 0
    obtain ⟨G, b, -, s⟩ := hF h z w
    --> G : ℕ → ℝ;  b : ∀ (d : Draw) (r : ℕ), ↑((fun x1 x2 => F x1 x2 h w) d r) ≤ G r
    --> s : ∑ r ∈ range h, G r ≤ ↑h * V
    refine ⟨fun r => if h ≤ r % n then 0 else g / 16 * G (r % n), fun d r => ?_, by simp, ?_⟩
    --> d : Draw;  r : ℕ  ⊢ ↑(… d r) ≤ (fun r => if h ≤ r % n then 0 else ↑g / 16 * G (r % n)) r
    · dsimp only; split; /-> h✝ : h ≤ r % n  ⊢ ↑0 ≤ 0 -/ · simp
      --> h✝ : ¬h ≤ r % n  ⊢ ↑(boost g (F d (r % n) h w)) ≤ ↑g / 16 * G (r % n)
      grw [← b d, boost, div_le, ite_le_sup, min_le_left]; simp; /-> ⊢ ↑(F d (r % n) h w) * ↑g / 16 ≤ ↑g / 16 * ↑(F d (r % n) h w) -/ linarith
    --> ⊢ ∑ r ∈ range n, (fun r => if h ≤ r % n then 0 else ↑g / 16 * G (r % n)) r ≤ ↑n * V
    · rw [← sum_subset (range_subset_range.2 m) (by simp +contextual [Nat.mod_eq_of_lt]),
        sum_congr rfl (g := fun r => g / 16 * G r) (fun r l => by
          --> r : ℕ;  l : r ∈ range h  ⊢ (if h ≤ r % n then 0 else ↑g / 16 * G (r % n)) = ↑g / 16 * G r
          rw [mem_range] at l; simp [Nat.mod_eq_of_lt (l.trans_le m), l.not_ge]), ← mul_sum]
      --> ⊢ ↑g / 16 * ∑ i ∈ range h, G i ≤ ↑n * V
      grw [s, q]; push_cast; field_simp; /-> ⊢ ↑n * V ≤ ↑n * V -/ rfl
  refine ⟨fun n z w => one_mul V ▸ (L n (boost (max (g w) 16) w) _ (le_max_right (g w) 16)).scale zero_le_one
    (by simp [z.ne', hc]), fun w => ?_⟩
  --> w : ℕ
  --> ⊢ ∃ G, (∀ (d : Draw), (let g := max (g w) 16; let few := …; c + if 0 ≠ 0 then few (0 % 0) (0 * 16 / g) else …) ≤ G (part d i)) ∧ Det G w (a + V)
  by_cases e : max (g w) 16 = 16
  --> e : max (g w) 16 = 16
  · exact ⟨fun d => c + K d w, by simp [e], one_mul V ▸ (hK w).scale zero_le_one (by simp [hc]) (by simp)⟩
  --> e : ¬max (g w) 16 = 16
  have z : 0 < 576460752303423488 := by omega
  rw [show 9223372036854775808 = 576460752303423488 * 16 from rfl]
  --> ⊢ ∃ G, (∀ (d : Draw), (let g := max (g w) 16; let few := …; c + if 0 ≠ 0 then few (0 % 0) (0 * 16 / g) else if g = 16 then K (part d i) w else psi w (few … (576460752303423488 * 16 / g))) ≤ G (part d i)) ∧ Det G w (a + V)
  generalize 576460752303423488 = n at *
  --> n : ℕ;  z : 0 < n
  --> ⊢ ∃ G, (∀ (d : Draw), (let g := max (g w) 16; let few := …; c + if 0 ≠ 0 then few (0 % 0) (0 * 16 / g) else if g = 16 then K (part d i) w else psi w (few (randint (part d i) 0 n) (n * 16 / g))) ≤ G (part d i)) ∧ Det G w (a + V)
  obtain ⟨G, b, -, s⟩ := L n (boost (max (g w) 16) w) _ (le_max_right (g w) 16)
  --> G : ℕ → ℝ
  --> b : ∀ (d : Draw) (r : ℕ), ↑((fun d r => if n * 16 / max (g w) 16 ≤ r % n then 0 else boost (max (g w) 16) (F d (r % n) (n * 16 / max (g w) 16) (boost (max (g w) 16) w))) d r) ≤ G r
  --> s : ∑ r ∈ range n, G r ≤ ↑n * V
  choose x u v using fun r => exists_max_image (Iic ⌊G r⌋₊) (psi w) (by simp)
  --> x : ℕ → ℕ;  u : ∀ (r : ℕ), x r ∈ Iic ⌊G r⌋₊
  --> v : ∀ (r x' : ℕ), x' ∈ Iic ⌊G r⌋₊ → psi w x' ≤ psi w (x r)
  refine ⟨fun d => c + psi w (x (randint d 0 n)), fun d => ?_,
    one_mul V ▸ Det.scale (w := w) (F := fun d => psi w (x (randint d 0 n))) (fun κ q l => ?_) zero_le_one (by simp [hc]) (by simp)⟩
  --> d : Draw  ⊢ … ≤ (fun d => c + psi w (x (randint d 0 n))) (part d i)
  · simpa [e, Nat.mod_eq_of_lt (randint_lt _ _ z)] using v _ _ (mem_Iic.2 (Nat.le_floor (b d (randint (part d i) 0 n))))
  --> κ : ℝ;  q : 0 ≤ κ;  l : κ * ↑kap * 2 ^ 43 ≤ ↑w
  --> ⊢ Ex (fun d => rexp (κ * ↑((fun d => psi w (x (randint d 0 n))) d))) (rexp (κ * V))
  · refine (Ex.rand (F := fun r => exp (κ * psi w (x r))) (fun _ => exp_nonneg _) 0 z).le ?_
    --> ⊢ (∑ k ∈ range n, rexp (κ * ↑(psi w (x k)))) / ↑n ≤ rexp (κ * V)
    have t (r) : exp (κ * psi w (x r)) ≤ 1 + κ * G r := by
      grw [psi_le k q l, mem_Iic.1 (u r), Nat.floor_le ((Nat.cast_nonneg _).trans (b 0 r))]
    grw [sum_le_sum fun r _ => t r, sum_add_distrib, ← mul_sum, s, ← add_one_le_exp]
    --> ⊢ (∑ x ∈ range n, 1 + κ * (↑n * V)) / ↑n ≤ κ * V + 1
    simp; field_simp; /-> ⊢ 1 + κ * V ≤ κ * V + 1 -/ linarith

/-- `Y` is a value for each task, whose average is at most `V`. -/
def Av (Y : ℕ → ℝ) (V : ℝ) : Prop := ∀ k, ∑ j ∈ range (2 ^ k), Y (2 ^ k + j) ≤ 2 ^ k * V

theorem Av.const (a) : Av (fun _ => a) a := by simp [Av]
theorem Av.le {Y V U} (h : Av Y V) (l : V ≤ U) : Av Y U := fun k => by grw [h k, l]
theorem Av.add {Y Z V U} (h : Av Y V) (l : Av Z U) : Av (fun j => Y j + Z j) (V + U) := fun k => by
  --> ⊢ ∑ j ∈ range (2 ^ k), (fun j => Y j + Z j) (2 ^ k + j) ≤ 2 ^ k * (V + U)
  grw [sum_add_distrib, h k, l k, mul_add]
theorem Av.mul {Y V} (h : Av Y V) (c : ℝ) (p : 0 ≤ c := by positivity) : Av (fun j => c * Y j) (c * V) := fun k => by
  --> ⊢ ∑ j ∈ range (2 ^ k), (fun j => c * Y j) (2 ^ k + j) ≤ 2 ^ k * (c * V)
  grw [← mul_sum, h k, mul_left_comm]

theorem Av.task {Y V} (h : Av Y V) (a : Bool) :
    Av (fun j => (if j < 2 then 1 else if j % 2 = a.toNat then 2 else 0 : ℕ) * Y (max (j / 2) 1)) V
  | 0 => by simpa using h 0
  | k + 1 => by
    --> ⊢ ∑ j ∈ range (2 ^ (k + 1)), (fun j => ↑(if j < 2 then 1 else if j % 2 = a.toNat then 2 else 0) * Y (max (j / 2) 1)) (2 ^ (k + 1) + j) ≤ 2 ^ (k + 1) * V
    grw [pow_succ', sum_double, pow_succ', mul_assoc, ← h k, mul_sum]
    --> ⊢ ∑ i ∈ range (2 ^ k), ∑ b, … (2 * 2 ^ k + (2 * i + b.toNat)) ≤ ∑ i ∈ range (2 ^ k), 2 * Y (2 ^ k + i)
    refine sum_le_sum fun j _ => ?_
    --> j : ℕ;  x✝ : j ∈ range (2 ^ k)  ⊢ ∑ b, … (2 * 2 ^ k + (2 * j + b.toNat)) ≤ 2 * Y (2 ^ k + j)
    have := k.two_pow_pos
    --> this : 0 < 2 ^ k
    have e (b : Bool) : max ((2 * 2 ^ k + (2 * j + b.toNat)) / 2) 1 = 2 ^ k + j ∧ ¬2 * 2 ^ k + (2 * j + b.toNat) < 2 := by
      have := b.toNat_lt; /-> this : b.toNat < 2 -/ omega
    simp only [e]; /-> ⊢ ∑ x, ↑(if False then 1 else if (2 * 2 ^ k + (2 * j + x.toNat)) % 2 = a.toNat then 2 else 0) * Y (2 ^ k + j) ≤ 2 * Y (2 ^ k + j) -/ cases a <;> simp

end
end

section -- Lo.Doubt

/-! The doubt about an insertion before a known input is a sum of nonnegative terms. Words are reversed here. -/
noncomputable section
open Finset Real

def hd (a : Bool) (f : Word → ℝ) : Word → ℝ | [] => 0 | b :: y => if a = b then 7 / 8 * f y else 0

def grow (a : Bool) (f : Word → ℝ) (y : Word) : ℝ := hd a f y + 1 / 14 * hd a f y.tail

theorem channel_snoc (x a) (y : Word) : Problem.channel (x ++ [a]) y = grow a (fun z => Problem.channel x z.reverse) y.reverse := by
  induction x generalizing y with
  | nil =>
    --> ⊢ Problem.channel ([] ++ [a]) y = grow a (fun z => Problem.channel [] (List.reverse z)) (List.reverse y)
    obtain ⟨_ | ⟨b, _ | ⟨c, _ | ⟨d, y⟩⟩⟩, rfl⟩ := List.reverse_surjective y
    --> ⊢ Problem.channel ([] ++ [a]) [].reverse = grow a … [].reverse.reverse
    iterate 3 simp [Problem.channel, grow, hd] <;> grind
    --> b c d : Bool;  y : List Bool
    --> ⊢ Problem.channel ([] ++ [a]) (b :: c :: d :: y).reverse = grow a … (b :: c :: d :: y).reverse.reverse
    rw [channel_eq _ _ false, chW_len (by simp)]; /-> ⊢ 0 = grow a (fun z => Problem.channel [] (List.reverse z)) (b :: c :: d :: y).reverse.reverse -/ simp [Problem.channel, grow, hd]
  | cons e x ih =>
    --> e : Bool
    --> ih : ∀ (y : Word), Problem.channel (x ++ [a]) y = grow a (fun z => Problem.channel x (List.reverse z)) (List.reverse y)
    --> ⊢ Problem.channel (e :: x ++ [a]) y = grow a (fun z => Problem.channel (e :: x) (List.reverse z)) (List.reverse y)
    rcases y with _ | ⟨b, _ | ⟨c, y⟩⟩
    --> ⊢ Problem.channel (e :: x ++ [a]) [] = grow a (fun z => Problem.channel (e :: x) (List.reverse z)) [].reverse
    iterate 2 simp [Problem.channel, grow, hd, ih]
    --> b c : Bool;  y : List Bool
    --> ⊢ Problem.channel (e :: x ++ [a]) (b :: c :: y) = grow a … (b :: c :: y).reverse
    obtain ⟨_ | ⟨b, _ | ⟨c, y⟩⟩, rfl⟩ := List.reverse_surjective y <;> simp [Problem.channel, grow, hd, ih] <;> grind

def start (i : Bool) (x y : Word) : ℝ :=
  bif i then (if y = [] then 0 else 1 / 16 * Problem.channel x y.tail) else 7 / 8 * Problem.channel x y

/-- The last letter of the first word is a dummy. -/
def rr (i : Bool) (w y : Word) : ℝ := if w = [] then 0 else start i w.reverse.tail y.reverse

def sA (i : Bool) : Word → Word → ℝ | [], _ => 0 | a :: w, y => hd a (rr i w) y
def sB (i : Bool) (w y : Word) : ℝ := rr i w y - sA i w y

theorem rr_cons (i a y) {w} (h : w ≠ []) : rr i (a :: w) y = grow a (rr i w) y := by
  unfold rr
  --> ⊢ (if a :: w = [] then 0 else start i (a :: w).reverse.tail (List.reverse y)) = grow a (fun y => if w = [] then 0 else start i w.reverse.tail (List.reverse y)) y
  simp only [h, if_false, List.reverse_cons, List.tail_append_of_ne_nil (List.reverse_ne_nil_iff.2 h), start, channel_snoc]
  cases i; · rcases y with _ | ⟨b, _ | ⟨c, y⟩⟩ <;> simp [grow, hd] <;> grind
  rcases y.eq_nil_or_concat with rfl | ⟨_ | ⟨b, _ | ⟨c, y⟩⟩, d, rfl⟩ <;> simp [grow, hd] <;> grind

theorem sB_cons (i w b) {y} (h : y ≠ []) : sB i w (b :: y) = 1 / 14 * sA i w y := by
  rcases w with _ | ⟨a, _ | ⟨c, w⟩⟩
  --> ⊢ sB i [] (b :: y) = 1 / 14 * sA i [] y
  · simp [sB, sA, rr]
  --> a : Bool  ⊢ sB i [a] (b :: y) = 1 / 14 * sA i [a] y
  · have : (y.reverse ++ [b]).tail ≠ [] := by simp [h]
    simp [sB, sA, rr, hd, start, Problem.channel, h, this, -List.tail_append_of_ne_nil]; /-> ⊢ (match y with | [] => 0 | b :: y => 0) = 0 -/ grind
  --> a c : Bool;  w : List Bool  ⊢ sB i (a :: c :: w) (b :: y) = 1 / 14 * sA i (a :: c :: w) y
  · rw [sB, rr_cons _ _ _ (by simp)]; /-> ⊢ grow a (rr i (c :: w)) (b :: y) - sA i (a :: c :: w) (b :: y) = 1 / 14 * sA i (a :: c :: w) y -/ simp [sA, grow]

theorem start_false (x y o) : start false x y = 7 / 8 * chW (df o x) (df o y) := by simp [start, channel_eq _ _ o]

theorem start_true (x y o) : start true x y = ins (chW (df o x)) (df o y) := by
  rcases y with _ | ⟨b, y⟩; /-> ⊢ start true x [] = ins (chW (df o x)) (df o []) -/ · rfl
  --> b : Bool;  y : List Bool  ⊢ start true x (b :: y) = ins (chW (df o x)) (df o (b :: y))
  cases b <;> simp [start, ins, fh_df, channel_eq _ _ o]

theorem ms_rr (i w) : Ms (rr i w) := by
  have j := (dfE false).injective.comp List.reverse_injective
  --> j : Function.Injective (⇑(dfE false) ∘ List.reverse)
  unfold rr; split; /-> h✝ : w = []  ⊢ Ms fun y => 0 -/ · exact .zero
  --> h✝ : ¬w = []  ⊢ Ms fun y => start i (List.reverse w).tail (List.reverse y)
  cases i <;> simp only [start_false _ _ false, start_true _ _ false]
  --> ⊢ Ms fun y => 7 / 8 * chW (df false (List.reverse w).tail) (df false (List.reverse y))
  exacts [((ms_chW _).comp j).mul (7 / 8), (ms_chW _).ins.comp j]

theorem Ms.hd {f} (h : Ms f) (a) : Ms (hd a f) :=
  .of_cons le_rfl fun b => by by_cases e : a = b <;> simp [_root_.hd, e, Ms.zero, h.mul (7 / 8)]

theorem Ms.tsum_hd {f} (h : Ms f) (a) : ∑' y, _root_.hd a f y = 7 / 8 * ∑' y, f y := by
  rw [tsum_word (h.hd a).su]; /-> ⊢ _root_.hd a f [] + ∑ b, ∑' (y : List Bool), _root_.hd a f (b :: y) = 7 / 8 * ∑' (y : Word), f y -/ cases a <;> simp [_root_.hd, tsum_mul_left]

def Del (w y : Word) : ℝ := MI (sA false w y) (sA true w y) (sB false w y) (sB true w y)

def KK (w : Word) : ℝ := CJ (rr false w) (rr true w)

theorem KK_eq (x : Word) (a o) : KK (x.reverse ++ [a]) = doubt (chW (df o x)) := by
  refine .trans ?_ ((List.reverse_involutive.toPerm _).trans (dfE o) |>.tsum_eq _)
  --> ⊢ KK (List.reverse x ++ [a]) = ∑' (c : List Bool), JJ ((fun v => 7 / 8 * chW (df o x) v) ((Equiv.trans (Function.Involutive.toPerm List.reverse ⋯) (dfE o)) c)) (ins (chW (df o x)) ((Equiv.trans (Function.Involutive.toPerm List.reverse ⋯) (dfE o)) c))
  simp [KK, CJ, rr, start_false _ _ o, start_true _ _ o, dfE]

theorem Del_spec (a w) : (∀ y, 0 ≤ Del (a :: w) y) ∧ HasSum (Del (a :: w)) (KK (a :: w) - KK w) := by
  unfold Del
  --> ⊢ (∀ (y : Word), 0 ≤ MI (sA false (a :: w) y) (sA true (a :: w) y) (sB false (a :: w) y) (sB true (a :: w) y)) ∧ HasSum (fun y => MI (sA false (a :: w) y) (sA true (a :: w) y) (sB false (a :: w) y) (sB true (a :: w) y)) (KK (a :: w) - KK w)
  by_cases h : w = []
  --> h : w = []
  · have z (i y) : sA i [a] y = 0 := by cases y <;> simp [sA, hd, rr]
    have k (y) : JJ (rr false [a] y) (rr true [a] y) = 0 := by cases y <;> simp [rr, start, Problem.channel]
    simp only [h, z, KK, CJ, k]; /-> ⊢ (∀ (y : Word), 0 ≤ MI 0 0 (sB false [a] y) (sB true [a] y)) ∧ HasSum (fun y => MI 0 0 (sB false [a] y) (sB true [a] y)) (∑' (y : Word), 0 - ∑' (y : Word), JJ (rr false [] y) (rr true [] y)) -/ simp [MI, rr, hasSum_zero]
  --> h : ¬w = []
  have m (i) := (ms_rr i w).hd a
  --> m : ∀ (i : Bool), Ms (hd a (rr i w))
  have b (i y) : sB i (a :: w) y = 1 / 14 * sA i (a :: w) y.tail := by simp [sB, sA, rr_cons _ _ _ h, grow]
  refine ⟨fun y => by apply MI_pos <;> simp [b, sA, (m _).1], ?_⟩
  --> ⊢ HasSum (fun y => MI (sA false (a :: w) y) (sA true (a :: w) y) (sB false (a :: w) y) (sB true (a :: w) y)) (KK (a :: w) - KK w)
  have j (w) := (ms_rr false w).J (ms_rr true w)
  --> j : ∀ (w : Word), Ms fun y => JJ (rr false w y) (rr true w y)
  have e (y) : JJ (sA false (a :: w) y) (sA true (a :: w) y) = hd a (fun y => JJ (rr false w y) (rr true w y)) y := by
    cases y <;> simp only [sA, hd] <;> grind [J_mul, J_zero]
  have t : Ms fun y => hd a (fun y => JJ (rr false w y) (rr true w y)) y.tail := .of_cons le_rfl fun _ => (j w).hd a
  convert! ((j (a :: w)).su.hasSum.sub ((j w).hd a).su.hasSum).sub (t.su.hasSum.mul_left (1 / 14)) using 1
  --> ⊢ … = fun b => JJ (rr false (a :: w) b) (rr true (a :: w) b) - hd a (fun y => JJ (rr false w y) (rr true w y)) b - 1 / 14 * hd a (fun y => JJ (rr false w y) (rr true w y)) (List.tail b)
  · ext y; rw [MI, ← e, ← e, ← J_mul, ← b, ← b]; /-> y : Word  ⊢ JJ (sA false (a :: w) y + sB false (a :: w) y) (sA true (a :: w) y + sB true (a :: w) y) - JJ (sA false (a :: w) y) (sA true (a :: w) y) - JJ (sB false (a :: w) y) (sB true (a :: w) y) = JJ (rr false (a :: w) y) (rr true (a :: w) y) - JJ (sA false (a :: w) y) (sA true (a :: w) y) - JJ (sB false (a :: w) y) (sB true (a :: w) y) -/ simp [sB]
  --> ⊢ KK (a :: w) - KK w = ∑' (b : Word), JJ (rr false (a :: w) b) (rr true (a :: w) b) - ∑' (b : Word), hd a (fun y => JJ (rr false w y) (rr true w y)) b - 1 / 14 * ∑' (b : Word), hd a (fun y => JJ (rr false w y) (rr true w y)) (List.tail b)
  · rw [tsum_word t.su]
    --> ⊢ KK (a :: w) - KK w = … - 1 / 14 * (hd a … [].tail + ∑ b, ∑' (y : List Bool), hd a (fun y => JJ (rr false w y) (rr true w y)) (b :: y).tail)
    simp only [List.tail_cons, List.tail_nil, (j w).tsum_hd, KK, CJ, hd.eq_1, Fintype.sum_bool]; /-> ⊢ ∑' (y : Word), JJ (rr false (a :: w) y) (rr true (a :: w) y) - ∑' (y : Word), JJ (rr false w y) (rr true w y) = ∑' (y : Word), JJ (rr false (a :: w) y) (rr true (a :: w) y) - 7 / 8 * ∑' (y : Word), JJ (rr false w y) (rr true w y) - 1 / 14 * (0 + (7 / 8 * ∑' (y : Word), JJ (rr false w y) (rr true w y) + 7 / 8 * ∑' (y : Word), JJ (rr false w y) (rr true w y))) -/ ring

def own : Word → Word → ℝ | [], _ => 0 | a :: w, y => Del (a :: w) y + own w y

theorem own_pos (w y) : 0 ≤ own w y := by induction w <;> simp [own, add_nonneg, Del_spec, *]
theorem own_eq (w y) : own w y = Del w y + own w.tail y := by cases w; /-> ⊢ own [] y = Del [] y + own [].tail y -/ exacts [by simp [own, Del, sA, MI], rfl]
theorem own_app (x w y) : own w y ≤ own (x ++ w) y := by
  induction x with
  --> ⊢ own w y ≤ own ([] ++ w) y
  | nil => rfl
  --> a : Bool;  x : List Bool;  ih : own w y ≤ own (x ++ w) y  ⊢ own w y ≤ own (a :: x ++ w) y
  | cons a x ih => exact le_add_of_nonneg_of_le ((Del_spec ..).1 _) ih

theorem own_sum (w) : HasSum (own w) (KK w) := by
  induction w with
  --> ⊢ HasSum (own []) (KK [])
  | nil => simp [KK, CJ, rr]; /-> ⊢ HasSum (own []) 0 -/ exact hasSum_zero
  --> a : Bool;  w : List Bool;  ih : HasSum (own w) (KK w)  ⊢ HasSum (own (a :: w)) (KK (a :: w))
  | cons a w ih => simpa using! (Del_spec a w).2.add ih

theorem own_tree (x : Word) (a o f) : tree (own (x.reverse ++ [a])) f [false] ≤ doubt (chW (df o x)) := by
  have p (w v) : 0 ≤ tree (own w) f v := by simp [tree_eq, sum_nonneg, own_pos]
  have := sum_le_hasSum ((range (f + 1)).biUnion words) (fun _ _ => own_pos ..) (own_sum (x.reverse ++ [a]))
  --> this : ∑ i ∈ (range (f + 1)).biUnion words, own (List.reverse x ++ [a]) i ≤ KK (List.reverse x ++ [a])
  rw [sum_biUnion fun a _ b _ h => by simp +contextual [disjoint_left, h], KK_eq x a o] at this
  --> this : ∑ x_1 ∈ range (f + 1), ∑ i ∈ words x_1, own (List.reverse x ++ [a]) i ≤ doubt (chW (df o x))
  have e := tree_eq (own (x.reverse ++ [a])) (f + 1) []
  --> e : tree (own (List.reverse x ++ [a])) (f + 1) [] = ∑ m ∈ range (f + 1), ∑ u ∈ words m, own (List.reverse x ++ [a]) (u ++ [])
  simp only [List.append_nil, tree, Fintype.sum_bool] at e
  --> e : own (List.reverse x ++ [a]) [] + (tree (own (List.reverse x ++ [a])) f [true] + tree (own (List.reverse x ++ [a])) f [false]) = ∑ x_1 ∈ range (f + 1), ∑ x_2 ∈ words x_1, own (List.reverse x ++ [a]) x_2
  linarith [p (x.reverse ++ [a]) [true], own_pos (x.reverse ++ [a]) []]

theorem Ent_chW (d x) : Ent (chW (d :: x)) = Ent (chW x) + HZ - doubt (chW x) := by
  rw [← (ms_chW x).Ent_may (by simp), (ms_chW _).Ent_cons rfl]; /-> ⊢ (∑ b, Ent fun y => chW (d :: x) (b :: y)) = Ent (may (chW x)) -/ cases d <;> simp [chW, Ent]

end
end

section -- Lo.Main


/-! The walk over inputs and outputs, with counts of alignments. -/
noncomputable section
open Finset Real Numerics Chance

def Lanes (A : ℕ) (ω : ℝ) (x : Bool → ℝ) : Prop :=
  ∃ n m : ℕ, A = n * 4294967296 + m * 4294967297 ∧ x false = ω * n ∧ x true = ω * m

theorem Lanes.zero {ω x} (h : ∀ i, x i = 0) : Lanes 0 ω x := ⟨0, 0, by simp [h]⟩

theorem Lanes.add {A B ω x y} : Lanes A ω x → Lanes B ω y → Lanes (A + B) ω fun i => x i + y i
  | ⟨a, b, h⟩, ⟨c, d, k⟩ => ⟨a + c, b + d, by omega, by simp [h, k, mul_add]⟩

theorem Lanes.mul {A ω ω' x y} (c : ℝ) : Lanes A ω x → ω' = c * ω → (∀ i, y i = c * x i) → Lanes A ω' y
  | ⟨a, b, h⟩, k, l => ⟨a, b, h.1, by simp [h, k, l, mul_assoc]⟩

structure Counts (A B : ℕ → ℕ) (v : ℕ) (ω : ℝ) (w y : Word) : Prop where
  le : v ≤ 14
  pos : 0 < ω
  ne : y ≠ []
  a : ∀ j < v, Lanes (A j) (ω * (4 / 49) ^ j) (sA · (w.drop j) y)
  b : ∀ j < v, Lanes (B j) (ω * (4 / 49) ^ j) (sB · (w.drop j) y)

def Bits (z : ℕ) (a : Bool) (w : Word) : Prop :=
  z < 16384 ∧ z % 2 = 0 ∧ ∀ j < 13, ∀ c ∈ w[j]?, z / 2 ^ (j + 1) % 2 = (a ^^ c).toNat

theorem Bits.push {z a w} : Bits z a w → Bits (2 * z % 16384) a (a :: w)
  | ⟨_, _, h⟩ => ⟨by omega, by omega, fun j l c m => by
    --> ⊢ 2 * z % 16384 / 2 ^ (j + 1) % 2 = (a ^^ c).toNat
    obtain _ | j := j
    --> l : 0 < 13;  m : c ∈ (a :: w)[0]?  ⊢ 2 * z % 16384 / 2 ^ (0 + 1) % 2 = (a ^^ c).toNat
    · cases m; simp; /-> ⊢ 2 * z % 16384 / 2 % 2 = 0 -/ omega
    --> l : j + 1 < 13;  m : c ∈ (a :: w)[j + 1]?  ⊢ 2 * z % 16384 / 2 ^ (j + 1 + 1) % 2 = (a ^^ c).toNat
    rw [← h j (by omega) c m]
    --> ⊢ 2 * z % 16384 / 2 ^ (j + 1 + 1) % 2 = z / 2 ^ (j + 1) % 2
    have : j < 12 := by omega
    interval_cases j <;> omega⟩

theorem Bits.flip {z a w} (d : Bool) : Bits z a w → Bits (if d.toNat = 0 then z else 16382 - z) (a ^^ d) w := by
  cases d; /-> ⊢ Bits z a w → Bits (if false.toNat = 0 then z else 16382 - z) (a ^^ false) w -/ · simp
  --> ⊢ Bits z a w → Bits (if true.toNat = 0 then z else 16382 - z) (a ^^ true) w
  rintro ⟨_, _, h⟩
  --> left✝¹ : z < 16384;  left✝ : z % 2 = 0
  --> h : ∀ j < 13, ∀ c ∈ w[j]?, z / 2 ^ (j + 1) % 2 = (a ^^ c).toNat
  rw [if_neg (by simp)]
  --> ⊢ Bits (16382 - z) (a ^^ true) w
  refine ⟨by omega, by omega, fun j l c m => ?_⟩
  --> j : ℕ;  l : j < 13;  c : Bool;  m : c ∈ w[j]?
  --> ⊢ (16382 - z) / 2 ^ (j + 1) % 2 = (a ^^ true ^^ c).toNat
  rw [show ((a ^^ true) ^^ c).toNat = 1 - (a ^^ c).toNat by cases a <;> cases c <;> rfl, ← h j l c m]
  --> ⊢ (16382 - z) / 2 ^ (j + 1) % 2 = 1 - z / 2 ^ (j + 1) % 2
  interval_cases j <;> omega

theorem Counts.slot {A B v ω w y z a j} (h : Counts A B v ω w y) (k : Bits z a w) (l : j + 1 < v) (b) :
    Lanes (if a = b then A (j + 1) + B (j + 1) - (A (j + 1) + B (j + 1)) * (z / 2 ^ (j + 1) % 2)
      else (A (j + 1) + B (j + 1)) * (z / 2 ^ (j + 1) % 2)) (ω / 14 * (4 / 49) ^ j) (sA · (w.drop j) (b :: y)) := by
  have t := (h.a _ l).add (h.b _ l)
  --> t : Lanes (A (j + 1) + B (j + 1)) (ω * (4 / 49) ^ (j + 1)) fun i => sA i (List.drop (j + 1) w) y + sB i (List.drop (j + 1) w) y
  simp only [sB, add_sub_cancel] at t
  --> t : Lanes (A (j + 1) + B (j + 1)) (ω * (4 / 49) ^ (j + 1)) fun i => rr i (List.drop (j + 1) w) y
  generalize A (j + 1) + B (j + 1) = T at *
  --> T : ℕ;  t : Lanes T (ω * (4 / 49) ^ (j + 1)) fun i => rr i (List.drop (j + 1) w) y
  --> ⊢ Lanes (if a = b then T - T * (z / 2 ^ (j + 1) % 2) else T * (z / 2 ^ (j + 1) % 2)) (ω / 14 * (4 / 49) ^ j) …
  rcases lt_or_ge j w.length with m | m
  --> m : j < List.length w
  · rw [k.2.2 j (by have := h.le; omega) w[j] (by simp), List.drop_eq_getElem_cons m]
    --> ⊢ Lanes (if a = b then T - T * (a ^^ w[j]).toNat else T * (a ^^ w[j]).toNat) (ω / 14 * (4 / 49) ^ j) fun x => sA x (w[j] :: List.drop (j + 1) w) (b :: y)
    cases a <;> cases b <;> cases w[j] <;> simp [sA, hd] <;>
      first | with_reducible exact .zero fun _ => rfl | exact t.mul (7 / 8) (by ring) fun _ => rfl
  --> m : List.length w ≤ j
  · obtain ⟨n, m', t⟩ := t
    --> n m' : ℕ
    --> t : T = n * 4294967296 + m' * 4294967297 ∧ (fun i => rr i (List.drop (j + 1) w) y) false = ω * (4 / 49) ^ (j + 1) * ↑n ∧ (fun i => rr i (List.drop (j + 1) w) y) true = ω * (4 / 49) ^ (j + 1) * ↑m'
    simp [List.drop_of_length_le (m.step), rr, h.pos.ne'] at t
    --> t : T = n * 4294967296 + m' * 4294967297 ∧ n = 0 ∧ m' = 0
    simp [t, List.drop_of_length_le m, sA, Lanes.zero]

def Lead (a : Bool) (w y : Word) : Prop := ∀ i u, sA i (u ++ a :: w) y = 0 ∧ rr i (u ++ a :: w) y = 0

theorem Lead.hit {a w y} (h : Lead a w y) (c) : Lead c (a :: w) (a :: y) := fun i u => by
  --> ⊢ sA i (u ++ c :: a :: w) (a :: y) = 0 ∧ rr i (u ++ c :: a :: w) (a :: y) = 0
  obtain ⟨d, t, e⟩ := List.exists_cons_of_ne_nil (l := u ++ [c]) (by simp)
  --> d : Bool;  t : List Bool;  e : u ++ [c] = d :: t
  rw [List.append_cons, e, List.cons_append, rr_cons _ _ _ (by simp)]
  --> ⊢ sA i (d :: (t ++ a :: w)) (a :: y) = 0 ∧ grow d (rr i (t ++ a :: w)) (a :: y) = 0
  simpa [sA, grow, hd.eq_2, (h i t).2] using (h i (d :: t)).1

theorem Lead.miss {a w y} (h : Lead a w y) (n : y ≠ []) : Lead a w ((!a) :: y) := fun i u => by
  --> ⊢ sA i (u ++ a :: w) ((!a) :: y) = 0 ∧ rr i (u ++ a :: w) ((!a) :: y) = 0
  have := sB_cons i (u ++ a :: w) (!a) n
  --> this : sB i (u ++ a :: w) ((!a) :: y) = 1 / 14 * sA i (u ++ a :: w) y
  rw [(h i u).1, mul_zero, sB, sub_eq_zero] at this
  --> this : rr i (u ++ a :: w) ((!a) :: y) = sA i (u ++ a :: w) ((!a) :: y)
  rw [this]; /-> ⊢ sA i (u ++ a :: w) ((!a) :: y) = 0 ∧ sA i (u ++ a :: w) ((!a) :: y) = 0 -/ cases u <;> simp [sA, hd, (h i _).2]

def hitA (A B : ℕ → ℕ) (z j : ℕ) : ℕ := if j = 0 then A 0 + B 0 else A j + B j - (A j + B j) * (z / 2 ^ j % 2)
def hitB (A : ℕ → ℕ) (j : ℕ) : ℕ := if j = 0 then 0 else A (j - 1)
def missA (A B : ℕ → ℕ) (z j : ℕ) : ℕ := if j = 13 then 0 else (A (j + 1) + B (j + 1)) * (z / 2 ^ (j + 1) % 2)

theorem Counts.hit {A B v ω w y z a} (h : Counts A B v ω w y) (k : Bits z a w) (o : Lead a w y) :
    Counts (hitA A B z) (hitB A) v (7 / 8 * ω) (a :: w) (a :: y) := by
  refine ⟨h.le, by simp [h.pos], by simp, ?_, ?_⟩ <;> rintro (_ | j) l
  --> l : 0 < v
  --> ⊢ Lanes (hitA A B z 0) (7 / 8 * ω * (4 / 49) ^ 0) fun x => sA x (List.drop 0 (a :: w)) (a :: y)
  · exact ((h.a _ l).add (h.b _ l)).mul (7 / 8) (by ring) (by simp [sB, sA.eq_2, hd])
  --> j : ℕ;  l : j + 1 < v
  --> ⊢ Lanes (hitA A B z (j + 1)) (7 / 8 * ω * (4 / 49) ^ (j + 1)) fun x => sA x (List.drop (j + 1) (a :: w)) (a :: y)
  · have := h.slot k l a
    --> this : Lanes (if a = a then A (j + 1) + B (j + 1) - (A (j + 1) + B (j + 1)) * (z / 2 ^ (j + 1) % 2) else (A (j + 1) + B (j + 1)) * (z / 2 ^ (j + 1) % 2)) (ω / 14 * (4 / 49) ^ j) fun x => sA x (List.drop j w) (a :: y)
    rw [if_pos rfl] at this
    --> this : Lanes (A (j + 1) + B (j + 1) - …) (ω / 14 * (4 / 49) ^ j) …
    exact this.mul 1 (by ring) (by simp)
  --> l : 0 < v
  --> ⊢ Lanes (hitB A 0) (7 / 8 * ω * (4 / 49) ^ 0) fun x => sB x (List.drop 0 (a :: w)) (a :: y)
  · exact .zero fun i => by simpa [sB_cons _ _ _ h.ne] using (o i []).1
  --> j : ℕ;  l : j + 1 < v
  --> ⊢ Lanes (hitB A (j + 1)) (7 / 8 * ω * (4 / 49) ^ (j + 1)) fun x => sB x (List.drop (j + 1) (a :: w)) (a :: y)
  · exact (h.a j (by omega)).mul (1 / 14) (by ring) (by simp [sB_cons _ _ _ h.ne])

theorem Counts.miss {A B v ω w y z a} (h : Counts A B v ω w y) (k : Bits z a w) :
    Counts (missA A B z) A (v - 1) (ω / 14) w ((!a) :: y) := by
  have := h.le
  --> this : v ≤ 14
  refine ⟨by omega, by simp [h.pos], by simp, fun j l => ?_, fun j l => ?_⟩
  --> j : ℕ;  l : j < v - 1
  --> ⊢ Lanes (missA A B z j) (ω / 14 * (4 / 49) ^ j) fun x => sA x (List.drop j w) ((!a) :: y)
  · simpa [missA, show j ≠ 13 by omega] using h.slot (j := j) k (by omega) (!a)
  --> j : ℕ;  l : j < v - 1
  --> ⊢ Lanes (A j) (ω / 14 * (4 / 49) ^ j) fun x => sB x (List.drop j w) ((!a) :: y)
  · exact (h.a j (by omega)).mul (1 / 14) (by ring) (by simp [sB_cons _ _ _ h.ne])

def ownF (A B : ℕ → ℕ) (v j : ℕ) : ℕ → ℕ
  | 0 => 0
  | n + 1 => (if v ≤ j ∨ min (A j) (B j) = 0 then 0 else term (A j) (B j)) + ownF A B v (j + 1) n * 4 / 49

def goF (f i s j x k v : ℕ) (A B : ℕ → ℕ) (d : Draw) (r n w : ℕ) : ℕ := spread% 14 (spread% 14 (go f d i r n w s j x k v) A) B

def twoF (f t l z v : ℕ) (A B : ℕ → ℕ) (e : Draw) (p h u : ℕ) : ℕ := if f = 0 then 0 else
  goF (f - 1) 0 t l (2 * z % 16384) 0 v (hitA A B z) (hitB A) e p h (u * 7 / 8 + 1) * 7 / 8 +
  goF (f - 1) 1 t l z 1 (v - 1) (missA A B z) A e (p + h / 4) h (u / 14 + 1) / 14

def oneF (f s j x v : ℕ) (A B : ℕ → ℕ) (a : ℕ) (e : Draw) (p h u : ℕ) : ℕ :=
  let b := fw (2 * s + a) / 1048576 * if j < 2 then 1 else if j % 2 = a then 2 else 0
  if b = 0 then 0 else
    down b (twoF f (fw (2 * s + a) % 1048576) (max (j / 2) 1) (if a = 0 then x else 16382 - x) v A B e p h (down b u + 2))

theorem good_go {f s j x k v A B} {V a : ℝ} (i) (p : 0 < kap) (c : ownF A B v 0 14 ≤ a)
    (h : if k = 0 then ∃ P Q, V = P + Q ∧ Good (oneF f s j x v A B 0) P ∧ Good (oneF f s j x v A B 1) Q
      else Good (twoF f s j x v A B) V) : GoodAt i (goF f i s j x k v A B) (a + V) := by
  generalize ho : oneF f s j x v A B = o, ht : twoF f s j x v A B = t at h
  --> o : ℕ → Draw → ℕ → ℕ → ℕ → ℕ;  t : Draw → ℕ → ℕ → ℕ → ℕ;  ho : oneF f s j x v A B = o
  --> ht : twoF f s j x v A B = t
  --> h : if k = 0 then ∃ P Q, V = P + Q ∧ Good (o 0) P ∧ Good (o 1) Q else Good t V
  refine Eq.subst (motive := (GoodAt i · _)) ?_ <| good_node i (fun w => spread% 14 (thin w (A 0) (A 1)) (fun j => A j + B j)) p
    (K := fun e w => if k = 0 then o 0 (part e 0) 0 0 w + o 1 (part e 1) 0 0 w else t e 0 0 w)
    (F := fun d p h w => if k = 0 then o 0 d p h w + o 1 d (p + h / 2) h w else t d p h w) ?_ ?_ c
  · funext d r n w
    --> d : Draw;  r n w : ℕ  ⊢ (long)
    rw [goF, go.eq_1 f, ← ho, ← ht]
    simp only [oneF, twoF, goF, ownF, hitA, hitB, missA, Nat.reduceAdd, Nat.reduceSub, Nat.reducePow, Nat.reduceEqDiff,
      if_true, if_false, Nat.zero_mul, Nat.zero_div, Nat.add_zero]
  --> ⊢ ∀ (w : ℕ), Det (fun x => if k = 0 then o 0 (part x 0) 0 0 w + o 1 (part x 1) 0 0 w else t x 0 0 w) w V
  all_goals split at h <;> rename_i e <;> simp only [e, if_true, if_false]
  --> e : k = 0;  h : ∃ P Q, V = P + Q ∧ Good (o 0) P ∧ Good (o 1) Q
  --> ⊢ ∀ (w : ℕ), Det (fun x => o 0 (part x 0) 0 0 w + o 1 (part x 1) 0 0 w) w V
  · obtain ⟨P, Q, rfl, a, b⟩ := h; /-> c : ↑(ownF A B v 0 14) ≤ a✝;  P Q : ℝ;  a : Good (o 0) P;  b : Good (o 1) Q  ⊢ ∀ (w : ℕ), Det (fun x => o 0 (part x 0) 0 0 w + o 1 (part x 1) 0 0 w) w (P + Q) -/ exact fun w => (a.2 w).add (b.2 w)
  --> e : ¬k = 0;  h : Good t V  ⊢ ∀ (w : ℕ), Det (fun x => t x 0 0 w) w V
  · exact h.2
  --> e : k = 0;  h : ∃ P Q, V = P + Q ∧ Good (o 0) P ∧ Good (o 1) Q
  --> ⊢ ∀ n > 0, ∀ (w : ℕ), Lin (fun x1 x2 => o 0 x1 x2 n w + o 1 x1 (x2 + n / 2) n w) n V
  · obtain ⟨P, Q, rfl, a, b⟩ := h; /-> c : ↑(ownF A B v 0 14) ≤ a✝;  P Q : ℝ;  a : Good (o 0) P;  b : Good (o 1) Q  ⊢ ∀ n > 0, ∀ (w : ℕ), Lin (fun x1 x2 => o 0 x1 x2 n w + o 1 x1 (x2 + n / 2) n w) n (P + Q) -/ exact fun n p w => (a.1 n p w).add (b.1 n p w) _
  --> e : ¬k = 0;  h : Good t V  ⊢ ∀ n > 0, ∀ (w : ℕ), Lin (fun x1 x2 => t x1 x2 n w) n V
  · exact h.1

variable (H : Facts)
include H

theorem term_le {A B ω x y} (p : 0 < ω) : Lanes A ω x → Lanes B ω y → term A B ≤ 2 ^ 40 / ω * MI (x false) (x true) (y false) (y true) := by
  rintro ⟨a, c, hA, h⟩ ⟨b, d, hB, k⟩
  --> a c : ℕ;  hA : A = a * 4294967296 + c * 4294967297;  h : x false = ω * ↑a ∧ x true = ω * ↑c;  b d : ℕ
  --> hB : B = b * 4294967296 + d * 4294967297;  k : y false = ω * ↑b ∧ y true = ω * ↑d
  have q : 0 ≤ 2 ^ 40 * MI a c b d := by simp [MI_pos]
  simp only [h, k, MI_mul, ← mul_assoc, div_mul_cancel₀ _ p.ne', term]
  split; swap; /-> h✝ : ¬(A / 4294967296 + B / 4294967296 < 262144 ∧ A / 4294967296 * (B % 4294967296) ≠ B / 4294967296 * (A % 4294967296))  ⊢ ↑0 ≤ 2 ^ 40 * MI ↑a ↑c ↑b ↑d -/ · simpa using q
  --> h✝ : A / 4294967296 + B / 4294967296 < 262144 ∧ A / 4294967296 * (B % 4294967296) ≠ B / 4294967296 * (A % 4294967296)
  --> ⊢ ↑(nl (A / 4294967296 - A % 4294967296) + nl (A % 4294967296) + nl (B / 4294967296 - B % 4294967296) + nl (B % 4294967296) + nl (A / 4294967296 + B / 4294967296) - (nl (A / 4294967296) + nl (B / 4294967296) + nl (A / 4294967296 - A % 4294967296 + (B / 4294967296 - B % 4294967296)) + nl (A % 4294967296 + B % 4294967296) + 8)) ≤ 2 ^ 40 * MI ↑a ↑c ↑b ↑d
  have l : a + c + b + d < 262144 := by
    have : a + c ≤ A / 4294967296 ∧ b + d ≤ B / 4294967296 := by constructor <;> rw [Nat.le_div_iff_mul_le] <;> omega
    generalize A / 4294967296 = A, B / 4294967296 = B at *; /-> hA : A✝ = a * 4294967296 + c * 4294967297;  hB : B✝ = b * 4294967296 + d * 4294967297;  h✝ : A + B < 262144 ∧ A * (B✝ % 4294967296) ≠ B * (A✝ % 4294967296);  this : a + c ≤ A ∧ b + d ≤ B -/ omega
  obtain e : A / 4294967296 = a + c ∧ A % 4294967296 = c ∧ B / 4294967296 = b + d ∧ B % 4294967296 = d := by omega
  have t (n : ℕ) (l : n < 262144) : nl n ≤ -2 ^ 40 * negMulLog n ∧ -2 ^ 40 * negMulLog n - 2 ≤ nl n := by
    have := H.2.2.2.2.2.2.2.2.1 n l
    --> this : ↑(nl n) ≤ 1099511627776 * (↑n * log ↑(max n 1)) ∧ 1099511627776 * (↑n * log ↑(max n 1)) ≤ ↑(nl n + 2)
    rw [show log (max n 1 : ℕ) = log n by cases n <;> simp] at this
    --> this : ↑(nl n) ≤ 1099511627776 * (↑n * log ↑n) ∧ 1099511627776 * (↑n * log ↑n) ≤ ↑(nl n + 2)
    push_cast at this
    --> this : ↑(nl n) ≤ 1099511627776 * (↑n * log ↑n) ∧ 1099511627776 * (↑n * log ↑n) ≤ ↑(nl n) + 2
    unfold negMulLog; /-> ⊢ ↑(nl n) ≤ -2 ^ 40 * (-↑n * log ↑n) ∧ -2 ^ 40 * (-↑n * log ↑n) - 2 ≤ ↑(nl n) -/ constructor <;> linarith
  simp only [e, Nat.add_sub_cancel]
  --> ⊢ ↑(nl a + nl c + nl b + nl d + nl (a + c + (b + d)) - (nl (a + c) + nl (b + d) + nl (a + b) + nl (c + d) + 8)) ≤ 2 ^ 40 * MI ↑a ↑c ↑b ↑d
  apply tsub_le q
  --> ⊢ ↑(nl a + nl c + nl b + nl d + nl (a + c + (b + d))) - ↑… ≤ 2 ^ 40 * MI ↑a ↑c ↑b ↑d
  clear * - t l
  have := t a (by omega); have := t b (by omega); have := t c (by omega); have := t d (by omega)
  --> this✝² : ↑(nl a) ≤ -2 ^ 40 * (↑a).negMulLog ∧ -2 ^ 40 * (↑a).negMulLog - 2 ≤ ↑(nl a)
  --> this✝¹ : ↑(nl b) ≤ -2 ^ 40 * (↑b).negMulLog ∧ -2 ^ 40 * (↑b).negMulLog - 2 ≤ ↑(nl b)
  --> this✝ : ↑(nl c) ≤ -2 ^ 40 * (↑c).negMulLog ∧ -2 ^ 40 * (↑c).negMulLog - 2 ≤ ↑(nl c)
  --> this : ↑(nl d) ≤ -2 ^ 40 * (↑d).negMulLog ∧ -2 ^ 40 * (↑d).negMulLog - 2 ≤ ↑(nl d)
  have := t (a + b) (by omega); have := t (c + d) (by omega); have := t (a + c) (by omega); have := t (b + d) (by omega)
  --> this✝² : ↑(nl (a + b)) ≤ -2 ^ 40 * (↑(a + b)).negMulLog ∧ -2 ^ 40 * (↑(a + b)).negMulLog - 2 ≤ ↑(nl (a + b))
  --> this✝¹ : ↑(nl (c + d)) ≤ -2 ^ 40 * (↑(c + d)).negMulLog ∧ -2 ^ 40 * (↑(c + d)).negMulLog - 2 ≤ ↑(nl (c + d))
  --> this✝ : ↑(nl (a + c)) ≤ -2 ^ 40 * (↑(a + c)).negMulLog ∧ -2 ^ 40 * (↑(a + c)).negMulLog - 2 ≤ ↑(nl (a + c))
  --> this : ↑(nl (b + d)) ≤ -2 ^ 40 * (↑(b + d)).negMulLog ∧ -2 ^ 40 * (↑(b + d)).negMulLog - 2 ≤ ↑(nl (b + d))
  have := t (a + c + (b + d)) (by omega)
  --> this : ↑(nl (a + c + (b + d))) ≤ -2 ^ 40 * (↑(a + c + (b + d))).negMulLog ∧ -2 ^ 40 * (↑(a + c + (b + d))).negMulLog - 2 ≤ ↑(nl (a + c + (b + d)))
  push_cast [MI, JJ, add_add_add_comm (a : ℝ) b c d] at *
  --> this✝³ : ↑(nl (a + b)) ≤ -2 ^ 40 * (↑a + ↑b).negMulLog ∧ -2 ^ 40 * (↑a + ↑b).negMulLog - 2 ≤ ↑(nl (a + b))
  --> this✝² : ↑(nl (c + d)) ≤ -2 ^ 40 * (↑c + ↑d).negMulLog ∧ -2 ^ 40 * (↑c + ↑d).negMulLog - 2 ≤ ↑(nl (c + d))
  --> this✝¹ : ↑(nl (a + c)) ≤ -2 ^ 40 * (↑a + ↑c).negMulLog ∧ -2 ^ 40 * (↑a + ↑c).negMulLog - 2 ≤ ↑(nl (a + c))
  --> this✝ : ↑(nl (b + d)) ≤ -2 ^ 40 * (↑b + ↑d).negMulLog ∧ -2 ^ 40 * (↑b + ↑d).negMulLog - 2 ≤ ↑(nl (b + d))
  --> this : ↑(nl (a + c + (b + d))) ≤ -2 ^ 40 * (↑a + ↑c + (↑b + ↑d)).negMulLog ∧ -2 ^ 40 * (↑a + ↑c + (↑b + ↑d)).negMulLog - 2 ≤ ↑(nl (a + c + (b + d)))
  --> ⊢ ↑(nl a) + ↑(nl c) + ↑(nl b) + ↑(nl d) + ↑(nl (a + c + (b + d))) - (↑(nl (a + c)) + ↑(nl (b + d)) + ↑(nl (a + b)) + ↑(nl (c + d)) + 8) ≤ 2 ^ 40 * ((↑a + ↑b).negMulLog + (↑c + ↑d).negMulLog - (↑a + ↑c + (↑b + ↑d)).negMulLog - ((↑a).negMulLog + (↑c).negMulLog - (↑a + ↑c).negMulLog) - ((↑b).negMulLog + (↑d).negMulLog - (↑b + ↑d).negMulLog))
  linarith

theorem ownF_le {A B v ω w y} (h : Counts A B v ω w y) (j n) : ownF A B v j n ≤ 2 ^ 40 / (ω * (4 / 49) ^ j) * own (w.drop j) y := by
  have p := h.pos
  --> p : 0 < ω
  induction n generalizing j with
  --> ⊢ ↑(ownF A B v j 0) ≤ 2 ^ 40 / (ω * (4 / 49) ^ j) * own (List.drop j w) y
  | zero => grw [← own_pos]; /-> ⊢ ↑(ownF A B v j 0) ≤ 2 ^ 40 / (ω * (4 / 49) ^ j) * 0 -/ simp [ownF]
  | succ n ih =>
    --> ih : ∀ (j : ℕ), ↑(ownF A B v j n) ≤ 2 ^ 40 / (ω * (4 / 49) ^ j) * own (List.drop j w) y
    --> ⊢ ↑(ownF A B v j (n + 1)) ≤ 2 ^ 40 / (ω * (4 / 49) ^ j) * own (List.drop j w) y
    grw [ownF, own_eq, Nat.cast_add, div_le, Nat.cast_mul, ih, mul_add, List.tail_drop]
    --> ⊢ ↑(if v ≤ j ∨ min (A j) (B j) = 0 then 0 else term (A j) (B j)) + 2 ^ 40 / (ω * (4 / 49) ^ (j + 1)) * own (List.drop (j + 1) w) y * ↑4 / ↑49 ≤ 2 ^ 40 / (ω * (4 / 49) ^ j) * Del (List.drop j w) y + 2 ^ 40 / (ω * (4 / 49) ^ j) * own (List.drop (j + 1) w) y
    refine add_le_add ?_ (by push_cast [pow_succ _ j]; field_simp; /-> ⊢ own (List.drop (j + 1) w) y ≤ own (List.drop (j + 1) w) y -/ rfl)
    --> ⊢ ↑(if v ≤ j ∨ min (A j) (B j) = 0 then 0 else term (A j) (B j)) ≤ 2 ^ 40 / (ω * (4 / 49) ^ j) * Del (List.drop j w) y
    split
    --> h✝ : v ≤ j ∨ min (A j) (B j) = 0  ⊢ ↑0 ≤ 2 ^ 40 / (ω * (4 / 49) ^ j) * Del (List.drop j w) y
    · have this (w) : 0 ≤ Del w y := by cases w; /-> h : Counts A B v ω w y;  ih : ∀ (j : ℕ), ↑(ownF A B v j n) ≤ 2 ^ 40 / (ω * (4 / 49) ^ j) * own (List.drop j w) y  ⊢ 0 ≤ Del [] y -/ exacts [by simp [Del, MI, sA], (Del_spec ..).1 _]
      grw [← this]; /-> ⊢ ↑0 ≤ 2 ^ 40 / (ω * (4 / 49) ^ j) * 0 -/ simp
    --> h✝ : ¬(v ≤ j ∨ min (A j) (B j) = 0)
    --> ⊢ ↑(term (A j) (B j)) ≤ 2 ^ 40 / (ω * (4 / 49) ^ j) * Del (List.drop j w) y
    · have := term_le H (by positivity) (h.a j (by omega)) (h.b j (by omega))
      --> this : ↑(term (A j) (B j)) ≤ 2 ^ 40 / (ω * (4 / 49) ^ j) * MI (sA false (List.drop j w) y) (sA true (List.drop j w) y) (sB false (List.drop j w) y) (sB true (List.drop j w) y)
      rwa [Del]

theorem go_spec (f i) {s x k v A B ω w y a m} (hs : s ≤ 2 * M) (C : Counts A B v ω w y) (X : Bits x a w)
    (L : ∀ c, k = 0 ∨ c = a → Lead c w y) (hm : f < m) : ∃ Y, Av Y (2 ^ 40 / ω *
      ∑ u ∈ words m, PP s u * tree (own ((ab a u).reverse ++ if k = 0 then w else a :: w)) (f + 1) y) ∧
      ∀ j, GoodAt i (goF f i s j x k v A B) (Y j) := by
  induction f using Nat.strong_induction_on generalizing i s x k v A B ω w y a m with | _ f ih => ?_
  --> ih : ∀ m < f, ∀ (i : ℕ) {s x k v : ℕ} {A B : ℕ → ℕ} {ω : ℝ} {w y : Word} {a : Bool} {m_1 : ℕ}, s ≤ 2 * M → Counts A B v ω w y → Bits x a w → (∀ (c : Bool), k = 0 ∨ c = a → Lead c w y) → m < m_1 → ∃ Y, Av Y (2 ^ 40 / ω * ∑ u ∈ words m_1, PP s u * tree (own (List.reverse (ab a u) ++ if k = 0 then w else a :: w)) (m + 1) y) ∧ ∀ (j : ℕ), GoodAt i (goF m i s j x k v A B) (Y j)
  have p := C.pos
  --> p : 0 < ω
  let T (s m a w) := 2 ^ 40 / ω * ∑ u ∈ words m, PP s u * ∑ e, tree (own ((ab a u).reverse ++ w)) f (e :: y)
  have two {s x a m} (hs : s ≤ 2 * M) (X : Bits x a w) (L : Lead a w y) (hm : f ≤ m) :
      ∃ Y, Av Y (T s m a (a :: w)) ∧ ∀ j, Good (twoF f s j x v A B) (Y j) := by
    unfold twoF
    --> ⊢ ∃ Y, Av Y (T s m a (a :: w)) ∧ ∀ (j : ℕ), Good (fun e p h u => if f = 0 then 0 else goF (f - 1) 0 s j (2 * x % 16384) 0 v (hitA A B x) (hitB A) e p h (u * 7 / 8 + 1) * 7 / 8 + goF (f - 1) 1 s j x 1 (v - 1) (missA A B x) A e (p + h / 4) h (u / 14 + 1) / 14) (Y j)
    obtain _ | f := f
    --> ih : ∀ m < 0, ∀ (i : ℕ) {s x k v : ℕ} {A B : ℕ → ℕ} {ω : ℝ} {w y : Word} {a : Bool} {m_1 : ℕ}, s ≤ 2 * M → Counts A B v ω w y → Bits x a w → (∀ (c : Bool), k = 0 ∨ c = a → Lead c w y) → m < m_1 → ∃ Y, Av Y (2 ^ 40 / ω * ∑ u ∈ words m_1, PP s u * tree (own (List.reverse (ab a u) ++ if k = 0 then w else a :: w)) (m + 1) y) ∧ ∀ (j : ℕ), GoodAt i (goF m i s j x k v A B) (Y j)
    --> hm✝ : 0 < m✝;  hm : 0 ≤ m
    --> ⊢ ∃ Y, Av Y (T s m a (a :: w)) ∧ ∀ (j : ℕ), Good (fun e p h u => if 0 = 0 then 0 else goF (0 - 1) 0 s j (2 * x % 16384) 0 v (hitA A B x) (hitB A) e p h (u * 7 / 8 + 1) * 7 / 8 + goF (0 - 1) 1 s j x 1 (v - 1) (missA A B x) A e (p + h / 4) h (u / 14 + 1) / 14) (Y j)
    · exact ⟨0, by simp [Av, T, tree], fun _ => ⟨fun _ _ _ => ⟨0, by simp⟩, by simp [Det, Ex.const]⟩⟩
    --> ih : ∀ m < f + 1, …;  hm✝ : f + 1 < m✝;  hm : f + 1 ≤ m
    --> ⊢ ∃ Y, Av Y (T s m a (a :: w)) ∧ ∀ (j : ℕ), Good (fun e p h u => if f + 1 = 0 then 0 else goF (f + 1 - 1) 0 s j (2 * x % 16384) 0 v (hitA A B x) (hitB A) e p h (u * 7 / 8 + 1) * 7 / 8 + goF (f + 1 - 1) 1 s j x 1 (v - 1) (missA A B x) A e (p + h / 4) h (u / 14 + 1) / 14) (Y j)
    obtain ⟨Y, a1, g1⟩ := ih f (by omega) 0 (k := 0) hs (C.hit X L) X.push (fun c _ => L.hit c) hm
    --> Y : ℕ → ℝ
    --> a1 : Av Y (2 ^ 40 / (7 / 8 * ω) * ∑ u ∈ words m, PP s u * tree (own (List.reverse (ab a u) ++ if 0 = 0 then a :: w else a :: a :: w)) (f + 1) (a :: y))
    --> g1 : ∀ (j : ℕ), GoodAt 0 (goF f 0 s j (2 * x % 16384) 0 v (hitA A B x) (hitB A)) (Y j)
    obtain ⟨Z, a2, g2⟩ := ih f (by omega) 1 (k := 1) hs (C.miss X) X (by simpa using L.miss C.ne) hm
    --> Z : ℕ → ℝ
    --> a2 : Av Z (2 ^ 40 / (ω / 14) * ∑ u ∈ words m, PP s u * tree (own (List.reverse (ab a u) ++ if 1 = 0 then w else a :: w)) (f + 1) ((!a) :: y))
    --> g2 : ∀ (j : ℕ), GoodAt 1 (goF f 1 s j x 1 (v - 1) (missA A B x) A) (Z j)
    refine ⟨_, ((a1.mul (7 / 8)).add (a2.mul (1 / 14))).le ?_, fun j => good_two (g1 j) (g2 j)⟩
    --> ⊢ 7 / 8 * (2 ^ 40 / (7 / 8 * ω) * ∑ u ∈ words m, PP s u * tree (own (List.reverse (ab a u) ++ if 0 = 0 then a :: w else a :: a :: w)) (f + 1) (a :: y)) + 1 / 14 * (2 ^ 40 / (ω / 14) * ∑ u ∈ words m, PP s u * tree (own (List.reverse (ab a u) ++ if 1 = 0 then w else a :: w)) (f + 1) ((!a) :: y)) ≤ T s m a (a :: w)
    simp only [T, sum_not a, mul_add, sum_add_distrib, if_true, one_ne_zero, if_false]
    field_simp; /-> ⊢ ∑ x ∈ words m, PP s x * tree (own (List.reverse (ab a x) ++ a :: w)) (f + 1) (a :: y) + ∑ x ∈ words m, PP s x * tree (own (List.reverse (ab a x) ++ a :: w)) (f + 1) ((!a) :: y) ≤ ∑ x ∈ words m, PP s x * tree (own (List.reverse (ab a x) ++ a :: w)) (f + 1) (a :: y) + ∑ x ∈ words m, PP s x * tree (own (List.reverse (ab a x) ++ a :: w)) (f + 1) ((!a) :: y) -/ rfl
  suffices ∃ Y, Av Y (T s m a (if k = 0 then w else a :: w)) ∧ ∀ j, GoodAt i (goF f i s j x k v A B) (ownF A B v 0 14 + Y j) by
    --> this : ∃ Y, Av Y (T s m a (if k = 0 then w else a :: w)) ∧ ∀ (j : ℕ), GoodAt i (goF f i s j x k v A B) (↑(ownF A B v 0 14) + Y j)
    obtain ⟨Y, a, g⟩ := this
    --> X : Bits x a✝ w;  L : ∀ (c : Bool), k = 0 ∨ c = a✝ → Lead c w y;  Y : ℕ → ℝ
    --> a : Av Y (T s m a✝ (if k = 0 then w else a✝ :: w))
    --> g : ∀ (j : ℕ), GoodAt i (goF f i s j x k v A B) (↑(ownF A B v 0 14) + Y j)
    --> ⊢ ∃ Y, Av Y (2 ^ 40 / ω * ∑ u ∈ words m, PP s u * tree (own (List.reverse (ab a✝ u) ++ if k = 0 then w else a✝ :: w)) (f + 1) y) ∧ …
    refine ⟨_, ((Av.const _).add a).le ?_, g⟩
    --> ⊢ ↑(ownF A B v 0 14) + T s m a✝ (if k = 0 then w else a✝ :: w) ≤ 2 ^ 40 / ω * …
    grw [ownF_le H C, pow_zero, mul_one, ← mul_add, ← one_mul (own _ y), ← (law_PP m s).2, sum_mul, ← sum_add_distrib]
    --> ⊢ 2 ^ 40 / ω * ∑ x ∈ words m, (PP s x * own (List.drop 0 w) y + PP s x * ∑ e, tree (own (List.reverse (ab a✝ x) ++ if k = 0 then w else a✝ :: w)) f (e :: y)) ≤ …
    simp only [← mul_add, tree]
    --> ⊢ 2 ^ 40 / ω * ∑ x ∈ words m, PP s x * (own (List.drop 0 w) y + …) ≤ 2 ^ 40 / ω * ∑ u ∈ words m, PP s u * (own … y + ∑ e, tree (own (List.reverse (ab a✝ u) ++ if k = 0 then w else a✝ :: w)) f (e :: y))
    gcongr; /-> X : Bits x✝ a✝¹ w;  L : ∀ (c : Bool), k = 0 ∨ c = a✝¹ → Lead c w y;  a : Av Y (T s m a✝¹ (if k = 0 then w else a✝¹ :: w));  g : ∀ (j : ℕ), GoodAt i (goF f i s j x✝ k v A B) (↑(ownF A B v 0 14) + Y j);  x : Word;  a✝ : x ∈ words m  ⊢ 0 ≤ PP s x -/ · exact (law_PP m s).1 _
    --> X : Bits x✝ a✝¹ w;  L : ∀ (c : Bool), k = 0 ∨ c = a✝¹ → Lead c w y
    --> a : Av Y (T s m a✝¹ (if k = 0 then w else a✝¹ :: w))
    --> g : ∀ (j : ℕ), GoodAt i (goF f i s j x✝ k v A B) (↑(ownF A B v 0 14) + Y j);  x : Word
    --> a✝ : x ∈ words m
    --> ⊢ own (List.drop 0 w) y ≤ own (List.reverse (ab a✝¹ x) ++ if k = 0 then w else a✝¹ :: w) y
    grw [← own_app (List.reverse _)]; split; /-> h✝ : k = 0  ⊢ own (List.drop 0 w) y ≤ own w y -/ exacts [le_rfl, own_app [_] ..]
  by_cases k0 : k = 0; swap
  --> k0 : ¬k = 0
  · rw [if_neg k0]
    --> ⊢ ∃ Y, Av Y (T s m a (a :: w)) ∧ ∀ (j : ℕ), GoodAt i (goF f i s j x k v A B) (↑(ownF A B v 0 14) + Y j)
    obtain ⟨Y, a, g⟩ := two hs X (L a (.inr rfl)) hm.le
    --> X : Bits x a✝ w;  L : ∀ (c : Bool), k = 0 ∨ c = a✝ → Lead c w y;  Y : ℕ → ℝ
    --> a : Av Y (T s m a✝ (a✝ :: w));  g : ∀ (j : ℕ), Good (twoF f s j x v A B) (Y j)
    --> ⊢ ∃ Y, Av Y (T s m a✝ (a✝ :: w)) ∧ ∀ (j : ℕ), GoodAt i (goF f i s j x k v A B) (↑(ownF A B v 0 14) + Y j)
    exact ⟨Y, a, fun j => good_go i H.2.2.2.2.2.2.2.1.2.2 le_rfl (by rw [if_neg ‹_›]; /-> j : ℕ  ⊢ Good (twoF f s j x v A B) (Y j) -/ exact g j)⟩
  --> k0 : k = 0
  obtain _ | m := m; /-> hm : f < 0  ⊢ ∃ Y, Av Y (T s 0 a (if k = 0 then w else a :: w)) ∧ … -/ · omega
  --> hm : f < m + 1  ⊢ ∃ Y, Av Y (T s (m + 1) a (if k = 0 then w else a :: w)) ∧ …
  choose Y av g using fun d => two (m := m) (dl_le H hs d) (X.flip d) (L _ (.inl ‹_›)) (by omega)
  --> Y : Bool → ℕ → ℝ;  av : ∀ (d : Bool), Av (Y d) (T (dl s d) m (a ^^ d) ((a ^^ d) :: w))
  --> g : ∀ (d : Bool) (j : ℕ), Good (twoF f (dl s d) j (if d.toNat = 0 then x else 16382 - x) v A B) (Y d j)
  have one (j) (d : Bool) : Good (oneF f s j x v A B d.toNat)
      (tht s d * ((if j < 2 then 1 else if j % 2 = d.toNat then 2 else 0 : ℕ) * Y d (max (j / 2) 1))) := by
    have := d.toNat_lt
    --> this : d.toNat < 2
    obtain ⟨-, z, e, l⟩ := H.2.2.1 (2 * s + d.toNat) (by omega)
    --> z : 0 < fl (2 * s + d.toNat);  e : fw (2 * s + d.toNat) % 1048576 = de (2 * s + d.toNat)
    --> l : ↑(fw (2 * s + d.toNat) / 1048576) * ↑(mass ((2 * s + d.toNat) / 2)) ≤ ↑(fl (2 * s + d.toNat)) * 68719476736
    unfold oneF
    --> ⊢ Good (fun e p h u => have b := fw (2 * s + d.toNat) / 1048576 * if j < 2 then 1 else if j % 2 = d.toNat then 2 else 0; if b = 0 then 0 else down b (twoF f (fw (2 * s + d.toNat) % 1048576) (max (j / 2) 1) (if d.toNat = 0 then x else 16382 - x) v A B e p h (down b u + 2))) …
    rw [e, ← mul_assoc]
    --> ⊢ Good (fun e p h u => have b := …; if b = 0 then 0 else down b (twoF f (de (2 * s + d.toNat)) (max (j / 2) 1) … v A B e p h (down b u + 2))) (tht s d * … * Y d (max (j / 2) 1))
    refine good_one (g d _) ?_
    --> ⊢ ↑(fw (2 * s + d.toNat) / 1048576 * …) / 2 ^ 36 ≤ …
    rw [show (2 * s + d.toNat) / 2 = s by omega, ← mass_tht] at l
    --> l : ↑(fw (2 * s + d.toNat) / 1048576) * ↑(mass s) ≤ ↑(mass s) * tht s d * 68719476736
    rw [← Nat.cast_pos (α := ℝ), ← mass_tht] at z
    --> z : 0 < ↑(mass s) * tht s d
    rw [Nat.cast_mul, mul_div_right_comm]
    --> ⊢ ↑(fw (2 * s + d.toNat) / 1048576) / 2 ^ 36 * … ≤ tht s d * ↑(if j < 2 then 1 else if j % 2 = d.toNat then 2 else 0)
    gcongr
    --> ⊢ ↑(fw (2 * s + d.toNat) / 1048576) / 2 ^ 36 ≤ tht s d
    nlinarith [pos_of_mul_pos_left z (tht_pos ..)]
  refine ⟨_, ((((av false).task false).mul _ (tht_pos s false)).add (((av true).task true).mul _ (tht_pos s true))).le ?_,
    fun j => good_go i H.2.2.2.2.2.2.2.1.2.2 le_rfl (by rw [if_pos ‹_›]; /-> j : ℕ  ⊢ ∃ P Q, tht s false * (↑(if j < 2 then 1 else if j % 2 = false.toNat then 2 else 0) * Y false (max (j / 2) 1)) + tht s true * (↑(if j < 2 then 1 else if j % 2 = true.toNat then 2 else 0) * Y true (max (j / 2) 1)) = P + Q ∧ Good (oneF f s j x v A B 0) P ∧ Good (oneF f s j x v A B 1) Q -/ exact ⟨_, _, rfl, one j false, one j true⟩)⟩
  --> ⊢ tht s false * T (dl s false) m (a ^^ false) ((a ^^ false) :: w) + tht s true * T (dl s true) m (a ^^ true) ((a ^^ true) :: w) ≤ T s (m + 1) a (if k = 0 then w else a :: w)
  simp [T, k0, words_cons, PP, mul_assoc, ← mul_sum]; linarith

def meanDoubt (n : ℕ) : ℝ := ∑ x ∈ words n, PP (2 * M) x * doubt (chW x)

theorem root_spec {m} (h : 60 < m) {P : Draw → Prop} {b} (p : 1 / 10 ^ 9 < law.real {d | P d})
    (l : ∀ d, P d → b ≤ 49 / 64 * ((∑ j ∈ range 1024, root (part d j) j : ℝ) / 2 ^ 50 - 20.73 * kap / 2 ^ 57)) :
    b ≤ meanDoubt (m + 1) := by
  have k : (0 : ℝ) < kap := mod_cast H.2.2.2.2.2.2.2.1.2.2
  have z (i a w y) (n : w ≠ []) := rr_cons i a y n
  --> z : ∀ (i a : Bool) (w : List Bool) (y : Word), w ≠ [] → rr i (a :: w) y = grow a (rr i w) y
  obtain ⟨Y, a, g⟩ := go_spec H 48 0 (x := 0) (k := 0) (v := 14) (A := fun j => if j = 0 then 4294967296 else 0)
    (B := fun j => if j = 1 then 4294967297 else 0) (ω := 49 / 64) (w := [false, false]) (y := [false]) (a := false) (m := m) le_rfl
    (by
      --> ⊢ Counts (fun j => if j = 0 then 4294967296 else 0) (fun j => if j = 1 then 4294967297 else 0) 14 (49 / 64) [false, false] [false]
      refine ⟨le_rfl, by simp, by simp, ?_, ?_⟩ <;> intro j _
      --> j : ℕ;  a✝ : j < 14
      --> ⊢ Lanes (if j = 0 then 4294967296 else 0) (49 / 64 * (4 / 49) ^ j) fun x => sA x (List.drop j [false, false]) [false]
      on_goal 1 => use if j = 0 then 1 else 0, 0
      on_goal 2 => use 0, if j = 1 then 1 else 0
      --> ⊢ (if j = 0 then 4294967296 else 0) = (if j = 0 then 1 else 0) * 4294967296 + 0 * 4294967297 ∧ (fun x => …) false = 49 / 64 * (4 / 49) ^ j * ↑(if j = 0 then 1 else 0) ∧ (fun x => sA x (List.drop j [false, false]) [false]) true = 49 / 64 * (4 / 49) ^ j * ↑0
      all_goals rcases j with _ | _ | j <;> simp [sA, sB, hd, rr, start, Problem.channel] <;> norm_num)
    (by unfold Bits; decide) (fun c _ i u => by
      --> c : Bool;  x✝ : 0 = 0 ∨ c = false;  i : Bool;  u : Word
      --> ⊢ sA i (u ++ [c, false, false]) [false] = 0 ∧ rr i (u ++ [c, false, false]) [false] = 0
      have z (w y : Word) (l : y.length + 1 < w.length) : rr i w y = 0 := by
        simp only [rr, start, channel_eq _ _ false]
        --> ⊢ (if w = [] then 0 else bif i then if List.reverse y = [] then 0 else 1 / 16 * chW (df false (List.reverse w).tail) (df false (List.reverse y).tail) else 7 / 8 * chW (df false (List.reverse w).tail) (df false (List.reverse y))) = 0
        rw [chW_len (by simp; omega), chW_len (by simp; omega)]; /-> ⊢ (if w = [] then 0 else bif i then if List.reverse y = [] then 0 else 1 / 16 * 0 else 7 / 8 * 0) = 0 -/ simp
      refine ⟨?_, z _ _ (by simp)⟩
      --> ⊢ sA i (u ++ [c, false, false]) [false] = 0
      cases u <;> simp [sA, hd, z]) (by omega)
  --> Y : ℕ → ℝ
  --> a : Av Y (2 ^ 40 / (49 / 64) * ∑ u ∈ words m, PP (2 * M) u * tree (own (List.reverse (ab false u) ++ if 0 = 0 then [false, false] else [false, false, false])) (48 + 1) [false])
  --> g : ∀ (j : ℕ), GoodAt 0 (goF 48 0 (2 * M) j 0 0 14 (fun j => if j = 0 then 4294967296 else 0) fun j => if j = 1 then 4294967297 else 0) (Y j)
  have e (j) : Ex (fun d => exp (128 / kap * root d j)) (exp (128 / kap * Y (1024 + j))) := by
    obtain ⟨G, l, g⟩ := (g (1024 + j)).2 1125899906842624
    --> G : Draw → ℕ
    --> l : ∀ (d : Draw), goF 48 0 (2 * M) (1024 + j) 0 0 14 (fun j => if j = 0 then 4294967296 else 0) (fun j => if j = 1 then 4294967297 else 0) d 0 0 1125899906842624 ≤ G (part d 0)
    --> g : Det G 1125899906842624 (Y (1024 + j))
    refine ((g _ (by positivity) (by field_simp; norm_num)).part 0).mono (fun d => ?_) le_rfl
    --> d : Draw  ⊢ |rexp (128 / ↑kap * ↑(root d j))| ≤ |rexp (128 / ↑kap * ↑(G (part d 0)))|
    simp only [abs_exp]; gcongr
    --> ⊢ root d j ≤ G (part d 0)
    simpa [goF, root] using l d
  replace e := Ex.prod e (range 1024)
  --> e : Ex (fun d => ∏ i ∈ range 1024, rexp (128 / ↑kap * ↑(root (part d i) i))) (∏ i ∈ range 1024, rexp (128 / ↑kap * Y (1024 + i)))
  simp only [← exp_sum, ← mul_sum] at e
  --> e : Ex (fun d => rexp (128 / ↑kap * ∑ i ∈ range 1024, ↑(root (part d i) i))) (rexp (128 / ↑kap * ∑ i ∈ range 1024, Y (1024 + i)))
  replace e := e.markov (b := 128 / kap * (2 ^ 56 / 49 * b) + 20.73) p fun d h => by
    --> d : Draw;  h : P d
    --> ⊢ rexp (128 / ↑kap * (2 ^ 56 / 49 * b) + 20.73) ≤ rexp (128 / ↑kap * ∑ i ∈ range 1024, ↑(root (part d i) i))
    grw [l d h]; gcongr; field_simp; /-> ⊢ 128 * (2 ^ 7 * ∑ j ∈ range 1024, ↑(root (part d j) j) - ↑kap * 20.73) + ↑kap * 2 * 64 * 20.73 ≤ 128 * 2 * 64 * ∑ j ∈ range 1024, ↑(root (part d j) j) -/ linarith
  --> e : 128 / ↑kap * (2 ^ 56 / 49 * b) + 20.73 ≤ 128 / ↑kap * ∑ i ∈ range 1024, Y (1024 + i) + 20.73
  rw [add_le_add_iff_right, mul_le_mul_iff_right₀ (by positivity)] at e
  --> e : 2 ^ 56 / 49 * b ≤ ∑ i ∈ range 1024, Y (1024 + i)
  have : ∑ u ∈ words m, PP (2 * M) u * tree (own ((ab false u).reverse ++ [false, false])) 49 [false] ≤ meanDoubt (m + 1) := by
    rw [meanDoubt, words_cons, sum_comm]
    --> ⊢ … ≤ ∑ y ∈ words m, ∑ x, PP (2 * M) (x :: y) * doubt (chW (x :: y))
    refine sum_le_sum fun u _ => ?_
    --> u : Word;  x✝ : u ∈ words m  ⊢ … ≤ ∑ x, PP (2 * M) (x :: u) * doubt (chW (x :: u))
    rw [← PP_shift H, sum_mul]
    --> ⊢ ∑ i, PP (2 * M) (i :: u) * … ≤ …
    gcongr with d; /-> d : Bool;  a✝ : d ∈ univ  ⊢ 0 ≤ PP (2 * M) (d :: u) -/ · exact (law_PP m _).1 _
    --> d : Bool;  a✝ : d ∈ univ
    --> ⊢ tree (own (List.reverse (ab false u) ++ [false, false])) 49 [false] ≤ doubt (chW (d :: u))
    simpa using own_tree (false :: ab false u) false d 49
  have a := a 10
  --> a : ∑ j ∈ range (2 ^ 10), Y (2 ^ 10 + j) ≤ 2 ^ 10 * …
  simp only [Nat.reducePow, if_true, Nat.reduceAdd] at a
  --> a : ∑ x ∈ range 1024, Y (1024 + x) ≤ 2 ^ 10 * (2 ^ 40 / (49 / 64) * ∑ x ∈ words m, PP (2 * M) x * tree (own (List.reverse (ab false x) ++ [false, false])) 49 [false])
  linarith

theorem lower_main {b} (l : ∀ m > 60, b * log 2 - (hx - hz) ≤ meanDoubt (m + 1)) : Lower b := by
  let I (n) := EE n / 2 ^ 56 - ∑ x ∈ words n, PP (2 * M) x * Ent (chW x) - n * (b * log 2)
  refine lower_of (c := b * log 2) (K := -I 62) (by field_simp; rfl) (Filter.eventually_atTop.2 ⟨62, fun n h => ⟨_, law_PP n (2 * M), ?_⟩⟩)
  --> n : ℕ;  h : 62 ≤ n  ⊢ ↑n * (b * log 2) - -I 62 ≤ info n (PP (2 * M))
  suffices I 62 ≤ I n by grw [this, info, ← OO, ← EE_le H]; /-> this : I 62 ≤ I n  ⊢ ↑n * (b * log 2) - -I n ≤ EE n / 2 ^ 56 - ∑ x ∈ words n, PP (2 * M) x * Ent (chW x) -/ simp [I]
  induction n, h using Nat.le_induction with
  --> ⊢ I 62 ≤ I 62
  | base => rfl
  | succ n h ih =>
    --> ih : I 62 ≤ I n  ⊢ I 62 ≤ I (n + 1)
    have a := l (n - 1) (by omega)
    --> a : b * log 2 - (hx - hz) ≤ meanDoubt (n - 1 + 1)
    rw [Nat.sub_add_cancel (by omega), meanDoubt] at a
    --> a : b * log 2 - (hx - hz) ≤ ∑ x ∈ words n, PP (2 * M) x * doubt (chW x)
    grw [ih]; unfold I
    --> ⊢ EE n / 2 ^ 56 - ∑ x ∈ words n, PP (2 * M) x * Ent (chW x) - ↑n * (b * log 2) ≤ EE (n + 1) / 2 ^ 56 - ∑ x ∈ words (n + 1), PP (2 * M) x * Ent (chW x) - ↑(n + 1) * (b * log 2)
    rw [words_cons, sum_comm]
    --> ⊢ … ≤ EE (n + 1) / 2 ^ 56 - ∑ y ∈ words n, ∑ x, PP (2 * M) (x :: y) * Ent (chW (x :: y)) - ↑(n + 1) * (b * log 2)
    simp only [Ent_chW, ← sum_mul, PP_shift H]
    --> ⊢ … ≤ EE (n + 1) / 2 ^ 56 - ∑ x ∈ words n, PP (2 * M) x * (Ent (chW x) + HZ - doubt (chW x)) - ↑(n + 1) * (b * log 2)
    push_cast [mul_sub, mul_add, sum_sub_distrib, sum_add_distrib, ← sum_mul, (law_PP ..).2]
    --> ⊢ … ≤ EE (n + 1) / 2 ^ 56 - (∑ x ∈ words n, PP (2 * M) x * Ent (chW x) + 1 * HZ - ∑ x ∈ words n, PP (2 * M) x * doubt (chW x)) - (↑n + 1) * (b * log 2)
    linarith [EE_succ H (n := n) (by omega)]

omit H

theorem main : Facts → Lower (0.6017947706) := fun H => lower_main H fun m h =>
  root_spec H h H.2.2.2.2.2.2.2.2.2.1 fun d p => by
    --> ⊢ 0.6017947706 * log 2 - (hx - hz) ≤ 49 / 64 * ((∑ j ∈ range 1024, ↑(root (part d j) j)) / 2 ^ 50 - 20.73 * ↑kap / 2 ^ 57)
    have := (le_div_iff₀ (by positivity)).1 p.1
    --> this : 0.6017947706 * log 2 ≤ hx - hz + 49 / 64 * (↑(∑ j ∈ range 1024, root (part d j) j) / 1125899906842624 - 20.73 * ↑kap / 144115188075855872)
    rw [Nat.cast_sum] at this; /-> this : 0.6017947706 * log 2 ≤ hx - hz + 49 / 64 * ((∑ x ∈ range 1024, ↑(root (part d x) x)) / 1125899906842624 - 20.73 * ↑kap / 144115188075855872) -/ linarith

end
end
```

## Numerical facts for the upper bound

The proof assumes some finite numerical facts, as the proposition `Facts`, with their definitions in the namespace `Numerics`. They were checked in ball arithmetic by a generated program, which isn't shown.

Some assertions are random. `Passes d` says that those hold for a draw `d` of independent uniform numbers, whose law is `Chance.law`. Of them, `Facts` says only that they hold with probability above 10⁻⁹.

## Proof for the upper bound

What is the same as in the lower bound's proof, or nearly so, is left out.

```lean
-- Left out here: 115 repetitive declarations (Word, words, mem_words, …, sum_double).
section
noncomputable section
open Finset Real Filter Problem

def May (f : Word → ℝ) (y : Word) : ℝ := 7 / 8 * f y + if y = [] then 0 else 1 / 16 * f y.tail

theorem ch_cons (a z b y) : channel (a :: z) (b :: y) = if a = b then May (channel z) y else 0 := rfl
theorem May_eq (z) : May (channel z) = fun y => channel (false :: z) (false :: y) := rfl

theorem ms_ch (z) : Ms (channel z) := by
  simpa [dfE, ← channel_eq] using (ms_chW (df false z)).comp (dfE false).injective

theorem ms_May (z) : Ms (May (channel z)) := (ms_ch (false :: z)).cons false

theorem tsum_comp_ch (o z) (φ : ℝ → ℝ) : ∑' y, φ (channel z y) = ∑' y, φ (chW (df o z) y) := by
  simp only [channel_eq _ _ o]; /-> ⊢ ∑' (y : List Bool), φ (chW (df o z) (df o y)) = ∑' (y : Word), φ (chW (df o z) y) -/ exact (dfE o).tsum_eq fun y => φ (chW _ y)

theorem tsum_ch (z) : ∑' y, channel z y = 1 := by simpa using tsum_comp_ch false z id

theorem tsum_May (z) : ∑' y, May (channel z) y = 1 := by
  simpa [tsum_word (ms_ch _).su, ch_cons, channel.eq_2] using tsum_ch (false :: z)

def HE (f : Word → ℝ) : ℝ := Ent f - negMulLog (∑' y, f y)
def Info (f g : Word → ℝ) : ℝ := JJ (∑' y, f y) (∑' y, g y) - CJ f g
def dv (b : Bool) (f : Word → ℝ) (y : Word) : ℝ := f (b :: y)
def first (c : Bool) (f g : Word → ℝ) : ℝ := MI (∑' y, dv c f y) (∑' y, dv c g y) (∑' y, dv (!c) f y) (∑' y, dv (!c) g y)

theorem Info_mul (c f g) : Info (fun y => c * f y) (fun y => c * g y) = c * Info f g := by
  simp only [Info, CJ, J_mul, tsum_mul_left, mul_sub]

namespace Ms
variable {f g : Word → ℝ}

theorem d (h : Ms f) {b} : Ms (dv b f) := h.cons b
theorem split (h : Ms f) (c) : ∑' y, f y = f [] + (∑' y, dv c f y + ∑' y, dv (!c) f y) := by rw [tsum_word h.su, sum_not c]; /-> ⊢ f [] + (∑' (y : List Bool), f (c :: y) + ∑' (y : List Bool), f ((!c) :: y)) = … -/ rfl
theorem Info_pos (h : Ms f) (k : Ms g) : 0 ≤ Info f g := sub_nonneg.2 (h.CJ_le k)

theorem chain (h : Ms f) (k : Ms g) (c) : first c f g + Info (dv c f) (dv c g) + Info (dv (!c) f) (dv (!c) g) ≤ Info f g := by
  have p {f} (h : Ms f) : 0 ≤ ∑' y, dv c f y + ∑' y, dv (!c) f y := add_nonneg (tsum_nonneg h.d.1) (tsum_nonneg h.d.1)
  have := J_add (h.1 []) (k.1 []) (p h) (p k)
  --> this : JJ (f []) (g []) + JJ (∑' (y : Word), dv c f y + ∑' (y : Word), dv (!c) f y) (∑' (y : Word), dv c g y + ∑' (y : Word), dv (!c) g y) ≤ JJ (f [] + (∑' (y : Word), dv c f y + ∑' (y : Word), dv (!c) f y)) (g [] + (∑' (y : Word), dv c g y + ∑' (y : Word), dv (!c) g y))
  rw [Info.eq_1 f, CJ, h.split c, k.split c, (h.J k).split c]
  --> ⊢ … ≤ JJ (f [] + (∑' (y : Word), dv c f y + ∑' (y : Word), dv (!c) f y)) (g [] + (∑' (y : Word), dv c g y + ∑' (y : Word), dv (!c) g y)) - (JJ (f []) (g []) + (∑' (y : Word), dv c (fun y => JJ (f y) (g y)) y + ∑' (y : Word), dv (!c) (fun y => JJ (f y) (g y)) y))
  simp only [first, MI, Info, CJ, dv] at this ⊢; /-> this : JJ (f []) (g []) + JJ (∑' (y : Word), f (c :: y) + ∑' (y : Word), f ((!c) :: y)) (∑' (y : Word), g (c :: y) + ∑' (y : Word), g ((!c) :: y)) ≤ JJ (f [] + (∑' (y : Word), f (c :: y) + ∑' (y : Word), f ((!c) :: y))) (g [] + (∑' (y : Word), g (c :: y) + ∑' (y : Word), g ((!c) :: y)))  ⊢ (long) -/ linarith

theorem HE_add (h : Ms f) (k : Ms g) : HE (fun y => f y + g y) = HE f + HE g + Info f g := by
  simp only [HE, Info, JJ, h.Ent_add k, h.su.tsum_add k.su]; /-> ⊢ Ent f + Ent g - CJ f g - (∑' (b : Word), f b + ∑' (b : Word), g b).negMulLog = Ent f - (∑' (b : Word), f b).negMulLog + (Ent g - (∑' (b : Word), g b).negMulLog) + ((∑' (b : Word), f b).negMulLog + (∑' (b : Word), g b).negMulLog - (∑' (b : Word), f b + ∑' (b : Word), g b).negMulLog - CJ f g) -/ ring

theorem HE_mul (h : Ms f) (c) : HE (fun y => c * f y) = c * HE f := by
  rw [HE, HE, h.Ent_mul, tsum_mul_left, negMulLog_mul]; /-> ⊢ (∑' (y : Word), f y) * c.negMulLog + c * Ent f - ((∑' (x : Word), f x) * c.negMulLog + c * (∑' (x : Word), f x).negMulLog) = c * (Ent f - (∑' (y : Word), f y).negMulLog) -/ ring

theorem HE_sum {f : ℕ → Word → ℝ} (h : ∀ i, Ms (f i)) (n) :
    HE (fun y => ∑ i ∈ range n, f i y) = ∑ i ∈ range n, HE (f i) + ∑ i ∈ range n, Info (fun y => ∑ j ∈ range (n - 1 - i), f (i + 1 + j) y) (f i) := by
  induction n generalizing f with
  --> ⊢ (HE fun y => ∑ i ∈ range 0, f i y) = ∑ i ∈ range 0, HE (f i) + ∑ i ∈ range 0, Info (fun y => ∑ j ∈ range (0 - 1 - i), f (i + 1 + j) y) (f i)
  | zero => simp [HE, Ent]
  | succ n ih =>
    --> ih : ∀ {f : ℕ → Word → ℝ}, (∀ (i : ℕ), Ms (f i)) → (HE fun y => ∑ i ∈ range n, f i y) = ∑ i ∈ range n, HE (f i) + ∑ i ∈ range n, Info (fun y => ∑ j ∈ range (n - 1 - i), f (i + 1 + j) y) (f i)
    --> ⊢ (HE fun y => ∑ i ∈ range (n + 1), f i y) = ∑ i ∈ range (n + 1), HE (f i) + ∑ i ∈ range (n + 1), Info (fun y => ∑ j ∈ range (n + 1 - 1 - i), f (i + 1 + j) y) (f i)
    simp only [sum_range_succ', (Ms.sum fun i => h (i + 1)).HE_add (h 0), ih fun i => h (i + 1), Nat.add_sub_cancel, Nat.sub_sub n, Nat.sub_zero]
    --> ⊢ ∑ i ∈ range n, HE (f (i + 1)) + ∑ x ∈ range n, Info (fun y => ∑ x_1 ∈ range (n - (1 + x)), f (x + 1 + x_1 + 1) y) (f (x + 1)) + HE (f 0) + Info (fun y => ∑ i ∈ range n, f (i + 1) y) (f 0) = ∑ i ∈ range n, HE (f (i + 1)) + HE (f 0) + (∑ k ∈ range n, Info (fun y => ∑ x ∈ range (n - (k + 1)), f (k + 1 + 1 + x) y) (f (k + 1)) + Info (fun y => ∑ x ∈ range n, f (0 + 1 + x) y) (f 0))
    ring_nf

theorem HE_sum_ge {f : ℕ → Word → ℝ} (h : ∀ i, Ms (f i)) (n) : ∑ i ∈ range n, HE (f i) ≤ HE fun y => ∑ i ∈ range n, f i y :=
  HE_sum h n ▸ le_add_of_nonneg_right (sum_nonneg fun i _ => (Ms.sum fun _ => h _).Info_pos (h i))

end Ms

theorem HE_May (z) : HE (channel z) ≤ HE (May (channel z)) := by
  have h := ms_ch z
  --> h : Ms (channel z)
  have k : Ms fun y => if y = [] then 0 else 1 / 16 * channel z y.tail := .of_cons le_rfl fun _ => h.mul (1 / 16)
  unfold May
  --> ⊢ HE (channel z) ≤ HE fun y => 7 / 8 * channel z y + if y = [] then 0 else 1 / 16 * channel z (List.tail y)
  grw [(h.mul (7 / 8)).HE_add k, ← (h.mul (7 / 8)).Info_pos k, h.HE_mul]
  --> ⊢ HE (channel z) ≤ (7 / 8 * HE (channel z) + HE fun y => …) + 0
  simp only [HE, k.Ent_cons rfl, tsum_word k.su, reduceCtorEq, if_true, if_false, List.tail_cons, h.Ent_mul, tsum_mul_left, tsum_ch, Fintype.sum_bool, zero_add]
  --> ⊢ Ent (channel z) - negMulLog 1 ≤ 7 / 8 * (Ent (channel z) - negMulLog 1) + (1 * (1 / 16).negMulLog + 1 / 16 * Ent (channel z) + (1 * (1 / 16).negMulLog + 1 / 16 * Ent (channel z)) - (1 / 16 * 1 + 1 / 16 * 1).negMulLog) + 0
  have : 0 ≤ JJ (1 / 16) (1 / 16) := J_pos (by simp) (by simp)
  unfold JJ at this; /-> this : 0 ≤ (1 / 16).negMulLog + (1 / 16).negMulLog - (1 / 16 + 1 / 16).negMulLog -/ linarith [negMulLog_one]

theorem HE_drop (j z) : HE (channel (z.drop j)) ≤ HE (channel z) := by
  induction z generalizing j with
  --> ⊢ HE (channel (List.drop j [])) ≤ HE (channel [])
  | nil => simp
  | cons a z ih =>
    --> a : Bool;  ih : ∀ (j : ℕ), HE (channel (List.drop j z)) ≤ HE (channel z)
    --> ⊢ HE (channel (List.drop j (a :: z))) ≤ HE (channel (a :: z))
    obtain _ | j := j; /-> ⊢ HE (channel (List.drop 0 (a :: z))) ≤ HE (channel (a :: z)) -/ · rfl
    --> ⊢ HE (channel (List.drop (j + 1) (a :: z))) ≤ HE (channel (a :: z))
    grw [List.drop_succ_cons, ih, HE_May, HE, HE, tsum_ch, tsum_May, (ms_ch (a :: z)).Ent_cons rfl, sum_not a]
    --> ⊢ Ent (May (channel z)) - negMulLog 1 ≤ ((Ent fun y => channel (a :: z) (a :: y)) + Ent fun y => channel (a :: z) ((!a) :: y)) - negMulLog 1
    simp [ch_cons, Ent]

def cmp' (z : Word) (t : ℕ) : Word → ℝ := if t % 2 = 0 then channel (z.drop (t / 2)) else May (channel (z.drop (t / 2)))
def mix (w : ℕ → ℝ) (z y : Word) : ℝ := ∑ t ∈ range 26, w t * cmp' z t y

theorem ms_cmp (z t) : Ms (cmp' z t) := by unfold cmp'; split; /-> h✝ : t % 2 = 0  ⊢ Ms (channel (List.drop (t / 2) z)) -/ exacts [ms_ch _, ms_May _]
theorem ms_mix {w : ℕ → ℝ} (z) (h : ∀ t, 0 ≤ w t := by simp) : Ms (mix w z) := .sum fun t => (ms_cmp z t).mul _ (h t)

theorem tsum_mix (w z) : ∑' y, mix w z y = ∑ t ∈ range 26, w t := by
  refine (hasSum_sum fun t _ => (ms_cmp z t).su.hasSum.mul_left _).tsum_eq.trans (sum_congr rfl fun t _ => ?_)
  --> t : ℕ;  x✝ : t ∈ range 26  ⊢ w t * ∑' (b : Word), cmp' z t b = w t
  unfold cmp'; /-> ⊢ w t * ∑' (b : Word), (if t % 2 = 0 then channel (List.drop (t / 2) z) else May (channel (List.drop (t / 2) z))) b = w t -/ split <;> simp [tsum_ch, tsum_May]

theorem HE_mix {w} (h : ∀ t, 0 ≤ w t) (z) : (∑ t ∈ range 26, w t) * HE (channel (z.drop 12)) ≤ HE (mix w z) := by
  refine le_trans ?_ (Ms.HE_sum_ge (fun t => (ms_cmp z t).mul _ (h t)) _)
  --> ⊢ (∑ t ∈ range 26, w t) * HE (channel (List.drop 12 z)) ≤ ∑ i ∈ range 26, HE fun y => w i * cmp' z i y
  simp only [sum_mul, (ms_cmp ..).HE_mul]
  --> ⊢ ∑ i ∈ range 26, w i * HE (channel (List.drop 12 z)) ≤ ∑ x ∈ range 26, w x * HE (cmp' z x)
  refine sum_le_sum fun t l => mul_le_mul_of_nonneg_left ?_ (h t)
  --> t : ℕ;  l : t ∈ range 26  ⊢ HE (channel (List.drop 12 z)) ≤ HE (cmp' z t)
  grw [show 12 = t / 2 + (12 - t / 2) by grind, ← List.drop_drop, HE_drop, cmp']
  --> ⊢ HE (channel (List.drop (t / 2) z)) ≤ HE (if t % 2 = 0 then channel (List.drop (t / 2) z) else May (channel (List.drop (t / 2) z)))
  split; /-> h✝ : t % 2 = 0  ⊢ HE (channel (List.drop (t / 2) z)) ≤ HE (channel (List.drop (t / 2) z)) -/ exacts [le_rfl, HE_May _]

theorem mix_slots (w z y) : mix w z y = ∑ j ∈ range 13, (w (2 * j) * channel (z.drop j) y + w (2 * j + 1) * May (channel (z.drop j)) y) := by
  rw [mix, sum_double 13]; simp [cmp', Nat.mul_add_div]; /-> ⊢ ∑ i ∈ range 13, (w (2 * i + 1) * May (channel (List.drop i z)) y + w (2 * i) * channel (List.drop i z) y) = … -/ simp only [add_comm]

def Win (z : Word) (l : ℕ → Bool) (n : ℕ) : Prop := ∀ j < n, z[j]? = some (l j)

theorem Win.drop {z l n j} (h : Win z l n) (k : j ∈ range n) : z.drop j = l j :: z.drop (j + 1) := by
  simp [List.drop_eq_getElem?_toList_append (i := j), h j (mem_range.1 k)]

theorem Win.nil {z l} (h : Win z l 13) (w) : mix w z [] = 0 := by
  rw [mix_slots]; /-> ⊢ ∑ j ∈ range 13, (w (2 * j) * channel (List.drop j z) [] + w (2 * j + 1) * May (channel (List.drop j z)) []) = 0 -/ exact sum_eq_zero fun j k => by simp [h.drop k, May, channel]

theorem Win.cons {z l} (h : Win z l 13) (w b y) : mix w z (b :: y) = ∑ j ∈ range 13, (w (2 * j + 1) / 16 * channel (z.drop j) y +
    (if l j = b then w (2 * j) + 7 / 8 * w (2 * j + 1) else 0) * May (channel (z.drop (j + 1))) y) := by
  rw [mix_slots]
  --> ⊢ ∑ j ∈ range 13, (w (2 * j) * channel (List.drop j z) (b :: y) + w (2 * j + 1) * May (channel (List.drop j z)) (b :: y)) = …
  refine sum_congr rfl fun j k => ?_
  --> j : ℕ;  k : j ∈ range 13
  --> ⊢ w (2 * j) * channel (List.drop j z) (b :: y) + w (2 * j + 1) * May (channel (List.drop j z)) (b :: y) = w (2 * j + 1) / 16 * channel (List.drop j z) y + (if l j = b then w (2 * j) + 7 / 8 * w (2 * j + 1) else 0) * May (channel (List.drop (j + 1) z)) y
  rw [May, h.drop k, ch_cons]; /-> ⊢ (w (2 * j) * if l j = b then … else 0) + w (2 * j + 1) * ((7 / 8 * if l j = b then May (channel (List.drop (j + 1) z)) y else 0) + if b :: y = [] then 0 else 1 / 16 * channel (l j :: List.drop (j + 1) z) (b :: y).tail) = w (2 * j + 1) / 16 * channel (l j :: List.drop (j + 1) z) y + (if l j = b then w (2 * j) + 7 / 8 * w (2 * j + 1) else 0) * May (channel (List.drop (j + 1) z)) y -/ split <;> simp <;> ring

/-! Lower bounds on the information in a two by two table. -/

def Omg (t : ℝ) : ℝ := if t = 0 then 1 / 2 else (-log (1 - t) - t) / t ^ 2

theorem Omg_sum {t : ℝ} (h : 0 ≤ t) (k : t < 1) : HasSum (fun n : ℕ => t ^ n / (n + 1 + 1)) (Omg t) := by
  unfold Omg; split
  --> h✝ : t = 0  ⊢ HasSum (fun n => t ^ n / (↑n + 1 + 1)) (1 / 2)
  · convert hasSum_single (β := ℕ) (α := ℝ) 0 _ <;> simp +contextual [*, one_add_one_eq_two]
  --> h✝ : ¬t = 0  ⊢ HasSum (fun n => t ^ n / (↑n + 1 + 1)) ((-log (1 - t) - t) / t ^ 2)
  have := ((hasSum_nat_add_iff' 1).2 (hasSum_pow_div_log_of_abs_lt_one ((abs_of_nonneg h).trans_lt k))).div_const (t ^ 2)
  --> this : HasSum (fun i => t ^ (i + 1 + 1) / (↑(i + 1) + 1) / t ^ 2) ((-log (1 - t) - ∑ i ∈ range 1, t ^ (i + 1) / (↑i + 1)) / t ^ 2)
  simp at this
  --> this : HasSum (fun i => t ^ (i + 1 + 1) / (↑i + 1 + 1) / t ^ 2) ((-log (1 - t) - t) / t ^ 2)
  exact this.congr_fun fun n => by field

theorem Omg_sum' {t : ℝ} (h : 0 ≤ t) (k : t < 1) : HasSum (fun n : ℕ => t ^ n / ((n + 1) * (n + 2))) (1 - (1 - t) * Omg t) := by
  have : HasSum (fun n : ℕ => t ^ n / (n + 1)) (t * Omg t + 1) := by
    rw [← hasSum_nat_add_iff' 1]; simp
    --> ⊢ HasSum (fun n => t ^ (n + 1) / (↑n + 1 + 1)) (t * Omg t)
    exact ((Omg_sum h k).mul_left t).congr_fun fun n => by ring
  rw [show 1 - (1 - t) * Omg t = t * Omg t + 1 - Omg t by ring]
  --> ⊢ HasSum (fun n => t ^ n / ((↑n + 1) * (↑n + 2))) (t * Omg t + 1 - Omg t)
  exact (this.sub (Omg_sum h k)).congr_fun fun n => by field

theorem Omg_pos {t : ℝ} (h : 0 ≤ t) (k : t < 1) : 0 ≤ Omg t := (Omg_sum h k).nonneg fun _ => by positivity

theorem Omg_mono {s t : ℝ} (h : 0 ≤ s) (l : s ≤ t) (k : t < 1) : Omg s ≤ Omg t :=
  hasSum_le (fun _ => by gcongr) (Omg_sum h (l.trans_lt k)) (Omg_sum (h.trans l) k)

theorem Omg_mono' {s t : ℝ} (h : 0 ≤ s) (l : s ≤ t) (m : s < 1) (k : t ≤ 1) : 1 - (1 - s) * Omg s ≤ 1 - (1 - t) * Omg t := by
  rcases k.eq_or_lt with rfl | k
  --> l : s ≤ 1;  k : 1 ≤ 1  ⊢ 1 - (1 - s) * Omg s ≤ 1 - (1 - 1) * Omg 1
  · nlinarith [Omg_pos h m]
  --> k : t < 1
  exact hasSum_le (fun _ => by gcongr) (Omg_sum' h m) (Omg_sum' (h.trans l) k)

def KL (x y : ℝ) : ℝ := x * (log x - log y) - x + y

theorem KL_sub {x D : ℝ} (h : 0 < D) (k : D < x) : KL x (x - D) = D * (D / x * Omg (D / x)) := by
  have := h.trans k
  --> this : 0 < x
  rw [KL, Omg, if_neg (by positivity), one_sub_div this.ne', log_div (by linarith) this.ne']; /-> ⊢ x * (log x - log (x - D)) - x + (x - D) = D * (D / x * ((-(log (x - D) - log x) - D / x) / (D / x) ^ 2)) -/ field

theorem KL_add {x D : ℝ} (h : 0 < D) (k : 0 ≤ x) : KL x (x + D) = D * (D / (x + D) * (1 - (1 - D / (x + D)) * Omg (D / (x + D)))) := by
  rcases k.eq_or_lt with rfl | k; /-> k : 0 ≤ 0  ⊢ KL 0 (0 + D) = D * (D / (0 + D) * (1 - (1 - D / (0 + D)) * Omg (D / (0 + D)))) -/ · simp [KL, h.ne']
  --> k : 0 < x
  rw [KL, Omg, if_neg (by positivity), one_sub_div (by positivity), add_sub_cancel_right, log_div k.ne' (by positivity)]; /-> ⊢ x * (log x - log (x + D)) - x + (x + D) = D * (D / (x + D) * (1 - x / (x + D) * ((-(log x - log (x + D)) - D / (x + D)) / (D / (x + D)) ^ 2))) -/ field

theorem MI_eq {a b c d D : ℝ} (ha : 0 ≤ a) (hb : 0 ≤ b) (hc : 0 ≤ c) (hd : 0 ≤ d) (p : 0 < D) (e : D = (a * d - b * c) / (a + b + (c + d))) :
    D < d ∧ D < a ∧ MI a b c d = KL d (d - D) + KL a (a - D) + KL c (c + D) + KL b (b + D) := by
  have : 0 < a * d / (a + b + (c + d)) := p.trans_le (by rw [e]; gcongr; /-> ⊢ a * d - b * c ≤ a * d -/ nlinarith)
  have A : 0 < a := ha.lt_of_ne (by rintro rfl; /-> ha : 0 ≤ 0;  e : D = (0 * d - b * c) / (0 + b + (c + d));  this : 0 < 0 * d / (0 + b + (c + d))  ⊢ False -/ simp at this)
  have B : 0 < d := hd.lt_of_ne (by rintro rfl; /-> hd : 0 ≤ 0;  e : D = (a * 0 - b * c) / (a + b + (c + 0));  this : 0 < a * 0 / (a + b + (c + 0))  ⊢ False -/ simp at this)
  have q {x u v} (h : x * (a + b + (c + d)) = u * v := by rw [e]; field) (hu : 0 < u := by positivity) (hv : 0 < v := by positivity) :
      0 < x ∧ log x = log u + log v - log (a + b + (c + d)) := by
    rw [eq_div_of_mul_eq (by positivity) h, log_div, log_mul, and_iff_left rfl] <;> positivity
  obtain ⟨p1, e1⟩ := @q (d - D) (c + d) (b + d) (by rw [e]; field) (by positivity) (by positivity)
  --> p1 : 0 < d - D;  e1 : log (d - D) = log (c + d) + log (b + d) - log (a + b + (c + d))
  obtain ⟨p2, e2⟩ := q (x := a - D) (u := a + b) (v := a + c)
  --> p2 : 0 < a - D;  e2 : log (a - D) = log (a + b) + log (a + c) - log (a + b + (c + d))
  refine ⟨by linarith, by linarith, ?_⟩
  --> ⊢ MI a b c d = KL d (d - D) + KL a (a - D) + KL c (c + D) + KL b (b + D)
  simp only [KL, e1, e2, (q (x := c + D) (u := c + d) (v := a + c)).2, (q (x := b + D) (u := a + b) (v := b + d)).2, MI, JJ, negMulLog]
  ring_nf

end
end

section -- Up.Gadget


/-! The refund of one split. -/
noncomputable section
open Finset Real Numerics Problem
set_option maxHeartbeats 200000

/-- `H ⇂ n` is the `n`th assertion. -/
macro:max H:term:max "⇂" n:num : term => do `(And.left $(← (List.range n.getNat).foldlM (fun t _ => `(And.right $t)) H))

theorem ratio_le (D) {p : ℕ} (h : (0 : ℝ) < p) : ratio D p ≤ 2 ^ 30 * (D / p : ℝ) := by
  grw [ratio, min_le_left]; split
  --> h✝ : D < 8589934592  ⊢ ↑(D * 1073741824 / p) ≤ 2 ^ 30 * (↑D / ↑p)
  · grw [div_le]; push_cast; /-> ⊢ ↑D * 1073741824 / ↑p ≤ 2 ^ 30 * (↑D / ↑p) -/ linarith [show D * 1073741824 / p = 2 ^ 30 * (D / p : ℝ) by ring]
  --> h✝ : ¬D < 8589934592  ⊢ ↑(D * 65536 / (p / 16384 + 1)) ≤ 2 ^ 30 * (↑D / ↑p)
  have : (p / 16384 : ℝ) ≤ (p / 16384 + 1 : ℕ) := by grw [Nat.cast_add, ← div_ge]; /-> ⊢ ↑p / 16384 ≤ ↑p / ↑16384 - 1 + ↑1 -/ simp
  grw [div_le, ← this]; push_cast; /-> ⊢ ↑D * 65536 / (↑p / 16384) ≤ 2 ^ 30 * (↑D / ↑p) -/ exact le_of_eq (by field)

def odd' (n : ℕ) : Bool := n % 2 = 1
theorem odd_eq {a b} : odd' a = odd' b ↔ a % 2 = b % 2 := by simp [odd']; /-> ⊢ (a % 2 = 1 ↔ b % 2 = 1) ↔ a % 2 = b % 2 -/ omega
theorem not_odd (a) : (!odd' a) = odd' (a + 1) := by grind [odd']

def II (a : ℕ → ℕ) (j : ℕ) : ℕ := a (2 * j + 1) / 16
def TT (a : ℕ → ℕ) (j : ℕ) : ℕ := II a j * 14 + a (2 * j)
def bit (y j : ℕ) : ℕ := y / 2 ^ j % 2
def stay (y : ℕ) (a : ℕ → ℕ) (t : ℕ) : ℕ := if t % 2 = 0 then II a (t / 2) else if t = 1 then 0 else TT a (t / 2 - 1) * bit y (t / 2 - 1)
def move (y : ℕ) (a : ℕ → ℕ) (t : ℕ) : ℕ := if t = 24 then 0 else if t % 2 = 0 then II a (t / 2 + 1) else TT a (t / 2) * (1 - bit y (t / 2))
def upto (g : ℕ → ℕ) : ℕ → ℕ | 0 => g 0 | n + 1 => upto g n + g (n + 1)
def UU (y : ℕ) (a : ℕ → ℕ) : ℕ := upto (fun j => TT a j * bit y j) 12
def tot (a : ℕ → ℕ) : ℕ := ∑ t ∈ range 26, a t
def fin' (f y c th E : ℕ) (a b : ℕ → ℕ) : ℕ := spread% 26 (spread% 26 (fin f y c th E) a) b
def go' (f n w x c th u E : ℕ) (a b : ℕ → ℕ) : ℕ := spread% 26 (spread% 26 (go f n w x c th u E) a) b

theorem fin_eq (f y c th E a b) : ∃ p q g : ℕ, fin' f y c th E a b =
    (let m a := ((if p < q then upto (TT a) 12 - UU y a else UU y a) + upto (II a) 12) / 32768
    let n a := ((if p < q then UU y a else upto (TT a) 12 - UU y a) + upto (II a) 12) / 32768
    mi (m a) (m b) (n a) (n b) ((E + 416) / 32768 + 5)) +
    if f = 0 then 0 else if g ≤ th then 0 else fin' (f - 1) y g th (E + 416) (stay y a) (stay y b) := by
  rw [fin', fin]
  simp only [fin', stay, UU, upto, TT, II, bit, Nat.reduceMod, Nat.reduceDiv, Nat.reduceSub, Nat.reduceAdd, Nat.reduceMul, Nat.reducePow, Nat.reduceEqDiff, reduceIte]
  exact ⟨_, _, _, rfl⟩

theorem fin8_eq (f y th) : ∀ c E a0 a1 a2 a3 a4 a5 a6 a7 a8 a9 b0 b1 b2 b3 b4 b5 b6 b7 b8 b9,
    fin8 f y c th E a0 a1 a2 a3 a4 a5 a6 a7 a8 a9 b0 b1 b2 b3 b4 b5 b6 b7 b8 b9 =
    fin f y c th E 0 0 0 0 0 0 0 0 0 0 0 0 0 0 0 0 a0 a1 a2 a3 a4 a5 a6 a7 a8 a9 0 0 0 0 0 0 0 0 0 0 0 0 0 0 0 0 b0 b1 b2 b3 b4 b5 b6 b7 b8 b9 := by
  induction f <;> intros <;> rw [fin8, fin] <;> simp only [*, Nat.zero_div, zero_mul, zero_add, Nat.add_sub_cancel, if_true]

theorem fin6_eq (f y th) : ∀ c E a0 a1 a2 a3 a4 a5 a6 a7 a8 a9 a10 a11 a12 a13 b0 b1 b2 b3 b4 b5 b6 b7 b8 b9 b10 b11 b12 b13,
    fin6 f y c th E a0 a1 a2 a3 a4 a5 a6 a7 a8 a9 a10 a11 a12 a13 b0 b1 b2 b3 b4 b5 b6 b7 b8 b9 b10 b11 b12 b13 =
    fin f y c th E 0 0 0 0 0 0 0 0 0 0 0 0 a0 a1 a2 a3 a4 a5 a6 a7 a8 a9 a10 a11 a12 a13 0 0 0 0 0 0 0 0 0 0 0 0 b0 b1 b2 b3 b4 b5 b6 b7 b8 b9 b10 b11 b12 b13 := by
  induction f <;> intros <;> rw [fin6, fin] <;> simp only [*, Nat.zero_div, zero_mul, zero_add, Nat.add_sub_cancel, if_true]

theorem same_lanes {n u x y a b} (h : n = 0 → lanes u x y = lanes u a b) : (if n = 0 then lanes u x y else lanes u a b) = lanes u a b := ite_eq_right_iff.2 h

theorem fin4_eq (f) : ∀ y c th E a0 a1 a2 a3 a4 a5 a6 a7 a8 a9 a10 a11 a12 a13 a14 a15 a16 a17 b0 b1 b2 b3 b4 b5 b6 b7 b8 b9 b10 b11 b12 b13 b14 b15 b16 b17,
    fin4 f y c th E a0 a1 a2 a3 a4 a5 a6 a7 a8 a9 a10 a11 a12 a13 a14 a15 a16 a17 b0 b1 b2 b3 b4 b5 b6 b7 b8 b9 b10 b11 b12 b13 b14 b15 b16 b17 =
    fin f y c th E 0 0 0 0 0 0 0 0 a0 a1 a2 a3 a4 a5 a6 a7 a8 a9 a10 a11 a12 a13 a14 a15 a16 a17 0 0 0 0 0 0 0 0 b0 b1 b2 b3 b4 b5 b6 b7 b8 b9 b10 b11 b12 b13 b14 b15 b16 b17 := …  -- left out, as it's much like another proof

theorem go4_eq (f) : ∀ n w x c th u E a0 a1 a2 a3 a4 a5 a6 a7 a8 a9 a10 a11 a12 a13 a14 a15 a16 a17 b0 b1 b2 b3 b4 b5 b6 b7 b8 b9 b10 b11 b12 b13 b14 b15 b16 b17,
    go4 f n w x c th u E a0 a1 a2 a3 a4 a5 a6 a7 a8 a9 a10 a11 a12 a13 a14 a15 a16 a17 b0 b1 b2 b3 b4 b5 b6 b7 b8 b9 b10 b11 b12 b13 b14 b15 b16 b17 =
    go f n w x c th u E 0 0 0 0 0 0 0 0 a0 a1 a2 a3 a4 a5 a6 a7 a8 a9 a10 a11 a12 a13 a14 a15 a16 a17 0 0 0 0 0 0 0 0 b0 b1 b2 b3 b4 b5 b6 b7 b8 b9 b10 b11 b12 b13 b14 b15 b16 b17 := by
  induction f <;> intros <;> rw [go4]
  all_goals
  refine ite_eq_left_iff.2 fun h => ?_
  obtain ⟨rfl, rfl⟩ := Nat.add_eq_zero_iff.1 (not_not.1 h)
  simp only [fin8_eq, fin4_eq, fin6_eq, ↓zero_mul, add_zero]
  rw [same_lanes, same_lanes]; rotate_left
  iterate 2 simp +contextual only [Nat.add_eq_zero_iff, implies_true]
  rw [go]; simp only [*, fin4_eq, Nat.zero_div, zero_mul, zero_add, add_zero, Nat.add_sub_cancel, if_true]

def norm' (x : ℕ) : ℕ := min (x % 8192) (8191 - x % 8192)

theorem go_eq (f n w x c th u E a b) : ∃ k g h : ℕ, go' f n w x c th u E a b =
    if n = 0 then min (fin' f (norm' x) k th E a b / u) 2147483647 + min (fin' f (4095 - norm' x) c th E a b / u) 2147483647 * 4294967296
    else if f = 0 then 0 else padd (if g = 0 then 0 else go' (f - 1) n w x (g + th) th u (E + 416) (stay (norm' x) a) (stay (norm' x) b))
      (if h = 0 then 0 else go' (f - 1) (n - 1) (suf w) (x / 2) (h + th) th u (E + 416 + II a 0 + II b 0) (move (norm' x) a) (move (norm' x) b)) := by
  rw [go', go]
  simp only [↓zero_mul, add_zero, lanes, go', fin', norm', stay, move, TT, II, bit, Nat.reduceMod, Nat.reduceDiv, Nat.reduceSub, Nat.reduceAdd, Nat.reduceMul, Nat.reducePow, Nat.reduceEqDiff, reduceIte]
  exact ⟨_, _, _, rfl⟩

theorem launch_eq (k w x th u) : launch k w x th u = go' 60 (wlen w) w x 140737488355328 th u (ge k) (ga k) (gb k) :=
  ite_eq_right_iff.2 (by simp +contextual only [lags, go4_eq, Nat.add_eq_zero_iff, implies_true])

theorem tots {y} (h : y < 4096) (a) : UU y a + upto (II a) 12 = tot (stay y a) ∧
    upto (TT a) 12 - UU y a + upto (II a) 12 = tot (move y a) + II a 0 ∧ tot a ≤ tot (stay y a) + (tot (move y a) + II a 0) + 208 := by
  have z : bit y 12 = 0 := by simp [bit]; /-> ⊢ y / 4096 % 2 = 0 -/ omega
  have u (g) : upto g 12 = ∑ j ∈ range 13, g j := by simp [upto, sum_range_succ]
  have : upto (TT a) 12 = UU y a + upto (fun j => TT a j * (1 - bit y j)) 12 := by
    simp only [UU, u, ← sum_add_distrib, ← mul_add, show ∀ j, bit y j + (1 - bit y j) = 1 by grind [bit], mul_one]
  have : tot a ≤ ∑ j ∈ range 13, (TT a j + II a j + II a j + 16) := by
    rw [show tot a = ∑ j ∈ range 13, (a (2 * j) + a (2 * j + 1)) by simp [tot, sum_range_succ, add_assoc]]
    --> ⊢ ∑ j ∈ range 13, (a (2 * j) + a (2 * j + 1)) ≤ ∑ j ∈ range 13, (TT a j + II a j + II a j + 16)
    exact sum_le_sum fun j _ => by unfold TT II; /-> j : ℕ;  x✝ : j ∈ range 13  ⊢ a (2 * j) + a (2 * j + 1) ≤ a (2 * j + 1) / 16 * 14 + a (2 * j) + a (2 * j + 1) / 16 + a (2 * j + 1) / 16 + 16 -/ omega
  simp only [sum_add_distrib, sum_const, card_range, smul_eq_mul, ← u (TT a), ← u (II a)] at this
  --> this : tot a ≤ upto (TT a) 12 + upto (II a) 12 + upto (II a) 12 + 13 * 16
  have : UU y a + upto (II a) 12 = tot (stay y a) := by simp [UU, upto, tot, sum_range_succ, stay, z]; ring
  have : upto (fun j => TT a j * (1 - bit y j)) 12 + upto (II a) 12 = tot (move y a) + II a 0 := by simp [upto, tot, sum_range_succ, move]; ring
  omega

theorem ms_nat {a : ℕ → ℕ} {z} : Ms (mix (a ·) z) := ms_mix z

structure Near (z : Word) (f : Word → ℝ) (a : ℕ → ℕ) (e : ℝ) : Prop where
  ms : Ms f
  le : ∀ y, mix (a ·) z y ≤ f y
  ge : ∑' y, f y ≤ tot a + e

def Within (a : ℕ) (x e : ℝ) : Prop := a ≤ x ∧ x ≤ a + e

theorem Near.step {z f a e o y} (h : Near z f a e) (w : Win z (fun j => odd' (o + y / 2 ^ j)) 13) (l : y < 4096) :
    Near z (dv (!odd' o) f) (stay y a) (e + 208) ∧ Near z.tail (dv (odd' o) f) (move y a) (e + 208 + II a 0) ∧
    ∃ s, Within (UU y a + upto (II a) 12) (∑' v, dv (!odd' o) f v) s ∧
      Within (upto (TT a) 12 - UU y a + upto (II a) 12) (∑' v, dv (odd' o) f v) (e + 208 - s) := by
  have k (b) (k : ℕ → ℕ) (hk : ∀ j, k j = if odd' (o + y / 2 ^ j) = b then 1 else 0) (v) :
      ∑ j ∈ range 13, (II a j * channel (z.drop j) v + (TT a j * k j : ℕ) * May (channel (z.drop (j + 1))) v) ≤ dv b f v := by
    grw [dv, ← h.le, w.cons]
    --> ⊢ … ≤ ∑ j ∈ range 13, (↑(a (2 * j + 1)) / 16 * channel (List.drop j z) v + (if odd' (o + y / 2 ^ j) = b then ↑(a (2 * j)) + 7 / 8 * ↑(a (2 * j + 1)) else 0) * May (channel (List.drop (j + 1) z)) v)
    have this (j) : (II a j : ℝ) ≤ a (2 * j + 1) / 16 := div_le ..
    gcongr with j
    --> j : ℕ;  a✝ : j ∈ range 13  ⊢ 0 ≤ channel (List.drop j z) v
    exacts [(ms_ch _).1 _, this j, (ms_May _).1 _, by rw [hk]; split <;> simp [TT]; /-> h✝ : odd' (o + y / 2 ^ j) = b  ⊢ ↑(II a j) * 14 + ↑(a (2 * j)) ≤ ↑(a (2 * j)) + 7 / 8 * ↑(a (2 * j + 1)) -/ linarith [this j]]
  have s (v) : mix (stay y a ·) z v ≤ dv (!odd' o) f v := by
    grw [← k _ (bit y) (by grind [not_odd, odd_eq, bit]), mix_slots]
    --> ⊢ ∑ j ∈ range 13, (↑(stay y a (2 * j)) * channel (List.drop j z) v + ↑(stay y a (2 * j + 1)) * May (channel (List.drop j z)) v) ≤ ∑ j ∈ range 13, (↑(II a j) * channel (List.drop j z) v + ↑(TT a j * bit y j) * May (channel (List.drop (j + 1) z)) v)
    simp [sum_range_succ, stay, show bit y 12 = 0 by simp [bit]; omega]; linarith
  have m (v) : mix (move y a ·) z.tail v + II a 0 * channel z v ≤ dv (odd' o) f v := by
    grw [← k _ (1 - bit y ·) (by grind [odd_eq, bit]), mix_slots]
    --> ⊢ ∑ j ∈ range 13, (↑(move y a (2 * j)) * channel (List.drop j (List.tail z)) v + ↑(move y a (2 * j + 1)) * May (channel (List.drop j (List.tail z))) v) + ↑(II a 0) * channel z v ≤ ∑ j ∈ range 13, (↑(II a j) * channel (List.drop j z) v + ↑(TT a j * (1 - bit y j)) * May (channel (List.drop (j + 1) z)) v)
    simp [sum_range_succ, move]; linarith
  have S := ms_nat.su.tsum_le_tsum s h.ms.d.su
  --> S : ∑' (i : Word), mix (fun x => ↑(stay y a x)) z i ≤ ∑' (i : Word), dv (!odd' o) f i
  have M := (ms_nat.su.add ((ms_ch z).su.mul_left (II a 0 : ℝ))).tsum_le_tsum m h.ms.d.su
  --> M : ∑' (i : Word), (mix (fun x => ↑(move y a x)) (List.tail z) i + ↑(II a 0) * channel z i) ≤ ∑' (i : Word), dv (odd' o) f i
  rw [ms_nat.su.tsum_add ((ms_ch z).su.mul_left _), tsum_mul_left] at M
  --> M : ∑' (b : Word), mix (fun x => ↑(move y a x)) (List.tail z) b + ↑(II a 0) * ∑' (x : Word), channel z x ≤ ∑' (i : Word), dv (odd' o) f i
  obtain ⟨t1, t2, t3⟩ := tots l a
  --> t1 : UU y a + upto (II a) 12 = tot (stay y a)
  --> t2 : upto (TT a) 12 - UU y a + upto (II a) 12 = tot (move y a) + II a 0
  --> t3 : tot a ≤ tot (stay y a) + (tot (move y a) + II a 0) + 208
  rify at t3
  --> t3 : ↑(tot a) ≤ ↑(tot (stay y a)) + (↑(tot (move y a)) + ↑(II a 0)) + 208
  simp only [tsum_mix, tsum_ch, ← Nat.cast_sum, ← tot.eq_1] at S M
  --> S : ↑(tot (stay y a)) ≤ ∑' (i : Word), dv (!odd' o) f i
  --> M : ↑(tot (move y a)) + ↑(II a 0) * 1 ≤ ∑' (i : Word), dv (odd' o) f i
  have := h.ms.split (odd' o) ▸ h.ge
  --> this : f [] + (∑' (y : Word), dv (odd' o) f y + ∑' (y : Word), dv (!odd' o) f y) ≤ ↑(tot a) + e
  have := h.ms.1 []
  --> this : 0 ≤ f []
  refine ⟨⟨h.ms.d, s, by linarith⟩, ⟨h.ms.d, fun v => by linarith [m v, ((ms_ch z).mul (II a 0) (by simp)).1 v], by linarith⟩,
    ∑' v, dv (!odd' o) f v - tot (stay y a), ?_⟩
  --> ⊢ Within (UU y a + upto (II a) 12) (∑' (v : Word), dv (!odd' o) f v) (∑' (v : Word), dv (!odd' o) f v - ↑(tot (stay y a))) ∧ Within … (∑' (v : Word), dv (odd' o) f v) (e + 208 - (∑' (v : Word), dv (!odd' o) f v - ↑(tot (stay y a))))
  rw [t1, t2, Within, Within]; push_cast; /-> ⊢ (↑(tot (stay y a)) ≤ ∑' (v : Word), dv (!odd' o) f v ∧ ∑' (v : Word), dv (!odd' o) f v ≤ ↑(tot (stay y a)) + …) ∧ ↑(tot (move y a)) + ↑(II a 0) ≤ ∑' (v : Word), dv (odd' o) f v ∧ ∑' (v : Word), dv (odd' o) f v ≤ ↑(tot (move y a)) + ↑(II a 0) + … -/ grind

def Val : ℕ → ℕ → Word → (Word → ℝ) → (Word → ℝ) → ℝ
  | 0, _, _, _, _ => 0
  | k + 1, n, z, f, g => let c := z[12]?.getD false
    (if n = 0 then first c f g else Val k (n - 1) z.tail (dv c f) (dv c g)) + Val k n z (dv (!c) f) (dv (!c) g)

theorem first_pos {f g} (h : Ms f) (k : Ms g) (c) : 0 ≤ first c f g :=
  MI_pos (tsum_nonneg h.d.1) (tsum_nonneg k.d.1) (tsum_nonneg h.d.1) (tsum_nonneg k.d.1)

theorem Val_pos {f g} (h : Ms f) (k : Ms g) (m n z) : 0 ≤ Val m n z f g := by
  induction m generalizing n z f g with
  --> ⊢ 0 ≤ Val 0 n z f g
  | zero => rfl
  --> ih : ∀ {f g : Word → ℝ}, Ms f → Ms g → ∀ (n : ℕ) (z : Word), 0 ≤ Val m n z f g
  --> ⊢ 0 ≤ Val (m + 1) n z f g
  | succ m ih => exact add_nonneg (ite_nonneg (first_pos h k _) (ih h.d k.d ..)) (ih h.d k.d ..)

theorem Val_sum {f g} (h : Ms f) (k : Ms g) (m M z) : ∑ n ∈ range M, Val m n z f g ≤ Info f g := by
  induction m generalizing M z f g with
  --> ⊢ ∑ n ∈ range M, Val 0 n z f g ≤ Info f g
  | zero => simpa [Val] using h.Info_pos k
  | succ m ih =>
    --> ih : ∀ {f g : Word → ℝ}, Ms f → Ms g → ∀ (M : ℕ) (z : Word), ∑ n ∈ range M, Val m n z f g ≤ Info f g
    --> ⊢ ∑ n ∈ range M, Val (m + 1) n z f g ≤ Info f g
    obtain _ | M := M; /-> ⊢ ∑ n ∈ range 0, Val (m + 1) n z f g ≤ Info f g -/ · exact h.Info_pos k
    --> ⊢ ∑ n ∈ range (M + 1), Val (m + 1) n z f g ≤ Info f g
    simp only [Val, sum_add_distrib]
    --> ⊢ (∑ x ∈ range (M + 1), if x = 0 then first (z[12]?.getD false) f g else Val m (x - 1) (List.tail z) (dv (z[12]?.getD false) f) (dv (z[12]?.getD false) g)) + ∑ x ∈ range (M + 1), Val m x z (dv (!z[12]?.getD false) f) (dv (!z[12]?.getD false) g) ≤ Info f g
    grw [ih h.d k.d, ← h.chain k (z[12]?.getD false), sum_range_succ']
    simp; /-> ⊢ ∑ x ∈ range M, Val m x (List.tail z) (dv (z[12]?.getD false) f) (dv (z[12]?.getD false) g) + first (z[12]?.getD false) f g ≤ first (z[12]?.getD false) f g + Info (dv (z[12]?.getD false) f) (dv (z[12]?.getD false) g) -/ grw [ih h.d k.d, add_comm]

def Pays (s x u : ℕ) (v : ℝ) : Prop := x % 4294967296 < 2147483648 ∧ (lane s x * u : ℕ) ≤ v

theorem Pays.le {s x u v w} (h : Pays s x u v) (k : v ≤ w) : Pays s x u w := ⟨h.1, h.2.trans k⟩
theorem Pays.pos {s x u v} (h : Pays s x u v) : 0 ≤ v := (Nat.cast_nonneg _).trans h.2
theorem Pays.zero {s u v} (h : 0 ≤ v) : Pays s 0 u v := by simpa [Pays, lane]
theorem Pays.ite {s x u v p} [Decidable p] (h : Pays s x u v) : Pays s (if p then 0 else x) u v := by split; /-> h✝ : p  ⊢ Pays s 0 u v -/ exacts [.zero h.pos, h]

theorem Pays.add {s x y u v w} (h : Pays s x u v) (k : Pays s y u w) : Pays s (padd x y) u (v + w) := by
  unfold padd; split; swap; /-> h✝ : ¬(x + y) % 4294967296 < 2147483648  ⊢ Pays s x u (v + w) -/ · exact h.le (by simp [k.pos])
  --> h✝ : (x + y) % 4294967296 < 2147483648  ⊢ Pays s (x + y) u (v + w)
  have : lane s (x + y) ≤ lane s x + lane s y := by have := h.1; have := k.1; unfold lane; /-> this✝ : x % 4294967296 < 2147483648;  this : y % 4294967296 < 2147483648  ⊢ (if s = 0 then (x + y) % 4294967296 else (x + y) / 4294967296 % 4294967296) ≤ (if s = 0 then x % 4294967296 else x / 4294967296 % 4294967296) + if s = 0 then y % 4294967296 else y / 4294967296 % 4294967296 -/ split <;> omega
  exact ⟨‹_›, by grw [this, add_mul, Nat.cast_add, h.2, k.2]⟩

variable (H : Facts)
include H

theorem cell_le {D p : ℕ} {t : ℝ} (h : (0 : ℝ) < p) (l : D / p ≤ t) :
    (t < 1 → ratio D p * omp (ratio D p / 32768) ≤ 2 ^ 30 * t * (1048576 * Omg t)) ∧
    (t ≤ 1 → ratio D p * omn (ratio D p / 32768) ≤ 2 ^ 30 * t * (1048576 * (1 - (1 - t) * Omg t))) := by
  have r := ratio_le D h
  --> r : ↑(ratio D p) ≤ 2 ^ 30 * (↑D / ↑p)
  have : ratio D p ≤ 1073741824 := by rw [ratio]; /-> ⊢ min (if D < 8589934592 then D * 1073741824 / p else D * 65536 / (p / 16384 + 1)) 1073741824 ≤ 1073741824 -/ exact min_le_right ..
  generalize ratio D p = x at *
  --> x : ℕ;  r : ↑x ≤ 2 ^ 30 * (↑D / ↑p);  this : x ≤ 1073741824
  --> ⊢ (t < 1 → ↑x * ↑(omp (x / 32768)) ≤ 2 ^ 30 * t * (1048576 * Omg t)) ∧ (t ≤ 1 → ↑x * ↑(omn (x / 32768)) ≤ …)
  obtain ⟨a, b⟩ := H⇂5 (x / 32768) (by omega)
  --> a : ↑(omp (x / 32768)) ≤ 1048576 * omg (min (x / 32768) 32767)
  --> b : ↑(omn (x / 32768)) ≤ 1048576 * (1 - (1 - ↑(min (x / 32768) 32767) / 32768) * omg (min (x / 32768) 32767))
  have j : min (x / 32768) 32767 * 32768 ≤ x ∧ min (x / 32768) 32767 < 32768 := by omega
  generalize min (x / 32768) 32767 = i at *
  --> i : ℕ;  a : ↑(omp (x / 32768)) ≤ 1048576 * omg i
  --> b : ↑(omn (x / 32768)) ≤ 1048576 * (1 - (1 - ↑i / 32768) * omg i);  j : i * 32768 ≤ x ∧ i < 32768
  rify at j
  --> j : ↑i * 32768 ≤ ↑x ∧ ↑i < 32768
  rw [show omg i = Omg (i / 32768) by simp [omg, Omg]] at a b
  --> a : ↑(omp (x / 32768)) ≤ 1048576 * Omg (↑i / 32768)
  --> b : ↑(omn (x / 32768)) ≤ 1048576 * (1 - (1 - ↑i / 32768) * Omg (↑i / 32768))
  have A : (i / 32768 : ℝ) ≤ t := by linarith
  grw [l] at r
  --> r : ↑x ≤ 2 ^ 30 * t
  refine ⟨fun k => ?_, fun k => ?_⟩ <;> refine mul_le_mul r ?_ (by simp) ((Nat.cast_nonneg _).trans r)
  --> k : t < 1  ⊢ ↑(omp (x / 32768)) ≤ 1048576 * Omg t
  · grw [a, Omg_mono (by positivity) A k]
  --> k : t ≤ 1  ⊢ ↑(omn (x / 32768)) ≤ 1048576 * (1 - (1 - t) * Omg t)
  · grw [b, Omg_mono' (by positivity) A (by linarith) k]

theorem cells_le {a b c d E D : ℕ} {A B C F : ℝ} (ha : a ≤ A) (hb : b ≤ B) (hc : c ≤ C) (hd : d ≤ F) (e : A + B + C + F ≤ a + b + c + d + E)
    (h : 0 < D → D + E ≤ ((a * d - b * c) / (a + b + (c + d)) : ℝ)) : cells (d + E) (a + E) (c + E) (b + E) D ≤ 32 * MI A B C F := by
  have p {n : ℕ} {x : ℝ} (h : n ≤ x) : 0 ≤ x := n.cast_nonneg.trans h
  rcases D.eq_zero_or_pos with rfl | z
  --> h : 0 < 0 → ↑0 + ↑E ≤ (↑a * ↑d - ↑b * ↑c) / (↑a + ↑b + (↑c + ↑d))
  --> ⊢ ↑(cells (d + E) (a + E) (c + E) (b + E) 0) ≤ 32 * MI A B C F
  · simpa [cells] using MI_pos (p ha) (p hb) (p hc) (p hd)
  --> z : D > 0
  specialize h z
  --> h : ↑D + ↑E ≤ (↑a * ↑d - ↑b * ↑c) / (↑a + ↑b + (↑c + ↑d))
  rify at z
  --> z : 0 < ↑D
  have m : (0 : ℝ) < a + b + (c + d) := lt_of_le_of_ne' (by positivity) fun k => by rw [k, div_zero] at h; /-> h : ↑D + ↑E ≤ 0;  k : ↑a + ↑b + (↑c + ↑d) = 0  ⊢ False -/ linarith [p (n := E) le_rfl]
  rw [le_div_iff₀ m] at h
  --> h : (↑D + ↑E) * (↑a + ↑b + (↑c + ↑d)) ≤ ↑a * ↑d - ↑b * ↑c
  have k : (D + E : ℝ) ≤ d := le_of_mul_le_mul_right (h.trans (by rw [← sub_nonneg]; ring_nf; positivity)) m
  have l : D ≤ (A * F - B * C) / (A + B + (C + F)) := by
    rw [le_div_iff₀ (by linarith)]
    --> ⊢ ↑D * (A + B + (C + F)) ≤ A * F - B * C
    have s : 0 ≤ A + B + C + F - (a + b + c + d) := by linarith
    have t : A + B + C + F - (a + b + c + d) ≤ E := by linarith
    have x : B - b ≤ A + B + C + F - (a + b + c + d) := by linarith
    have y : C - c ≤ A + B + C + F - (a + b + c + d) := by linarith
    have u : b + C + d ≤ A + B + C + F := by linarith [p ha]
    have := p hc
    --> this : 0 ≤ C
    linear_combination h + mul_le_mul ha hd (by simp) (p ha) + mul_le_mul_of_nonneg_left k s + C * x + (b : ℝ) * y + mul_le_mul t u (by positivity) (by simp)
  generalize q : (A * F - B * C) / (A + B + (C + F)) = X at l
  --> X : ℝ;  q : (A * F - B * C) / (A + B + (C + F)) = X;  l : ↑D ≤ X
  have Z := z.trans_le l
  --> Z : 0 < X
  obtain ⟨x, y, q⟩ := MI_eq (p ha) (p hb) (p hc) (p hd) Z q.symm
  --> x : X < F;  y : X < A;  q : MI A B C F = KL F (F - X) + KL A (A - X) + KL C (C + X) + KL B (B + X)
  have P {x} (n : ℕ) (h : X < x) (k : x ≤ n) := (cell_le H (D := D) (t := X / x) ((Z.trans h).trans_le k) (by gcongr; linarith)).1 (by bound)
  --> P : ∀ {x : ℝ} (n : ℕ), X < x → x ≤ ↑n → ↑(ratio D n) * ↑(omp (ratio D n / 32768)) ≤ 2 ^ 30 * (X / x) * (1048576 * Omg (X / x))
  have Q {x : ℝ} (n : ℕ) (h : 0 ≤ x) (k : x ≤ n) := (cell_le H (D := D) (p := n + D) (t := X / (x + X)) (by push_cast; /-> x : ℝ;  n : ℕ;  h : 0 ≤ x;  k : x ≤ ↑n  ⊢ 0 < ↑n + ↑D -/ positivity)
    (by push_cast; field_simp; nlinarith)).2 (by bound)
  --> Q : ∀ {x : ℝ} (n : ℕ), 0 ≤ x → x ≤ ↑n → ↑(ratio D (n + D)) * ↑(omn (ratio D (n + D) / 32768)) ≤ 2 ^ 30 * (X / (x + X)) * (1048576 * (1 - (1 - X / (x + X)) * Omg (X / (x + X))))
  simp only [cells, ← ratio.eq_1, split_mul]
  --> ⊢ ↑(D * ((ratio D (d + E) * omp (ratio D (d + E) / 32768) + ratio D (a + E) * omp (ratio D (a + E) / 32768) + ratio D (c + E + D) * omn (ratio D (c + E + D) / 32768) + ratio D (b + E + D) * omn (ratio D (b + E + D) / 32768)) / 1048576) / 1048576 / 32) ≤ 32 * MI A B C F
  grw [div_le, div_le, Nat.cast_mul, div_le, l]
  --> ⊢ X * (↑… / ↑1048576) / ↑1048576 / ↑32 ≤ 32 * MI A B C F
  push_cast
  --> ⊢ X * ((↑(ratio D (d + E)) * ↑(omp (ratio D (d + E) / 32768)) + ↑(ratio D (a + E)) * ↑(omp (ratio D (a + E) / 32768)) + ↑(ratio D (c + E + D)) * ↑(omn (ratio D (c + E + D) / 32768)) + ↑(ratio D (b + E + D)) * ↑(omn (ratio D (b + E + D) / 32768))) / 1048576) / 1048576 / 32 ≤ 32 * MI A B C F
  grw [P _ x, P _ y, Q _ (p hc), Q _ (p hb), q, KL_sub Z x, KL_sub Z y, KL_add Z (p hc), KL_add Z (p hb)]
  all_goals push_cast; linarith

theorem mi_le {a b c d E : ℕ} {A B C F : ℝ} (ha : a ≤ A) (hb : b ≤ B) (hc : c ≤ C) (hd : d ≤ F) (h : A + B + C + F ≤ a + b + c + d + E) :
    mi a b c d E ≤ 32 * MI A B C F := by
  unfold mi; extract_lets m x e
  --> m x e : ℕ
  --> ⊢ ↑(cells ((if e < d then d else c) + E) ((if e < d then a else b) + E) ((if e < d then c else d) + E) ((if e < d then b else a) + E) (max d e - min d e - ((c + d) / 4294967296 + 3 + E))) ≤ 32 * MI A B C F
  have k : (e : ℝ) ≤ (c + d) * ((b + d) / m) ∧ (c + d) * ((b + d) / m) ≤ (e + (c + d) / 4294967296 + 2 : ℝ) := by
    have q : x / m * 65536 + x % m * 65536 / m = 4294967296 * (b + d) / m := by rw [split_mul]; congr 1; /-> ⊢ x * 65536 = 4294967296 * (b + d) -/ omega
    have r : e = (c + d) * (4294967296 * (b + d) / m) / 4294967296 := by rw [← q, mul_add, ← mul_assoc]; /-> ⊢ e = ((c + d) * (x / m) * 65536 + (c + d) * (x % m * 65536 / m)) / 4294967296 -/ omega
    rw [r]; constructor
    --> ⊢ ↑((c + d) * (4294967296 * (b + d) / m) / 4294967296) ≤ (↑c + ↑d) * ((↑b + ↑d) / ↑m)
    · grw [div_le, Nat.cast_mul, div_le]; push_cast; /-> ⊢ (↑c + ↑d) * (4294967296 * (↑b + ↑d) / ↑m) / 4294967296 ≤ (↑c + ↑d) * ((↑b + ↑d) / ↑m) -/ exact le_of_eq (by ring)
    --> ⊢ (↑c + ↑d) * ((↑b + ↑d) / ↑m) ≤ ↑((c + d) * (4294967296 * (b + d) / m) / 4294967296) + (↑c + ↑d) / 4294967296 + 2
    · grw [← div_ge, Nat.cast_mul, ← div_ge]; push_cast; rw [← sub_nonneg]; ring_nf; /-> ⊢ 0 ≤ 1 -/ simp
  have q : ((a * d - b * c) / (a + b + (c + d)) : ℝ) = d - (c + d) * ((b + d) / m) := by
    by_cases z : m = 0; /-> z : m = 0 -/ · simp [show c = 0 by omega, show d = 0 by omega]
    --> z : ¬m = 0
    rify [m] at z ⊢; /-> z : ¬↑a + ↑b + (↑c + ↑d) = 0  ⊢ (↑a * ↑d - ↑b * ↑c) / (↑a + ↑b + (↑c + ↑d)) = ↑d - (↑c + ↑d) * ((↑b + ↑d) / (↑a + ↑b + (↑c + ↑d))) -/ field
  clear_value e m
  have := div_ge (c + d) 4294967296
  --> this : ↑(c + d) / ↑4294967296 - 1 ≤ ↑((c + d) / 4294967296)
  generalize (c + d) / 4294967296 = s at *
  --> s : ℕ;  this : ↑(c + d) / ↑4294967296 - 1 ≤ ↑s
  --> ⊢ ↑(cells ((if e < d then d else c) + E) ((if e < d then a else b) + E) ((if e < d then c else d) + E) ((if e < d then b else a) + E) (max d e - min d e - (s + 3 + E))) ≤ 32 * MI A B C F
  generalize hD : max d e - min d e - (s + 3 + E) = D
  --> D : ℕ;  hD : max d e - min d e - (s + 3 + E) = D
  --> ⊢ ↑(cells ((if e < d then d else c) + E) ((if e < d then a else b) + E) ((if e < d then c else d) + E) ((if e < d then b else a) + E) D) ≤ 32 * MI A B C F
  push_cast at this
  --> this : (↑c + ↑d) / 4294967296 - 1 ≤ ↑s
  split
  --> h✝ : e < d  ⊢ ↑(cells (d + E) (a + E) (c + E) (b + E) D) ≤ 32 * MI A B C F
  · refine cells_le H ha hb hc hd h fun z => ?_
    --> z : 0 < D  ⊢ ↑D + ↑E ≤ (↑a * ↑d - ↑b * ↑c) / (↑a + ↑b + (↑c + ↑d))
    have : D + s + 3 + E + e = d := by omega
    rify at this; /-> this : ↑D + ↑s + 3 + ↑E + ↑e = ↑d -/ linarith
  --> h✝ : ¬e < d  ⊢ ↑(cells (c + E) (b + E) (d + E) (a + E) D) ≤ 32 * MI A B C F
  rw [MI_swap]
  --> ⊢ ↑(cells (c + E) (b + E) (d + E) (a + E) D) ≤ 32 * MI B A F C
  refine cells_le H hb ha hd hc (by linarith) fun z => ?_
  --> z : 0 < D  ⊢ ↑D + ↑E ≤ (↑b * ↑c - ↑a * ↑d) / (↑b + ↑a + (↑d + ↑c))
  have : D + E + d ≤ e := by omega
  rify at this; /-> this : ↑D + ↑E + ↑d ≤ ↑e -/ linear_combination this + k.1 + q

theorem mi_within {a b c d E : ℕ} {A B C F p q r s : ℝ} (ha : Within a A p) (hb : Within b B q) (hc : Within c C r) (hd : Within d F s)
    (h : p + q + r + s ≤ E) : mi (a / 32768) (b / 32768) (c / 32768) (d / 32768) (E / 32768 + 5) ≤ MI A B C F / 1024 := by
  have l {a A p} (h : Within a A p) : (a / 32768 : ℕ) ≤ 1 / 32768 * A := by grw [div_le]; push_cast; /-> ⊢ ↑a / 32768 ≤ 1 / 32768 * A -/ linarith [h.1]
  grw [mi_le H (l ha) (l hb) (l hc) (l hd), MI_mul]; /-> ⊢ 32 * (1 / 32768 * MI A B C F) ≤ MI A B C F / 1024 -/ · linarith
  --> ⊢ 1 / 32768 * A + 1 / 32768 * B + 1 / 32768 * C + 1 / 32768 * F ≤ ↑(a / 32768) + ↑(b / 32768) + ↑(c / 32768) + ↑(d / 32768) + ↑(E / 32768 + 5)
  grw [Nat.cast_add, ← div_ge, ← div_ge, ← div_ge, ← div_ge, ← div_ge, ha.2, hb.2, hc.2, hd.2]; push_cast; /-> ⊢ 1 / 32768 * (↑a + p) + 1 / 32768 * (↑b + q) + 1 / 32768 * (↑c + r) + 1 / 32768 * (↑d + s) ≤ ↑a / 32768 - 1 + (↑b / 32768 - 1) + (↑c / 32768 - 1) + (↑d / 32768 - 1) + (↑E / 32768 - 1 + 5) -/ linarith

theorem fin_le {z f g a b p q o y} {E : ℕ} (h : Near z f a p) (k : Near z g b q) (e : p + q ≤ E) (w : Win z (fun j => odd' (o + y / 2 ^ j)) 13)
    (l : y < 4096) (m c th) : fin' m y c th E a b ≤ Val (m + 1) 0 z f g / 1024 := by
  induction m using Nat.strong_induction_on generalizing f g a b p q E c with | _ m ih => ?_
  --> ih : ∀ m_1 < m, ∀ {f g : Word → ℝ} {a b : ℕ → ℕ} {p q : ℝ} {E : ℕ}, Near z f a p → Near z g b q → p + q ≤ ↑E → ∀ (c : ℕ), ↑(fin' m_1 y c th E a b) ≤ Val (m_1 + 1) 0 z f g / 1024
  obtain ⟨i, j, c, x⟩ := fin_eq m y c th E a b
  --> i j : ℕ
  --> x : fin' m y c✝ th E a b = (have m := fun a => ((if i < j then upto (TT a) 12 - UU y a else UU y a) + upto (II a) 12) / 32768; have n := fun a => ((if i < j then UU y a else upto (TT a) 12 - UU y a) + upto (II a) 12) / 32768; mi (m a) (m b) (n a) (n b) ((E + 416) / 32768 + 5)) + if m = 0 then 0 else if c ≤ th then 0 else fin' (m - 1) y c th (E + 416) (stay y a) (stay y b)
  --> ⊢ ↑(fin' m y c✝ th E a b) ≤ Val (m + 1) 0 z f g / 1024
  obtain ⟨h, -, s, h1, h2⟩ := h.step w l
  --> h : Near z (dv (!odd' o) f) (stay y a) (p + 208);  s : ℝ
  --> h1 : Within (UU y a + upto (II a) 12) (∑' (v : Word), dv (!odd' o) f v) s
  --> h2 : Within (upto (TT a) 12 - UU y a + upto (II a) 12) (∑' (v : Word), dv (odd' o) f v) (p + 208 - s)
  obtain ⟨k, -, t, k1, k2⟩ := k.step w l
  --> k : Near z (dv (!odd' o) g) (stay y b) (q + 208);  t : ℝ
  --> k1 : Within (UU y b + upto (II b) 12) (∑' (v : Word), dv (!odd' o) g v) t
  --> k2 : Within (upto (TT b) 12 - UU y b + upto (II b) 12) (∑' (v : Word), dv (odd' o) g v) (q + 208 - t)
  simp only [x, Val, w 12 (by simp), Nat.reducePow, Nat.div_eq_of_lt l, add_zero, Option.getD_some, if_true, Nat.cast_add, add_div]
  apply add_le_add
  --> ⊢ ↑(mi (((if i < j then upto (TT a) 12 - UU y a else UU y a) + upto (II a) 12) / 32768) (((if i < j then upto (TT b) 12 - UU y b else UU y b) + upto (II b) 12) / 32768) (((if i < j then UU y a else upto (TT a) 12 - UU y a) + upto (II a) 12) / 32768) (((if i < j then UU y b else upto (TT b) 12 - UU y b) + upto (II b) 12) / 32768) ((E + 416) / 32768 + 5)) ≤ first (odd' o) f g / 1024
  · split
    --> h✝ : i < j
    --> ⊢ ↑(mi ((upto (TT a) 12 - UU y a + upto (II a) 12) / 32768) ((upto (TT b) 12 - UU y b + upto (II b) 12) / 32768) ((UU y a + upto (II a) 12) / 32768) ((UU y b + upto (II b) 12) / 32768) ((E + 416) / 32768 + 5)) ≤ first (odd' o) f g / 1024
    · exact mi_within H h2 k2 h1 k1 (by push_cast; /-> ⊢ p + 208 - s + (q + 208 - t) + s + t ≤ ↑E + 416 -/ linarith)
    --> h✝ : ¬i < j
    --> ⊢ ↑(mi ((UU y a + upto (II a) 12) / 32768) ((UU y b + upto (II b) 12) / 32768) ((upto (TT a) 12 - UU y a + upto (II a) 12) / 32768) ((upto (TT b) 12 - UU y b + upto (II b) 12) / 32768) ((E + 416) / 32768 + 5)) ≤ first (odd' o) f g / 1024
    · rw [first, MI_comm]; /-> ⊢ … ≤ MI (∑' (y : Word), dv (!odd' o) f y) (∑' (y : Word), dv (!odd' o) g y) (∑' (y : Word), dv (odd' o) f y) (∑' (y : Word), dv (odd' o) g y) / 1024 -/ exact mi_within H h1 k1 h2 k2 (by push_cast; /-> ⊢ s + t + (p + 208 - s) + (q + 208 - t) ≤ ↑E + 416 -/ linarith)
  --> ⊢ ↑(if m = 0 then 0 else if c ≤ th then 0 else fin' (m - 1) y c th (E + 416) (stay y a) (stay y b)) ≤ Val m 0 z (dv (!odd' o) f) (dv (!odd' o) g) / 1024
  have := Val_pos h.ms k.ms m 0 z
  --> this : 0 ≤ Val m 0 z (dv (!odd' o) f) (dv (!odd' o) g)
  split_ifs; /-> h✝ : m = 0  ⊢ ↑0 ≤ Val m 0 z (dv (!odd' o) f) (dv (!odd' o) g) / 1024 -/ iterate 2 push_cast; positivity
  --> h✝¹ : ¬m = 0;  h✝ : ¬c ≤ th
  --> ⊢ ↑(fin' (m - 1) y c th (E + 416) (stay y a) (stay y b)) ≤ Val m 0 z (dv (!odd' o) f) (dv (!odd' o) g) / 1024
  grw [ih _ (by omega) h k (by push_cast; linarith), Nat.sub_one_add_one ‹_›]

theorem go_le {z f g a b p q o x n s} {E : ℕ} (h : Near z f a p) (k : Near z g b q) (e : p + q ≤ E) (hs : s < 2)
    (W : Win z (fun j => odd' (o + x / 2 ^ j + if j = n + 12 then s else 0)) (n + 13)) (m w c th u) :
    Pays s (go' m n w x c th u E a b) u (Val (m + 1) n z f g / 1024) := by
  induction m using Nat.strong_induction_on generalizing z f g a b p q E c x n w with | _ m ih => ?_
  --> ih : ∀ m_1 < m, ∀ {z : Word} {f g : Word → ℝ} {a b : ℕ → ℕ} {p q : ℝ} {x n E : ℕ}, Near z f a p → Near z g b q → p + q ≤ ↑E → Win z (fun j => odd' (o + x / 2 ^ j + if j = n + 12 then s else 0)) (n + 13) → ∀ (w c : ℕ), Pays s (go' m_1 n w x c th u E a b) u (Val (m_1 + 1) n z f g / 1024)
  obtain ⟨i, j, c', r⟩ := go_eq m n w x c th u E a b
  --> i j c' : ℕ
  have l : norm' x < 4096 := by unfold norm'; /-> ⊢ min (x % 8192) (8191 - x % 8192) < 4096 -/ omega
  have N (j) (h : j < 13) : (x / 4096 + norm' x / 2 ^ j) % 2 = x / 2 ^ j % 2 := by unfold norm'; /-> ⊢ (x / 4096 + min (x % 8192) (8191 - x % 8192) / 2 ^ j) % 2 = x / 2 ^ j % 2 -/ interval_cases j <;> omega
  rw [r]; clear r
  generalize norm' x = y at *
  --> y : ℕ;  l : y < 4096;  N : ∀ j < 13, (x / 4096 + y / 2 ^ j) % 2 = x / 2 ^ j % 2
  --> ⊢ Pays s (if n = 0 then min (fin' m y i th E a b / u) 2147483647 + min (fin' m (4095 - y) c th E a b / u) 2147483647 * 4294967296 else if m = 0 then 0 else padd (if j = 0 then 0 else go' (m - 1) n w x (j + th) th u (E + 416) (stay y a) (stay y b)) (if c' = 0 then 0 else go' (m - 1) (n - 1) (suf w) (x / 2) (c' + th) th u (E + 416 + II a 0 + II b 0) (move y a) (move y b))) u (Val (m + 1) n z f g / 1024)
  split
  --> h✝ : n = 0  ⊢ Pays s (… + …) u (Val (m + 1) n z f g / 1024)
  · subst n
    --> W : Win z (fun j => odd' (o + x / 2 ^ j + if j = 0 + 12 then s else 0)) (0 + 13)
    --> ⊢ Pays s … u (Val (m + 1) 0 z f g / 1024)
    have P (a b) : Pays s (min (a / u) 2147483647 + min (b / u) 2147483647 * 4294967296) u (if s = 0 then a else b : ℕ) := by
      have A := le_min_iff.1 (le_refl (min (a / u) 2147483647))
      --> A : min (a / u) 2147483647 ≤ a / u ∧ min (a / u) 2147483647 ≤ 2147483647
      have B := le_min_iff.1 (le_refl (min (b / u) 2147483647))
      --> B : min (b / u) 2147483647 ≤ b / u ∧ min (b / u) 2147483647 ≤ 2147483647
      generalize min (a / u) _ = i, min (b / u) _ = j at *
      --> A : i ≤ a / u ∧ i ≤ 2147483647;  B : j ≤ b / u ∧ j ≤ 2147483647
      --> ⊢ Pays s (i + j * 4294967296) u ↑(if s = 0 then a else b)
      refine ⟨by omega, Nat.cast_le.2 (Nat.mul_le_of_le_div _ _ _ ?_)⟩
      --> ⊢ lane s (i + j * 4294967296) ≤ (if s = 0 then a else b) / u
      rw [lane]; /-> ⊢ (if s = 0 then (i + j * 4294967296) % 4294967296 else (i + j * 4294967296) / 4294967296 % 4294967296) ≤ (if s = 0 then a else b) / u -/ split <;> omega
    refine (P ..).le ?_
    --> ⊢ ↑(if s = 0 then fin' m y i th E a b else fin' m (4095 - y) c th E a b) ≤ Val (m + 1) 0 z f g / 1024
    interval_cases s
    --> hs : 0 < 2
    --> ih : ∀ m_1 < m, ∀ {z : Word} {f g : Word → ℝ} {a b : ℕ → ℕ} {p q : ℝ} {x n E : ℕ}, Near z f a p → Near z g b q → p + q ≤ ↑E → Win z (fun j => odd' (o + x / 2 ^ j + if j = n + 12 then 0 else 0)) (n + 13) → ∀ (w c : ℕ), Pays 0 (go' m_1 n w x c th u E a b) u (Val (m_1 + 1) n z f g / 1024)
    --> W : Win z (fun j => odd' (o + x / 2 ^ j + if j = 0 + 12 then 0 else 0)) (0 + 13)
    --> P : ∀ (a b : ℕ), Pays 0 (min (a / u) 2147483647 + min (b / u) 2147483647 * 4294967296) u ↑(if 0 = 0 then a else b)
    --> ⊢ ↑(if 0 = 0 then fin' m y i th E a b else fin' m (4095 - y) c th E a b) ≤ Val (m + 1) 0 z f g / 1024
    · exact fin_le H h k e (o := o + x / 4096) (fun j l => (W j l).trans (by have := N j l; simp [odd_eq]; omega)) l m i th
    --> hs : 1 < 2
    --> ih : ∀ m_1 < m, ∀ {z : Word} {f g : Word → ℝ} {a b : ℕ → ℕ} {p q : ℝ} {x n E : ℕ}, Near z f a p → Near z g b q → p + q ≤ ↑E → Win z (fun j => odd' (o + x / 2 ^ j + if j = n + 12 then 1 else 0)) (n + 13) → ∀ (w c : ℕ), Pays 1 (go' m_1 n w x c th u E a b) u (Val (m_1 + 1) n z f g / 1024)
    --> W : Win z (fun j => odd' (o + x / 2 ^ j + if j = 0 + 12 then 1 else 0)) (0 + 13)
    --> P : ∀ (a b : ℕ), Pays 1 (min (a / u) 2147483647 + min (b / u) 2147483647 * 4294967296) u ↑(if 1 = 0 then a else b)
    --> ⊢ ↑(if 1 = 0 then fin' m y i th E a b else fin' m (4095 - y) c th E a b) ≤ Val (m + 1) 0 z f g / 1024
    · exact fin_le H h k e (o := o + x / 4096 + 1) (y := 4095 - y)
        (fun j l => (W j l).trans (by have := N j l; simp [odd_eq]; interval_cases j <;> simp <;> omega)) (by omega) m c th
  --> h✝ : ¬n = 0  ⊢ Pays s (if m = 0 then 0 else …) u (Val (m + 1) n z f g / 1024)
  split; /-> h✝ : m = 0  ⊢ Pays s 0 u (Val (m + 1) n z f g / 1024) -/ · exact .zero (by have := Val_pos h.ms k.ms (m + 1) n z; /-> this : 0 ≤ Val (m + 1) n z f g  ⊢ 0 ≤ Val (m + 1) n z f g / 1024 -/ positivity)
  --> h✝ : ¬m = 0  ⊢ Pays s (padd … …) u (Val (m + 1) n z f g / 1024)
  have V : Win z (fun j => odd' (o + x / 4096 + y / 2 ^ j)) 13 := fun j l => by
    --> l : j < 13  ⊢ z[j]? = some ((fun j => odd' (o + x / 4096 + y / 2 ^ j)) j)
    have := N j l; simp [W j (by omega), odd_eq, show j ≠ n + 12 by omega]; /-> this : (x / 4096 + y / 2 ^ j) % 2 = x / 2 ^ j % 2  ⊢ (o + x / 2 ^ j) % 2 = (o + x / 4096 + y / 2 ^ j) % 2 -/ omega
  obtain ⟨h1, h2, -⟩ := h.step V l
  --> h1 : Near z (dv (!odd' (o + x / 4096)) f) (stay y a) (p + 208)
  --> h2 : Near (List.tail z) (dv (odd' (o + x / 4096)) f) (move y a) (p + 208 + ↑(II a 0))
  obtain ⟨k1, k2, -⟩ := k.step V l
  --> k1 : Near z (dv (!odd' (o + x / 4096)) g) (stay y b) (q + 208)
  --> k2 : Near (List.tail z) (dv (odd' (o + x / 4096)) g) (move y b) (q + 208 + ↑(II b 0))
  refine ((ih _ (by omega) h1 k1 (by push_cast; linarith) W ..).ite.add (ih _ (by omega) h2 k2 (by push_cast; linarith) (fun j l => ?_) ..).ite).le ?_
  --> l : j < n - 1 + 13
  --> ⊢ (List.tail z)[j]? = some ((fun j => odd' (o + x / 2 / 2 ^ j + if j = n - 1 + 12 then s else 0)) j)
  · simp [W (j + 1) (by omega), Nat.div_div_eq_div_mul, pow_succ', show j = n - 1 + 12 ↔ j = n + 11 by omega]
  --> ⊢ Val (m - 1 + 1) n z (dv (!odd' (o + x / 4096)) f) (dv (!odd' (o + x / 4096)) g) / 1024 + Val (m - 1 + 1) (n - 1) (List.tail z) (dv (odd' (o + x / 4096)) f) (dv (odd' (o + x / 4096)) g) / 1024 ≤ Val (m + 1) n z f g / 1024
  · rw [Nat.sub_one_add_one ‹_›, Val, V 12 (by simp)]; simp [‹¬n = 0›, Nat.div_eq_of_lt l]; /-> ⊢ Val m n z (dv (!odd' (o + x / 4096)) f) (dv (!odd' (o + x / 4096)) g) / 1024 + Val m (n - 1) (List.tail z) (dv (odd' (o + x / 4096)) f) (dv (odd' (o + x / 4096)) g) / 1024 ≤ (Val m (n - 1) (List.tail z) (dv (odd' (o + x / 4096)) f) (dv (odd' (o + x / 4096)) g) + Val m n z (dv (!odd' (o + x / 4096)) f) (dv (!odd' (o + x / 4096)) g)) / 1024 -/ linarith

end
end

section -- Up.Chain

/-! One step of the automaton lowers the entropy by its reward and its refunds. -/
noncomputable section
open Finset Real Numerics Problem
set_option maxHeartbeats 200000

def Row (F : ℕ → ℝ) (r : ℕ) : ℝ := ∑ j ∈ range (size r), co (st (3 * r) + j) / 1073741824 * F (dst (st (3 * r) + j))

theorem st_succ (i) : st (i + 1) = st i + cnt i := by rw [st]; /-> ⊢ (if i + 1 = 0 then 0 else st (i + 1 - 1) + cnt (i + 1 - 1)) = st i + cnt i -/ simp
theorem R_eq : R = N + 2 * nX := rfl

def zz (B o : ℕ) (x : Word) : Word := (List.range 12).map (fun j => odd' (o + B / 2 ^ j)) ++ ab (odd' o) x
def HH (o : ℕ) (x : Word) (r : ℕ) : ℝ := HE (mix (sw r ·) (zz (rbuf r) o x))
def piece (z : Word) (k : ℕ) (y : Word) : ℝ := co k / 2 ^ 28 * mix (wt (dst k) ·) z y
def later (z : Word) (k : ℕ) (y : Word) : ℝ := ∑ j ∈ range (rest k), piece z (k + 1 + j) y
def kd (n : ℕ) (b : Bool) : ℕ := kid (2 * n + b.toNat)
def Ref (y k w : ℕ) (x : Word) : ℕ := ∑ n ∈ range k, ref ((x.take n).foldl kd w) y (x[n]?.getD false).toNat

theorem zz_get (B o x j) : (zz B o x)[j]? = if j < 12 then some (odd' (o + B / 2 ^ j)) else (ab (odd' o) x)[j - 12]? := by
  unfold zz; /-> ⊢ (List.map (fun j => odd' (o + B / 2 ^ j)) (List.range 12) ++ ab (odd' o) x)[j]? = … -/ grind

theorem zz_drop (B o x) : (zz B o x).drop 12 = ab (odd' o) x := by simp [zz]
theorem ms_piece {z k} : Ms (piece z k) := ms_nat.mul _ (by positivity)
theorem ms_later {z k} : Ms (later z k) := .sum fun _ => ms_piece

theorem Near.sum {z n} {f : ℕ → Word → ℝ} {a : ℕ → ℕ → ℕ} {e : ℕ → ℝ} (h : ∀ j ∈ range n, Near z (f j) (a j) (e j - tot (a j))) :
    Near z (fun y => ∑ j ∈ range n, f j y) (fun t => ∑ j ∈ range n, a j t) (∑ j ∈ range n, e j - tot fun t => ∑ j ∈ range n, a j t) := by
  refine ⟨?_, fun y => ?_, ?_⟩
  --> ⊢ Ms fun y => ∑ j ∈ range n, f j y
  · convert Ms.sum (s := (range n).attach) fun j => (h j j.2).ms using 2; /-> ⊢ ∑ j ∈ range n, f j x✝ = ∑ i ∈ (range n).attach, f (↑i) x✝ -/ exact (sum_attach ..).symm
  --> y : Word  ⊢ mix (fun x => ↑(∑ j ∈ range n, a j x)) z y ≤ ∑ j ∈ range n, f j y
  · simp only [mix, Nat.cast_sum, sum_mul]
    --> ⊢ ∑ x ∈ range 26, ∑ i ∈ range n, ↑(a i x) * cmp' z x y ≤ ∑ j ∈ range n, f j y
    exact sum_comm.trans_le (sum_le_sum fun j k => (h j k).le y)
  --> ⊢ ∑' (y : Word), ∑ j ∈ range n, f j y ≤ … + (∑ j ∈ range n, e j - ↑(tot fun t => ∑ j ∈ range n, a j t))
  · rw [Summable.tsum_finsetSum fun j k => (h j k).ms.su, add_sub_cancel]
    --> ⊢ ∑ i ∈ range n, ∑' (b : Word), f i b ≤ ∑ j ∈ range n, e j
    exact sum_le_sum fun j k => (h j k).ge.trans_eq (add_sub_cancel ..)

theorem der_pos (r b t) : 0 ≤ der r b t := by unfold der; /-> ⊢ 0 ≤ if t % 2 = 0 then ↑(sw r (t + 1)) / 16 else if 1 < t ∧ rbuf r / 2 ^ (t / 2 - 1) % 2 = b then ↑(sw r (t - 3)) + 7 / 8 * ↑(sw r (t - 2)) else 0 -/ split_ifs <;> positivity

variable (H : Facts)
include H

theorem dst_lt {r j} (l : nX ≤ r) (h : r < R) (k : j ∈ range (size r)) : dst (st (3 * r) + j) < r ∧ dst (st (3 * r) + j) < N :=
  lt_min_iff.1 (((H⇂3 r h).resolve_left l.not_gt).2.1 j (mem_range.1 k))

theorem Row_le {r F G} (l : nX ≤ r) (h : r < R) (k : ∀ j < r, j < N → F j ≤ G j) : Row F r ≤ Row G r :=
  sum_le_sum fun _ m => mul_le_mul_of_nonneg_left ((dst_lt H l h m).elim (k _)) (by positivity)

theorem Row_congr {r F G} (l : nX ≤ r) (h : r < R) (k : ∀ j < r, j < N → F j = G j) : Row F r = Row G r :=
  (Row_le H l h (by grind)).antisymm (Row_le H l h (by grind))

theorem Row_const {r} (l : nX ≤ r) (h : r < R) (c) : Row (fun _ => c) r = c := by
  rw [Row, ← sum_mul, ← sum_div, ← Nat.cast_sum, ((H⇂3 r h).resolve_left l.not_gt).1]; /-> ⊢ ↑1073741824 / 1073741824 * c = c -/ simp

theorem kd_lt {n} (h : n < dK) (b) : kd n b < dK ∧ ht (kd n b) ≤ ht n - 1 ∧ ht n ≤ 40 ∧ (n = 0 ∨ ht n ≠ 0) := by
  have := b.toNat_lt
  --> this : b.toNat < 2
  have k := H⇂8 (2 * n + b.toNat) (by omega)
  --> k : kid (2 * n + b.toNat) < dK ∧ ht (kid (2 * n + b.toNat)) ≤ ht ((2 * n + b.toNat) / 2) - 1 ∧ ht ((2 * n + b.toNat) / 2) ≤ 40 ∧ ((2 * n + b.toNat) / 2 = 0 ∨ ht ((2 * n + b.toNat) / 2) ≠ 0)
  rwa [show (2 * n + b.toNat) / 2 = n by omega] at k

theorem run_zero {n} (h : n < dK) {v : Word} (k : ht n ≤ v.length) : v.foldl kd n = 0 := by
  induction v generalizing n with
  --> k : ht n ≤ [].length  ⊢ List.foldl kd n [] = 0
  | nil => have := kd_lt H h true; /-> this : kd n true < dK ∧ ht (kd n true) ≤ ht n - 1 ∧ ht n ≤ 40 ∧ (n = 0 ∨ ht n ≠ 0) -/ grind
  --> b : Bool;  v : List Bool;  ih : ∀ {n : ℕ}, n < dK → ht n ≤ v.length → List.foldl kd n v = 0
  --> k : ht n ≤ (b :: v).length  ⊢ List.foldl kd n (b :: v) = 0
  | cons b v ih => have := kd_lt H h b; /-> this : kd n b < dK ∧ ht (kd n b) ≤ ht n - 1 ∧ ht n ≤ 40 ∧ (n = 0 ∨ ht n ≠ 0) -/ grind

theorem kd_le {w} (h : w ≤ NW) (b) : kd w b ≤ NW := (H⇂11 w (by omega) _ b.toNat_lt 0 two_pos).2.1

theorem run_le (u : Word) : u.foldl kd NW ≤ NW := by induction u using List.reverseRecOn <;> simp [kd_le H, *]

theorem path (o) (u : Word) (h : u.foldl kd NW ≠ 0) : wlen (u.foldl kd NW) = u.length ∧ ∀ b x, Win (ab (odd' o) (u ++ b :: x))
    (fun j => odd' (o + wabs (u.foldl kd NW) / 2 ^ j + if j = u.length then b.toNat else 0)) (u.length + 1) := by
  obtain ⟨a, -, -, b, c, d, -⟩ := H⇂6
  --> a : NW < dK;  b : wlen NW = 0;  c : wabs NW = 0;  d : ht 0 = 0
  have X (n) (b : Bool) : (odd' n ^^ b) = odd' (n + b.toNat) := by cases b <;> simp [-Bool.not_eq_eq_eq_not, not_odd]
  induction u using List.reverseRecOn with
  --> h : List.foldl kd NW [] ≠ 0
  --> ⊢ wlen (List.foldl kd NW []) = [].length ∧ ∀ (b : Bool) (x : List Bool), Win (ab (odd' o) ([] ++ b :: x)) (fun j => odd' (o + wabs (List.foldl kd NW []) / 2 ^ j + if j = [].length then b.toNat else 0)) ([].length + 1)
  | nil => simp [Win, b, c, X]
  | append_singleton u c ih =>
    --> u : List Bool;  c : Bool
    --> ih : List.foldl kd NW u ≠ 0 → wlen (List.foldl kd NW u) = u.length ∧ ∀ (b : Bool) (x : List Bool), Win (ab (odd' o) (u ++ b :: x)) (fun j => odd' (o + wabs (List.foldl kd NW u) / 2 ^ j + if j = u.length then b.toNat else 0)) (u.length + 1)
    --> h : List.foldl kd NW (u ++ [c]) ≠ 0
    --> ⊢ wlen (List.foldl kd NW (u ++ [c])) = (u ++ [c]).length ∧ ∀ (b : Bool) (x : List Bool), Win (ab (odd' o) (u ++ [c] ++ b :: x)) (fun j => odd' (o + wabs (List.foldl kd NW (u ++ [c])) / 2 ^ j + if j = (u ++ [c]).length then b.toNat else 0)) ((u ++ [c]).length + 1)
    rw [List.foldl_concat] at *
    --> h : kd (List.foldl kd NW u) c ≠ 0
    --> ⊢ wlen (kd (List.foldl kd NW u) c) = (u ++ [c]).length ∧ ∀ (b : Bool) (x : List Bool), Win (ab (odd' o) (u ++ [c] ++ b :: x)) (fun j => odd' (o + wabs (kd (List.foldl kd NW u) c) / 2 ^ j + …)) ((u ++ [c]).length + 1)
    obtain ⟨l, w⟩ := ih fun z => h (run_zero H (n := u.foldl kd NW) (v := [c]) (by omega) (by simp [z, d]))
    --> l : wlen (List.foldl kd NW u) = u.length
    --> w : ∀ (b : Bool) (x : List Bool), Win (ab (odd' o) (u ++ b :: x)) (fun j => odd' (o + wabs (List.foldl kd NW u) / 2 ^ j + if j = u.length then b.toNat else 0)) (u.length + 1)
    obtain ⟨m, k⟩ := (H⇂7 _ (Nat.lt_succ_of_le (run_le H u)) _ c.toNat_lt).resolve_right h
    --> m : wlen (kid (2 * List.foldl kd NW u + c.toNat)) = wlen (List.foldl kd NW u) + 1
    --> k : ∀ j < wlen (List.foldl kd NW u) + 2, wabs (kid (2 * List.foldl kd NW u + c.toNat)) / 2 ^ j % 2 = (if j < wlen (List.foldl kd NW u) then wabs (List.foldl kd NW u) / 2 ^ j else wabs (List.foldl kd NW u) / 2 ^ wlen (List.foldl kd NW u) + c.toNat) % 2
    rw [l, ← kd] at m k
    --> m : wlen (kd (List.foldl kd NW u) c) = u.length + 1
    --> k : ∀ j < u.length + 2, wabs (kd (List.foldl kd NW u) c) / 2 ^ j % 2 = (if j < u.length then wabs (List.foldl kd NW u) / 2 ^ j else wabs (List.foldl kd NW u) / 2 ^ u.length + c.toNat) % 2
    refine ⟨by simp [m], fun b x j l => ?_⟩
    --> b : Bool;  x : List Bool;  j : ℕ;  l : j < (u ++ [c]).length + 1
    --> ⊢ (ab (odd' o) (u ++ [c] ++ b :: x))[j]? = some (… j)
    simp at l ⊢
    --> l : j ≤ u.length + 1
    --> ⊢ (ab (odd' o) (u ++ c :: b :: x))[j]? = some (odd' (… + if j = u.length + 1 then b.toNat else 0))
    specialize k j (by omega)
    --> k : wabs (kd (List.foldl kd NW u) c) / 2 ^ j % 2 = (if j < u.length then wabs (List.foldl kd NW u) / 2 ^ j else wabs (List.foldl kd NW u) / 2 ^ u.length + c.toNat) % 2
    rcases l.eq_or_lt with rfl | l
    --> k : wabs (kd (List.foldl kd NW u) c) / 2 ^ (u.length + 1) % 2 = (if u.length + 1 < u.length then wabs (List.foldl kd NW u) / 2 ^ (u.length + 1) else …) % 2
    --> l : u.length + 1 ≤ u.length + 1
    --> ⊢ (ab (odd' o) (u ++ c :: b :: x))[u.length + 1]? = some (odd' (o + wabs (kd (List.foldl kd NW u) c) / 2 ^ (u.length + 1) + if u.length + 1 = u.length + 1 then b.toNat else 0))
    · have this (u : Word) (o) : (ab o (u ++ c :: b :: x))[u.length + 1]? = (ab o (u ++ c :: b :: x))[u.length]?.map (· ^^ b) := by
        induction u generalizing o with
        --> u : List Bool
        --> ih : List.foldl kd NW u ≠ 0 → wlen (List.foldl kd NW u) = u.length ∧ ∀ (b : Bool) (x : List Bool), Win (ab (odd' o✝) (u ++ b :: x)) (fun j => odd' (o✝ + wabs (List.foldl kd NW u) / 2 ^ j + if j = u.length then b.toNat else 0)) (u.length + 1)
        --> h : kd (List.foldl kd NW u) c ≠ 0
        --> w : ∀ (b : Bool) (x : List Bool), Win (ab (odd' o✝) (u ++ b :: x)) (fun j => odd' (o✝ + wabs (List.foldl kd NW u) / 2 ^ j + if j = u.length then b.toNat else 0)) (u.length + 1)
        --> m : wlen (kd (List.foldl kd NW u) c) = u.length + 1
        --> k : wabs (kd (List.foldl kd NW u) c) / 2 ^ (u.length + 1) % 2 = (if u.length + 1 < u.length then wabs (List.foldl kd NW u) / 2 ^ (u.length + 1) else wabs (List.foldl kd NW u) / 2 ^ u.length + c.toNat) % 2
        --> l : u.length + 1 ≤ u.length + 1
        --> ⊢ (ab o ([] ++ c :: b :: x))[[].length + 1]? = Option.map (fun x => x ^^ b) (ab o ([] ++ c :: b :: x))[[].length]?
        | nil => rfl
        --> d : Bool;  u : List Bool
        --> ih : ∀ (o : Bool), (ab o (u ++ c :: b :: x))[u.length + 1]? = Option.map (fun x => x ^^ b) (ab o (u ++ c :: b :: x))[u.length]?
        --> ⊢ (ab o (d :: u ++ c :: b :: x))[(d :: u).length + 1]? = Option.map (fun x => x ^^ b) (ab o (d :: u ++ c :: b :: x))[(d :: u).length]?
        | cons d u ih => exact ih _
      rw [this, w _ _ _ (by simp)]; simp [X, odd_eq] at k ⊢; /-> k : … = (… + c.toNat) % 2  ⊢ (o + wabs (List.foldl kd NW u) / 2 ^ u.length + c.toNat + b.toNat) % 2 = (… + b.toNat) % 2 -/ omega
    --> l : j < u.length + 1
    · rw [w _ _ _ l, Option.some_inj, odd_eq]; clear * - k l; /-> ⊢ (o + wabs (List.foldl kd NW u) / 2 ^ j + if j = u.length then c.toNat else 0) % 2 = … % 2 -/ grind

theorem near_piece (z) {k} (h : dst k < N) : Near z (piece z k) (gb k) (4294967296 * co k - tot (gb k)) := by
  refine ⟨ms_piece, fun y => ?_, ?_⟩
  --> y : Word  ⊢ mix (fun x => ↑(gb k x)) z y ≤ piece z k y
  · simp only [piece, mix, mul_sum, ← mul_assoc, gb, mul_split]
    --> ⊢ ∑ x ∈ range 26, ↑(co k * wt (dst k) x / 268435456) * cmp' z x y ≤ ∑ x ∈ range 26, ↑(co k) / 2 ^ 28 * ↑(wt (dst k) x) * cmp' z x y
    exact sum_le_sum fun t _ => mul_le_mul_of_nonneg_right (by grw [div_le, Nat.cast_mul, Nat.cast_ofNat]; linarith) ((ms_cmp ..).1 _)
  --> ⊢ ∑' (y : Word), piece z k y ≤ ↑(tot (gb k)) + (4294967296 * ↑(co k) - ↑(tot (gb k)))
  have := ((H⇂0).2.2.2 _ (h.trans_le le_self_add)).1
  --> this : ∑ t ∈ range 26, sw (dst k) t = 1152921504606846976
  simp only [sw, if_pos h] at this; rify at this
  --> this : ∑ x ∈ range 26, ↑(wt (dst k) x) = 1152921504606846976
  simp only [piece, tsum_mul_left, tsum_mix, this]; /-> ⊢ ↑(co k) / 2 ^ 28 * 1152921504606846976 ≤ ↑(tot (gb k)) + (4294967296 * ↑(co k) - ↑(tot (gb k))) -/ linarith

theorem item_lt {r b} (l : nX ≤ r) (h : r < R) (hb : b < 2) (j) (k : j < cnt (3 * r + b)) : dst (st (3 * r + b) + j) < N := by
  interval_cases b
  --> hb : 0 < 2;  k : j < cnt (3 * r + 0)  ⊢ dst (st (3 * r + 0) + j) < N
  · exact (dst_lt H l h (by grind [size])).2
  --> hb : 1 < 2;  k : j < cnt (3 * r + 1)  ⊢ dst (st (3 * r + 1) + j) < N
  · rw [st_succ, add_assoc]; /-> ⊢ dst (st (3 * r) + (cnt (3 * r) + j)) < N -/ exact (dst_lt H l h (by grind [size])).2

theorem gads_le {z r b o w x s} (l : nX ≤ r) (h : r < R) (hb : b < 2) (hs : s < 2)
    (W : Win z (fun j => odd' (o + x / 2 ^ j + if j = wlen w + 12 then s else 0)) (wlen w + 13)) (th u n i) (k : i + n ≤ cnt (3 * r + b)) :
    Pays s (gads n (st (3 * r + b) + i) w x th u) u
      (∑ j ∈ Ico i (cnt (3 * r + b)), Val 61 (wlen w) z (later z (st (3 * r + b) + j)) (piece z (st (3 * r + b) + j)) / 1024) := by
  have d := item_lt H l h hb
  --> d : ∀ j < cnt (3 * r + b), dst (st (3 * r + b) + j) < N
  induction n generalizing i with
  --> k : i + 0 ≤ cnt (3 * r + b)  ⊢ Pays s (gads 0 (st (3 * r + b) + i) w x th u) u …
  | zero => rw [gads, if_pos rfl]; /-> ⊢ Pays s 0 u … -/ exact .zero (sum_nonneg fun _ _ => div_nonneg (Val_pos ms_later ms_piece ..) (by simp))
  | succ n ih =>
    --> ih : ∀ (i : ℕ), i + n ≤ cnt (3 * r + b) → Pays s (gads n (st (3 * r + b) + i) w x th u) u (∑ j ∈ Ico i (cnt (3 * r + b)), Val 61 (wlen w) z (later z (st (3 * r + b) + j)) (piece z (st (3 * r + b) + j)) / 1024)
    --> k : i + (n + 1) ≤ cnt (3 * r + b)  ⊢ Pays s (gads (n + 1) (st (3 * r + b) + i) w x th u) u …
    have := (H⇂4 r h b hb i (by omega)).1
    --> this : rest (st (3 * r + b) + i) + i + 1 = cnt (3 * r + b)
    rw [gads, if_neg (by omega), sum_eq_sum_Ico_succ_bot (by omega), launch_eq]
    --> ⊢ Pays s (padd (go' 60 (wlen w) w x 140737488355328 th u (ge (st (3 * r + b) + i)) (ga (st (3 * r + b) + i)) (gb (st (3 * r + b) + i))) (gads (n + 1 - 1) (st (3 * r + b) + i + 1) w x th u)) u (Val 61 (wlen w) z (later z (st (3 * r + b) + i)) (piece z (st (3 * r + b) + i)) / 1024 + ∑ k ∈ Ico (i + 1) (cnt (3 * r + b)), Val 61 (wlen w) z (later z (st (3 * r + b) + k)) (piece z (st (3 * r + b) + k)) / 1024)
    refine (go_le H (Near.sum fun j m => near_piece H z ?_) (near_piece H z (d i (by omega))) ?_ hs W ..).add (ih (i + 1) (by omega))
    --> j : ℕ;  m : j ∈ range (rest (st (3 * r + b) + i))  ⊢ dst (st (3 * r + b) + i + 1 + j) < N
    · simp only [add_assoc]; /-> ⊢ dst (st (3 * r + b) + (i + (1 + j))) < N -/ exact d _ (by grind)
    --> ⊢ ∑ j ∈ range (rest (st (3 * r + b) + i)), 4294967296 * ↑(co (st (3 * r + b) + i + 1 + j)) - ↑(tot fun t => ∑ j ∈ range (rest (st (3 * r + b) + i)), gb (st (3 * r + b) + i + 1 + j) t) + (4294967296 * ↑(co (st (3 * r + b) + i)) - ↑(tot (gb (st (3 * r + b) + i)))) ≤ ↑(ge (st (3 * r + b) + i))
    have this (a b : ℕ) : (a - b : ℝ) ≤ (a - b : ℕ) := by rw [sub_le_iff_le_add]; norm_cast; /-> ⊢ a ≤ a - b + b -/ omega
    grw [ge, ← this]; simp only [tot, ga, sum_add_distrib, ← mul_sum]; push_cast; linarith

theorem Ref_le {r} (l : nX ≤ r) (h : r < R) (o) {x : Word} {k} (hk : k ≤ x.length) : Ref (r - nX) k NW x ≤ ∑ b ∈ range 2,
    ∑ j ∈ range (cnt (3 * r + b)), Info (later (zz (rbuf r) o x) (st (3 * r + b) + j)) (piece (zz (rbuf r) o x) (st (3 * r + b) + j)) / 1024 := by
  refine le_trans ?_ (sum_le_sum fun b _ => sum_le_sum fun j _ => div_le_div_of_nonneg_right (Val_sum ms_later ms_piece 61 k (zz (rbuf r) o x)) (by simp))
  --> ⊢ ↑(Ref (r - nX) k NW x) ≤ ∑ i ∈ range 2, ∑ i_1 ∈ range (cnt (3 * r + i)), (∑ n ∈ range k, Val 61 n (zz (rbuf r) o x) (later (zz (rbuf r) o x) (st (3 * r + i) + i_1)) (piece (zz (rbuf r) o x) (st (3 * r + i) + i_1))) / 1024
  simp only [Ref, Nat.cast_sum, sum_div, ← sum_comm (s := range k)]
  --> ⊢ ∑ x_1 ∈ range k, ↑(ref (List.foldl kd NW (List.take x_1 x)) (r - nX) (x[x_1]?.getD false).toNat) ≤ ∑ x_1 ∈ range k, ∑ y ∈ range 2, ∑ y_1 ∈ range (cnt (3 * r + y)), Val 61 x_1 (zz (rbuf r) o x) (later (zz (rbuf r) o x) (st (3 * r + y) + y_1)) (piece (zz (rbuf r) o x) (st (3 * r + y) + y_1)) / 1024
  refine sum_le_sum fun n hn => ?_
  --> n : ℕ;  hn : n ∈ range k
  --> ⊢ ↑(ref (List.foldl kd NW (List.take n x)) (r - nX) (x[n]?.getD false).toNat) ≤ ∑ y ∈ range 2, ∑ y_1 ∈ range (cnt (3 * r + y)), Val 61 n (zz (rbuf r) o x) … … / 1024
  replace hn : n < x.length := by grind
  refine (?_ : Pays _ _ _ _).2
  --> ⊢ Pays (x[n]?.getD false).toNat (rho (List.foldl kd NW (List.take n x)) (r - nX)) (unit (nX + (r - nX)) (List.foldl kd NW (List.take n x))) (∑ y ∈ range 2, …)
  rw [rho, Nat.add_sub_cancel' l]; split
  --> h✝ : List.foldl kd NW (List.take n x) = 0
  --> ⊢ Pays (x[n]?.getD false).toNat 0 (unit r (List.foldl kd NW (List.take n x))) …
  · exact .zero (sum_nonneg fun _ _ => sum_nonneg fun _ _ => div_nonneg (Val_pos ms_later ms_piece ..) (by simp))
  --> h✝ : ¬List.foldl kd NW (List.take n x) = 0
  --> ⊢ Pays (x[n]?.getD false).toNat (padd (item r 0 (List.foldl kd NW (List.take n x))) (item r 1 (List.foldl kd NW (List.take n x)))) (unit r (List.foldl kd NW (List.take n x))) …
  obtain ⟨a, W⟩ := path H o _ ‹_›
  --> a : wlen (List.foldl kd NW (List.take n x)) = (List.take n x).length
  --> W : ∀ (b : Bool) (x_1 : List Bool), Win (ab (odd' o) (List.take n x ++ b :: x_1)) (fun j => odd' (o + wabs (List.foldl kd NW (List.take n x)) / 2 ^ j + if j = (List.take n x).length then b.toNat else 0)) ((List.take n x).length + 1)
  specialize W x[n] (x.drop (n + 1))
  --> W : Win (ab (odd' o) (List.take n x ++ x[n] :: List.drop (n + 1) x)) (fun j => odd' (… + if j = (List.take n x).length then x[n].toNat else 0)) ((List.take n x).length + 1)
  rw [List.getElem_cons_drop, List.take_append_drop] at W
  --> W : Win (ab (odd' o) x) … ((List.take n x).length + 1)
  rw [List.length_take_of_le hn.le] at a W
  --> a : wlen (List.foldl kd NW (List.take n x)) = n
  --> W : Win (ab (odd' o) x) (fun j => odd' (… + if j = n then x[n].toNat else 0)) (n + 1)
  generalize (x.take n).foldl kd NW = w at *
  --> w : ℕ;  h✝ : ¬w = 0;  a : wlen w = n
  --> W : Win (ab (odd' o) x) (fun j => odd' (o + wabs w / 2 ^ j + if j = n then x[n].toNat else 0)) (n + 1)
  --> ⊢ Pays (x[n]?.getD false).toNat (padd (item r 0 w) (item r 1 w)) (unit r w) …
  subst a
  --> hn : wlen w < List.length x
  --> W : Win (ab (odd' o) x) (fun j => odd' (o + wabs w / 2 ^ j + if j = wlen w then x[wlen w].toNat else 0)) (wlen w + 1)
  --> ⊢ Pays (x[wlen w]?.getD false).toNat (padd (item r 0 w) (item r 1 w)) (unit r w) (∑ y ∈ range 2, ∑ y_1 ∈ range (cnt (3 * r + y)), Val 61 (wlen w) (zz (rbuf r) o x) … … / 1024)
  rw [sum_range_succ, sum_range_one, List.getElem?_eq_getElem hn]
  --> ⊢ Pays ((some x[wlen w]).getD false).toNat (padd (item r 0 w) (item r 1 w)) (unit r w) (∑ y ∈ range (cnt (3 * r + 0)), Val 61 (wlen w) (zz (rbuf r) o x) (later (zz (rbuf r) o x) (st (3 * r + 0) + y)) (piece (zz (rbuf r) o x) (st (3 * r + 0) + y)) / 1024 + ∑ y ∈ range (cnt (3 * r + 1)), Val 61 (wlen w) (zz (rbuf r) o x) (later (zz (rbuf r) o x) (st (3 * r + 1) + y)) (piece (zz (rbuf r) o x) (st (3 * r + 1) + y)) / 1024)
  simp only [range_eq_Ico, item, Option.getD_some]
  refine (fun W => (gads_le H (o := o) l h two_pos (Bool.toNat_lt _) W _ _ _ 0 (by omega)).add (gads_le H l h one_lt_two (Bool.toNat_lt _) W _ _ _ 0 (by omega))) fun j k => ?_
  --> hk : k✝ ≤ List.length x;  j : ℕ;  k : j < wlen w + 13
  --> ⊢ (zz (rbuf r) o x)[j]? = some ((fun j => odd' (o + (rbuf r + 4096 * wabs w) / 2 ^ j + if j = wlen w + 12 then x[wlen w].toNat else 0)) j)
  have := ((H⇂0).2.2.2 r h).2
  --> this : rbuf r < 2048
  rw [zz_get]; split
  --> h✝ : j < 12  ⊢ some (odd' (o + rbuf r / 2 ^ j)) = …
  · simp only [show j ≠ wlen w + 12 by omega, if_false, Option.some_inj, odd_eq]; /-> ⊢ (o + rbuf r / 2 ^ j) % 2 = (o + (rbuf r + 4096 * wabs w) / 2 ^ j + 0) % 2 -/ interval_cases j <;> omega
  --> h✝ : ¬j < 12  ⊢ (ab (odd' o) x)[j - 12]? = …
  obtain ⟨j, rfl⟩ : ∃ i, j = i + 12 := ⟨j - 12, by omega⟩
  --> ⊢ (ab (odd' o) x)[j + 12 - 12]? = some (… (j + 12))
  rw [W _ (by omega)]; /-> ⊢ some ((fun j => odd' (o + wabs w / 2 ^ j + if j = wlen w then x[wlen w].toNat else 0)) (j + 12 - 12)) = … -/ simp [pow_add, mul_comm (2 ^ j), ← Nat.div_div_eq_div_mul, show (rbuf r + 4096 * wabs w) / 4096 = wabs w by omega]

theorem HH_zero (o x) : HH o x 0 = 2 ^ 60 * HE (channel (ab (odd' o) x)) := by
  obtain ⟨a, b, c, d⟩ := H⇂0
  --> a : 0 < nX;  b : nX ≤ N;  c : wt 0 24 = 1152921504606846976
  --> d : ∀ r < R, ∑ t ∈ range 26, sw r t = 1152921504606846976 ∧ rbuf r < 2048
  replace c : sw 0 24 = 2 ^ 60 := by simp [sw, c, a.trans_le b]
  have := (d 0 (by have := R_eq; omega)).1
  --> this : ∑ t ∈ range 26, sw 0 t = 1152921504606846976
  rw [← sum_erase_add _ _ (a := 24) (by simp), c] at this
  --> this : ∑ x ∈ (range 26).erase 24, sw 0 x + 2 ^ 60 = 1152921504606846976
  simp at this
  --> this : ∀ (i : ℕ), ¬i = 24 → i < 26 → sw 0 i = 0
  rw [HH, ← (ms_ch _).HE_mul]; congr; ext y
  --> y : Word  ⊢ mix (fun x => ↑(sw 0 x)) (zz (rbuf 0) o x) y = 2 ^ 60 * channel (ab (odd' o) x) y
  rw [mix, sum_eq_single 24] <;> simp +contextual [c, this, cmp', zz_drop, -Nat.reducePow]

theorem item_le {r b} (l : nX ≤ r) (h : r < R) (hb : b < 2) (o x) :
    ∑ j ∈ range (cnt (3 * r + b)), co (st (3 * r + b) + j) / 1073741824 * (HH o x (dst (st (3 * r + b) + j)) - HH o x 0) + pr r b * HH o x 0 +
    (∑ j ∈ range (cnt (3 * r + b)), Info (later (zz (rbuf r) o x) (st (3 * r + b) + j)) (piece (zz (rbuf r) o x) (st (3 * r + b) + j))) / 4 ≤
      HE (mix (der r b) (zz (rbuf r) o x)) := by
  have d := item_lt H l h hb
  --> d : ∀ j < cnt (3 * r + b), dst (st (3 * r + b) + j) < N
  have A := (H⇂2 r h).resolve_left l.not_gt b hb
  --> A : ∀ t < 26, ∑ j ∈ range (cnt (3 * r + b)), ↑(co (st (3 * r + b) + j)) * ↑(wt (dst (st (3 * r + b) + j)) t) ≤ 1073741824 * der r b t
  have B := H⇂4 r h b hb
  --> B : ∀ j < cnt (3 * r + b), rest (st (3 * r + b) + j) + j + 1 = cnt (3 * r + b) ∧ ∀ t < 26, wt (dst (st (3 * r + b) + j)) t = 0 ∨ buf (dst (st (3 * r + b) + j)) / 2 ^ (t / 2) = rbuf r / 2 ^ (t / 2)
  generalize st (3 * r + b) = s, cnt (3 * r + b) = n, hz : zz (rbuf r) o x = z at *
  --> s n : ℕ;  z : Word;  hz : zz (rbuf r) o x = z;  d : ∀ j < n, dst (s + j) < N
  --> A : ∀ t < 26, ∑ j ∈ range n, ↑(co (s + j)) * ↑(wt (dst (s + j)) t) ≤ 1073741824 * der r b t
  --> B : ∀ j < n, rest (s + j) + j + 1 = n ∧ ∀ t < 26, wt (dst (s + j)) t = 0 ∨ buf (dst (s + j)) / 2 ^ (t / 2) = rbuf r / 2 ^ (t / 2)
  --> ⊢ ∑ j ∈ range n, ↑(co (s + j)) / 1073741824 * (HH o x (dst (s + j)) - HH o x 0) + pr r b * HH o x 0 + (∑ j ∈ range n, Info (later z (s + j)) (piece z (s + j))) / 4 ≤ HE (mix (der r b) z)
  obtain ⟨w, p, e⟩ : ∃ w : ℕ → ℝ, (∀ t, 0 ≤ w t) ∧ mix (der r b) z = fun y => 1 / 4 * ∑ j ∈ range n, piece z (s + j) y + mix w z y := by
    refine ⟨fun t => |der r b t - (∑ j ∈ range n, co (s + j) * (wt (dst (s + j)) t : ℝ)) / 2 ^ 30|, by simp, funext fun y => ?_⟩
    --> y : Word
    --> ⊢ mix (der r b) z y = … + mix (fun t => |der r b t - (∑ j ∈ range n, ↑(co (s + j)) * ↑(wt (dst (s + j)) t)) / 2 ^ 30|) z y
    simp only [piece, mix, mul_sum]
    --> ⊢ ∑ t ∈ range 26, der r b t * cmp' z t y = ∑ x ∈ range n, ∑ i ∈ range 26, 1 / 4 * (↑(co (s + x)) / 2 ^ 28 * (↑(wt (dst (s + x)) i) * cmp' z i y)) + ∑ x ∈ range 26, |der r b x - (∑ j ∈ range n, ↑(co (s + j)) * ↑(wt (dst (s + j)) x)) / 2 ^ 30| * cmp' z x y
    rw [sum_comm, ← sum_add_distrib]
    --> ⊢ … = ∑ x ∈ range 26, (∑ x_1 ∈ range n, 1 / 4 * (↑(co (s + x_1)) / 2 ^ 28 * (↑(wt (dst (s + x_1)) x) * cmp' z x y)) + …)
    refine sum_congr rfl fun t k => ?_
    --> t : ℕ;  k : t ∈ range 26
    --> ⊢ der r b t * cmp' z t y = ∑ x ∈ range n, 1 / 4 * (↑(co (s + x)) / 2 ^ 28 * (↑(wt (dst (s + x)) t) * cmp' z t y)) + |der r b t - (∑ j ∈ range n, ↑(co (s + j)) * ↑(wt (dst (s + j)) t)) / 2 ^ 30| * cmp' z t y
    rw [abs_of_nonneg (by linarith [A t (mem_range.1 k)]), sub_mul, sum_div, sum_mul]; /-> ⊢ der r b t * cmp' z t y = … + (der r b t * cmp' z t y - ∑ i ∈ range n, ↑(co (s + i)) * ↑(wt (dst (s + i)) t) / 2 ^ 30 * cmp' z t y) -/ ring_nf
  have m : Ms fun y => ∑ j ∈ range n, piece z (s + j) y := .sum fun _ => ms_piece
  have m' := m.mul (1 / 4) (by simp)
  --> m' : Ms fun y => 1 / 4 * ∑ j ∈ range n, piece z (s + j) y
  have C (j) (k : j ∈ range n) : HE (piece z (s + j)) = 4 * (co (s + j) / 1073741824 * (HH o x (dst (s + j)) - HH o x 0)) +
      (∑' y, piece z (s + j) y) * HE (channel (z.drop 12)) := by
    rw [mem_range] at k
    --> k : j < n
    have := ((H⇂0).2.2.2 _ ((d j k).trans_le le_self_add)).1
    --> this : ∑ t ∈ range 26, sw (dst (s + j)) t = 1152921504606846976
    simp only [sw, if_pos (d j k)] at this; rify at this
    --> this : ∑ x ∈ range 26, ↑(wt (dst (s + j)) x) = 1152921504606846976
    unfold piece
    --> ⊢ (HE fun y => ↑(co (s + j)) / 2 ^ 28 * mix (fun x => ↑(wt (dst (s + j)) x)) z y) = … + (∑' (y : Word), ↑(co (s + j)) / 2 ^ 28 * mix (fun x => ↑(wt (dst (s + j)) x)) z y) * HE (channel (List.drop 12 z))
    rw [ms_nat.HE_mul, tsum_mul_left, tsum_mix, this, HH_zero H, ← hz, zz_drop,
      show HH o x (dst (s + j)) = HE (mix (wt (dst (s + j)) ·) (zz (rbuf r) o x)) from ?_]; /-> ⊢ ↑(co (s + j)) / 2 ^ 28 * HE (mix (fun x => ↑(wt (dst (s + j)) x)) (zz (rbuf r) o x)) = 4 * (↑(co (s + j)) / 1073741824 * (HE (mix (fun x => ↑(wt (dst (s + j)) x)) (zz (rbuf r) o x)) - 2 ^ 60 * HE (channel (ab (odd' o) x)))) + ↑(co (s + j)) / 2 ^ 28 * 1152921504606846976 * HE (channel (ab (odd' o) x)) -/ · ring
    --> ⊢ HH o x (dst (s + j)) = HE (mix (fun x => ↑(wt (dst (s + j)) x)) (zz (rbuf r) o x))
    simp only [HH, sw, rbuf.eq_1 (dst _), d j k, if_true]
    --> ⊢ HE (mix (fun x => ↑(wt (dst (s + j)) x)) (zz (buf (dst (s + j))) o x)) = …
    refine congrArg HE (funext fun y => sum_congr rfl fun t l => ?_)
    --> y : Word;  t : ℕ;  l : t ∈ range 26
    --> ⊢ (fun x => ↑(wt (dst (s + j)) x)) t * cmp' (zz (buf (dst (s + j))) o x) t y = (fun x => ↑(wt (dst (s + j)) x)) t * cmp' (zz (rbuf r) o x) t y
    rcases (B j k).2 t (mem_range.1 l) with e | e; /-> e : wt (dst (s + j)) t = 0 -/ · simp [e]
    --> e : buf (dst (s + j)) / 2 ^ (t / 2) = rbuf r / 2 ^ (t / 2)
    rw [cmp', cmp', show (zz (buf (dst (s + j))) o x).drop (t / 2) = (zz (rbuf r) o x).drop (t / 2) by
      ext1; /-> ⊢ (List.drop (t / 2) (zz (buf (dst (s + j))) o x))[i✝]? = (List.drop (t / 2) (zz (rbuf r) o x))[i✝]? -/ simp [zz_get, pow_add, ← Nat.div_div_eq_div_mul, e]]
  have D (j) (k : j ∈ range n) : n - 1 - j = rest (s + j) := by have := (B j (mem_range.1 k)).1; /-> this : rest (s + j) + j + 1 = n -/ omega
  grw [pr, ← tsum_mix _ z, e, m'.HE_add (ms_mix z p), ← m'.Info_pos (ms_mix z p), ← HE_mix p, m.HE_mul, Ms.HE_sum fun _ => ms_piece,
    m'.su.tsum_add (ms_mix z p).su, tsum_mix, tsum_mul_left, Summable.tsum_finsetSum fun _ _ => ms_piece.su, sum_congr rfl C,
    sum_add_distrib, ← mul_sum, ← sum_mul]
  unfold later
  rw [sum_congr rfl fun i k => congrArg (fun m => Info (fun y => ∑ j ∈ range m, piece z (s + (i + 1 + j)) y) (piece z (s + i))) (D i k)]
  simp only [HH_zero H, ← hz, zz_drop, add_assoc]; linarith

theorem HH_row {r} (l : nX ≤ r) (h : r < R) (o) {x : Word} (k : 40 ≤ x.length) :
    2 ^ 20 * rew r + 256 * Ref (r - nX) 40 NW x + Row (HH o x) r ≤ HH o x r := by
  obtain ⟨p, q⟩ := (H⇂1 r h).resolve_left l.not_gt
  --> p : pr r 0 + pr r 1 = 1;  q : ↑(rew r) / 1099511627776 ≤ nlog (pr r 0) + nlog (pr r 1)
  obtain ⟨s, B⟩ := (H⇂0).2.2.2 r h
  --> s : ∑ t ∈ range 26, sw r t = 1152921504606846976;  B : rbuf r < 2048
  replace s : ∑ t ∈ range 26, (sw r t : ℝ) = 2 ^ 60 := by rw [← Nat.cast_sum, s]; /-> ⊢ ↑1152921504606846976 = 2 ^ 60 -/ norm_num
  have z : sw r 24 = 0 ∧ sw r 25 = 0 := by
    have this (j) : der r 1 (2 * j + 3) = sw r (2 * j) + 7 / 8 * sw r (2 * j + 1) - der r 0 (2 * j + 3) := by
      rcases (rbuf r / 2 ^ j).mod_two_eq_zero_or_one with e | e <;> simp [der, Nat.mul_add_div, e]
    suffices (8 * sw r 24 + 7 * sw r 25 : ℝ) = 0 by norm_cast at this; /-> this : 8 * sw r 24 + 7 * sw r 25 = 0 -/ omega
    simp only [pr, sum_double 13, sum_range_succ' _ 12, Fintype.sum_bool, mul_add, add_assoc, Bool.toNat_true, Nat.reduceMul, Nat.reduceAdd, this] at p
    --> p : (∑ x ∈ range 12, (der r 0 (2 * x + 3) + der r 0 (2 * x + (2 + false.toNat))) + (der r 0 1 + der r 0 (0 + false.toNat))) / 1152921504606846976 + (∑ x ∈ range 12, (↑(sw r (2 * x)) + 7 / 8 * ↑(sw r (2 * x + 1)) - der r 0 (2 * x + 3) + der r 1 (2 * x + (2 + false.toNat))) + (der r 1 1 + der r 1 (0 + false.toNat))) / 1152921504606846976 = 1
    have e (b t) (h : t % 2 = 0 ∨ t = 1) : der r b t = if t = 1 then 0 else (sw r (t + 1) / 16 : ℝ) := by grind [der]
    simp [sum_range_succ, e] at p s; /-> s : ↑(sw r 0) + ↑(sw r 1) + ↑(sw r 2) + ↑(sw r 3) + ↑(sw r 4) + ↑(sw r 5) + ↑(sw r 6) + ↑(sw r 7) + ↑(sw r 8) + ↑(sw r 9) + ↑(sw r 10) + ↑(sw r 11) + ↑(sw r 12) + ↑(sw r 13) + ↑(sw r 14) + ↑(sw r 15) + ↑(sw r 16) + ↑(sw r 17) + ↑(sw r 18) + ↑(sw r 19) + ↑(sw r 20) + ↑(sw r 21) + ↑(sw r 22) + ↑(sw r 23) + ↑(sw r 24) + ↑(sw r 25) = 2 ^ 60 -/ linarith
  have W : Win (zz (rbuf r) o x) (fun j => (zz (rbuf r) o x)[j]?.getD false) 13 := fun j _ => by
    --> j : ℕ;  x✝ : j < 13  ⊢ (zz (rbuf r) o x)[j]? = some ((fun j => (zz (rbuf r) o x)[j]?.getD false) j)
    simp [show j < (zz (rbuf r) o x).length by simp [zz]; /-> ⊢ j < 12 + List.length x -/ omega]
  have e (b) (h : b < 2) : (fun y => mix (sw r ·) (zz (rbuf r) o x) (odd' (o + b) :: y)) = mix (der r b) (zz (rbuf r) o x) := by
    ext y
    --> y : List Bool
    --> ⊢ mix (fun x => ↑(sw r x)) (zz (rbuf r) o x) (odd' (o + b) :: y) = mix (der r b) (zz (rbuf r) o x) y
    rw [W.cons, mix_slots]
    --> ⊢ ∑ j ∈ range 13, (↑(sw r (2 * j + 1)) / 16 * channel (List.drop j (zz (rbuf r) o x)) y + (if (zz (rbuf r) o x)[j]?.getD false = odd' (o + b) then ↑(sw r (2 * j)) + 7 / 8 * ↑(sw r (2 * j + 1)) else 0) * May (channel (List.drop (j + 1) (zz (rbuf r) o x))) y) = ∑ j ∈ range 13, (der r b (2 * j) * channel (List.drop j (zz (rbuf r) o x)) y + der r b (2 * j + 1) * May (channel (List.drop j (zz (rbuf r) o x))) y)
    simp [sum_range_succ, der, z, zz_get, odd_eq, show ∀ a, (o + a) % 2 = (o + b) % 2 ↔ a % 2 = b by omega]; ring
  have c : Row (fun j => HH o x j - HH o x 0) r = Row (HH o x) r - Row (fun _ => HH o x 0) r := by simp [Row, mul_sub]
  --> c : Row (fun j => HH o x j - HH o x 0) r = Row (HH o x) r - Row (fun x_1 => HH o x 0) r
  have Z := ((H⇂3 r h).resolve_left l.not_gt).2.2
  --> Z : ∀ j < cnt (3 * r + 2), dst (st (3 * r + 2) + j) = 0
  simp only [st_succ, add_assoc] at Z
  --> Z : ∀ j < cnt (3 * r + 2), dst (st (3 * r) + (cnt (3 * r) + (cnt (3 * r + 1) + j))) = 0
  rw [Row_const H l h, Row, size, sum_range_add, sum_range_add, sum_eq_zero (s := range (cnt (_ + 2))) (by simp +contextual [add_assoc, Z])] at c
  --> c : ∑ x_1 ∈ range (cnt (3 * r)), ↑(co (st (3 * r) + x_1)) / 1073741824 * (HH o x (dst (st (3 * r) + x_1)) - HH o x 0) + ∑ x_1 ∈ range (cnt (3 * r + 1)), ↑(co (st (3 * r) + (cnt (3 * r) + x_1))) / 1073741824 * (HH o x (dst (st (3 * r) + (cnt (3 * r) + x_1))) - HH o x 0) + 0 = Row (HH o x) r - HH o x 0
  have a := item_le H l h two_pos o x
  --> a : ∑ j ∈ range (cnt (3 * r + 0)), ↑(co (st (3 * r + 0) + j)) / 1073741824 * (HH o x (dst (st (3 * r + 0) + j)) - HH o x 0) + pr r 0 * HH o x 0 + (∑ j ∈ range (cnt (3 * r + 0)), Info (later (zz (rbuf r) o x) (st (3 * r + 0) + j)) (piece (zz (rbuf r) o x) (st (3 * r + 0) + j))) / 4 ≤ HE (mix (der r 0) (zz (rbuf r) o x))
  have b := item_le H l h one_lt_two o x
  --> b : ∑ j ∈ range (cnt (3 * r + 1)), ↑(co (st (3 * r + 1) + j)) / 1073741824 * (HH o x (dst (st (3 * r + 1) + j)) - HH o x 0) + pr r 1 * HH o x 0 + (∑ j ∈ range (cnt (3 * r + 1)), Info (later (zz (rbuf r) o x) (st (3 * r + 1) + j)) (piece (zz (rbuf r) o x) (st (3 * r + 1) + j))) / 4 ≤ HE (mix (der r 1) (zz (rbuf r) o x))
  have t (b) : ∑ t ∈ range 26, der r b t = 2 ^ 60 * pr r b := by rw [pr]; /-> ⊢ ∑ t ∈ range 26, der r b t = 2 ^ 60 * ((∑ t ∈ range 26, der r b t) / 1152921504606846976) -/ ring
  simp only [show nlog = negMulLog by ext; simp +contextual [nlog, negMulLog]] at q
  --> q : ↑(rew r) / 1099511627776 ≤ (pr r 0).negMulLog + (pr r 1).negMulLog
  grw [Ref_le H l h o k, HH.eq_1 o x r, HE, ms_nat.Ent_cons (W.nil _), sum_not (odd' (o + 0)), e 0 two_pos, not_odd, e 1 one_lt_two]
  --> ⊢ 2 ^ 20 * ↑(rew r) + 256 * ∑ b ∈ range 2, ∑ j ∈ range (cnt (3 * r + b)), Info (later (zz (rbuf r) o x) (st (3 * r + b) + j)) (piece (zz (rbuf r) o x) (st (3 * r + b) + j)) / 1024 + Row (HH o x) r ≤ Ent (mix (der r 0) (zz (rbuf r) o x)) + Ent (mix (der r 1) (zz (rbuf r) o x)) - (∑' (y : Word), mix (fun x => ↑(sw r x)) (zz (rbuf r) o x) y).negMulLog
  simp only [HE, tsum_mix, s, t, negMulLog_mul, ← sum_div, sum_range_succ _ 1, sum_range_one, st_succ, add_assoc, add_zero] at a b ⊢
  --> a : ∑ x_1 ∈ range (cnt (3 * r)), ↑(co (st (3 * r) + x_1)) / 1073741824 * (HH o x (dst (st (3 * r) + x_1)) - HH o x 0) + (pr r 0 * HH o x 0 + (∑ x_1 ∈ range (cnt (3 * r)), Info (later (zz (rbuf r) o x) (st (3 * r) + x_1)) (piece (zz (rbuf r) o x) (st (3 * r) + x_1))) / 4) ≤ Ent (mix (der r 0) (zz (rbuf r) o x)) - (pr r 0 * (2 ^ 60).negMulLog + 2 ^ 60 * (pr r 0).negMulLog)
  --> ⊢ 2 ^ 20 * ↑(rew r) + (256 * ((∑ x_1 ∈ range (cnt (3 * r)), Info (later (zz (rbuf r) o x) (st (3 * r) + x_1)) (piece (zz (rbuf r) o x) (st (3 * r) + x_1))) / 1024 + (∑ x_1 ∈ range (cnt (3 * r + 1)), Info (later (zz (rbuf r) o x) (st (3 * r) + (cnt (3 * r) + x_1))) (piece (zz (rbuf r) o x) (st (3 * r) + (cnt (3 * r) + x_1)))) / 1024) + Row (HH o x) r) ≤ … - (2 ^ 60).negMulLog
  linear_combination (norm := (apply le_of_eq; ring1)) a + b - c + 2 ^ 60 * q - (HH o x 0 + negMulLog (2 ^ 60)) * p

theorem HH_read {r} (l : r < nX) (o d x) : HH o (d :: x) r = HH (o + d.toNat) x (N + (2 * r + d.toNat)) := by
  obtain ⟨-, n, -, h⟩ := H⇂0
  --> n : nX ≤ N;  h : ∀ r < R, ∑ t ∈ range 26, sw r t = 1152921504606846976 ∧ rbuf r < 2048
  have := R_eq
  --> this : R = N + 2 * nX
  have D := d.toNat_lt
  --> D : d.toNat < 2
  obtain ⟨a, B⟩ := h r (by omega)
  --> a : ∑ t ∈ range 26, sw r t = 1152921504606846976;  B : rbuf r < 2048
  obtain ⟨b, -⟩ := h (N + (2 * r + d.toNat)) (by omega)
  --> b : ∑ t ∈ range 26, sw (N + (2 * r + d.toNat)) t = 1152921504606846976
  have X : (odd' o ^^ d) = odd' (o + d.toNat) := by cases d <;> simp [-Bool.not_eq_eq_eq_not, not_odd]
  generalize d.toNat = s at *
  --> s : ℕ;  D : s < 2;  b : ∑ t ∈ range 26, sw (N + (2 * r + s)) t = 1152921504606846976
  --> X : (odd' o ^^ d) = odd' (o + s)  ⊢ HH o (d :: x) r = HH (o + s) x (N + (2 * r + s))
  simp only [HH, sw, rbuf, l.trans_le n, if_true, le_self_add.not_gt, if_false, Nat.add_sub_cancel_left,
    show (2 * r + s) / 2 = r by omega, show (2 * r + s) % 2 = s by omega] at a b B ⊢
  --> a : ∑ t ∈ range 26, wt r t = 1152921504606846976
  --> b : (∑ t ∈ range 26, if t < 24 then wt r (t + 2) else 0) = 1152921504606846976;  B : buf r < 2048
  --> ⊢ HE (mix (fun x => ↑(wt r x)) (zz (buf r) o (d :: x))) = HE (mix (fun x => ↑(if x < 24 then wt r (x + 2) else 0)) (zz (if s = 0 then buf r / 2 else 2047 - buf r / 2) (o + s) x))
  simp [sum_range_succ] at a b
  --> a : wt r 0 + wt r 1 + wt r 2 + wt r 3 + wt r 4 + wt r 5 + wt r 6 + wt r 7 + wt r 8 + wt r 9 + wt r 10 + wt r 11 + wt r 12 + wt r 13 + wt r 14 + wt r 15 + wt r 16 + wt r 17 + wt r 18 + wt r 19 + wt r 20 + wt r 21 + wt r 22 + wt r 23 + wt r 24 + wt r 25 = 1152921504606846976
  --> b : wt r 2 + wt r 3 + wt r 4 + wt r 5 + wt r 6 + wt r 7 + wt r 8 + wt r 9 + wt r 10 + wt r 11 + wt r 12 + wt r 13 + wt r 14 + wt r 15 + wt r 16 + wt r 17 + wt r 18 + wt r 19 + wt r 20 + wt r 21 + wt r 22 + wt r 23 + wt r 24 + wt r 25 = 1152921504606846976
  rw [show zz _ (o + s) x = (zz (buf r) o (d :: x)).tail from ?_]
  --> ⊢ … = HE (mix … (List.tail (zz (buf r) o (d :: x))))
  · congr 1; ext
    --> x✝ : Word
    --> ⊢ mix (fun x => ↑(wt r x)) (zz (buf r) o (d :: x)) x✝ = mix … (List.tail (zz (buf r) o (d :: x))) x✝
    simp [mix_slots, sum_range_succ, show wt r 0 = 0 by omega, show wt r 1 = 0 by omega]
  --> ⊢ zz (if s = 0 then buf r / 2 else 2047 - buf r / 2) (o + s) x = List.tail (zz (buf r) o (d :: x))
  ext1 j
  --> j : ℕ
  --> ⊢ (zz (if s = 0 then buf r / 2 else 2047 - buf r / 2) (o + s) x)[j]? = (List.tail (zz (buf r) o (d :: x)))[j]?
  simp only [List.getElem?_tail, zz_get, ab, X]
  --> ⊢ (if j < 12 then some (odd' (o + s + … / 2 ^ j)) else (ab (odd' (o + s)) x)[j - 12]?) = if j + 1 < 12 then some (odd' (o + buf r / 2 ^ (j + 1))) else (odd' (o + s) :: ab (odd' (o + s)) x)[j + 1 - 12]?
  by_cases k : j < 12
  --> k : j < 12
  · interval_cases j <;> interval_cases s <;> simp [odd_eq] <;> omega
  --> k : ¬j < 12
  · clear * - k; grind

end
end

section -- Up.Tape

/-! The refunds in terms of the probabilities of output words. -/
noncomputable section
open Finset Real Numerics
set_option maxHeartbeats 200000

def sn (b : Bool) : ℝ := bif b then -1 else 1
@[simp] theorem sg_true : sn true = -1 := rfl
@[simp] theorem sg_false : sn false = 1 := rfl

def Phi (v x : Word) : ℝ := pm (may (chW x)) v
def Psi (v x : Word) : ℝ := pm (chW x) v
def Haar (x v : Word) : ℝ := ∑ b, sn b * Phi (v ++ [b]) x

@[simp] theorem Psi_nil (x) : Psi [] x = 1 := tsum_chW x
@[simp] theorem Phi_nil (x) : Phi [] x = 1 := (ms_chW x).tsum_may.trans (tsum_chW x)
theorem Phi_pos (v x) : 0 ≤ Phi v x := (ms_chW x).may.pm_pos v
theorem Phi_cons (e v x) : Phi (e :: v) x = 7 / 8 * Psi (e :: v) x + 1 / 16 * Psi (fh e v) x := by rw [Phi, (ms_chW x).pm_may, pm_ins]; /-> ⊢ 7 / 8 * pm (chW x) (e :: v) + 1 / 16 * pm (chW x) (fh e v) = 7 / 8 * Psi (e :: v) x + 1 / 16 * Psi (fh e v) x -/ rfl
theorem Psi_cons (e v d x) : Psi (e :: v) (d :: x) = if d = e then Phi v x else 0 := by split <;> simp [Psi, Phi, pm, chW, *]

theorem may_len {x v : Word} (h : v.length < x.length) : may (chW x) v = 0 := by
  rw [may, chW_len (.inl h)]
  --> ⊢ 7 / 8 * 0 + ins (chW x) v = 0
  cases v <;> simp [ins]
  --> head✝ : Bool;  tail✝ : List Bool;  h : (head✝ :: tail✝).length < List.length x
  --> ⊢ chW x (fh head✝ tail✝) = 0
  exact chW_len (by rw [len_fh]; /-> ⊢ tail✝.length < List.length x ∨ 2 * List.length x < tail✝.length -/ grind)

theorem Ms.take {f} (h : Ms f) {k} (z : ∀ v : Word, v.length < k → f v = 0) (g : Word → ℝ) :
    ∑' v, f v * g (v.take k) = ∑ u ∈ words k, pm f u * g u := by
  induction k generalizing f g with
  --> z : ∀ (v : Word), List.length v < 0 → f v = 0
  --> ⊢ ∑' (v : Word), f v * g (List.take 0 v) = ∑ u ∈ words 0, pm f u * g u
  | zero => simp [tsum_mul_right]
  | succ k ih =>
    --> ih : ∀ {f : Word → ℝ}, Ms f → (∀ (v : Word), List.length v < k → f v = 0) → ∀ (g : Word → ℝ), ∑' (v : Word), f v * g (List.take k v) = ∑ u ∈ words k, pm f u * g u
    --> z : ∀ (v : Word), List.length v < k + 1 → f v = 0
    --> ⊢ ∑' (v : Word), f v * g (List.take (k + 1) v) = ∑ u ∈ words (k + 1), pm f u * g u
    rw [tsum_word (h.su' fun v t => t * _), z [] (by simp), zero_mul, zero_add, words_cons]
    --> ⊢ ∑ b, ∑' (y : List Bool), f (b :: y) * g (List.take (k + 1) (b :: y)) = ∑ b, ∑ v ∈ words k, pm f (b :: v) * g (b :: v)
    exact sum_congr rfl fun b _ => ih (h.cons b) (fun v l => z _ (by simpa)) fun v => g (b :: v)

theorem Haar_sum {m} {x : Word} (h : m < x.length) : ∑ v ∈ words m, |Haar x v| ≤ 1 := by
  have := (ms_chW x).may.take (k := m + 1) (fun v l => may_len (by omega)) 1
  --> this : ∑' (v : Word), may (chW x) v * 1 (List.take (m + 1) v) = ∑ u ∈ words (m + 1), pm (may (chW x)) u * 1 u
  simp only [Pi.one_apply, mul_one, (ms_chW x).tsum_may, tsum_chW, words_snoc, ← Phi.eq_1] at this
  --> this : 1 = ∑ v ∈ words m, ∑ b, Phi (v ++ [b]) x
  rw [this]; gcongr with v
  --> v : Word;  a✝ : v ∈ words m  ⊢ |Haar x v| ≤ ∑ b, Phi (v ++ [b]) x
  simp [Haar, abs_le, Phi_pos]

def cf (y n : ℕ) : ℝ := coef n y - 110338190870577152
def Ser (y n : ℕ) (f : Word → ℝ) : ℝ := ∑' v : Word, (8 / 7) ^ v.length * cf y (v.foldl kd n) * f v

variable (H : Facts) {y : ℕ} (hy : y < R - nX)
include H hy

theorem cf_zero : cf y 0 = 0 := by simp [cf, ((H⇂6).2.2.2.2.2.2 y hy).1]

theorem Ser_eq {n k} (h : n < dK) (l : ht n ≤ k + 1) (f) :
    Ser y n f = ∑ m ∈ range (k + 1), ∑ v ∈ words m, (8 / 7) ^ v.length * cf y (v.foldl kd n) * f v :=
  tsum_len k fun v m => by simp [run_zero H h (l.trans m), cf_zero H hy]

theorem Ser_step {n} (h : n < dK) (f) : Ser y n f = cf y n * f [] + ∑ b, 8 / 7 * Ser y (kd n b) fun v => f (b :: v) := by
  rw [Ser, tsum_word]
  --> ⊢ (8 / 7) ^ [].length * cf y (List.foldl kd n []) * f [] + ∑ b, ∑' (y_1 : List Bool), (8 / 7) ^ (b :: y_1).length * cf y (List.foldl kd n (b :: y_1)) * f (b :: y_1) = …
  · simp [Ser, ← tsum_mul_left, pow_succ', mul_assoc]
  --> ⊢ Summable fun v => (8 / 7) ^ List.length v * cf y (List.foldl kd n v) * f v
  refine summable_of_hasFiniteSupport ((List.finite_length_le Bool (ht n)).subset fun v k => Nat.le_of_not_lt fun l => k ?_)
  --> v : List Bool
  --> k : v ∈ Function.support fun v => (8 / 7) ^ List.length v * cf y (List.foldl kd n v) * f v
  --> l : ht n < v.length  ⊢ (fun v => (8 / 7) ^ List.length v * cf y (List.foldl kd n v) * f v) v = 0
  simp [run_zero H h l.le, cf_zero H hy]

theorem cf_agree {n} (h : n < dK) (b) (v : Word) : |cf y (v.foldl kd (kd n b)) - cf y (v.foldl kd (na (kd n b))) +
    4 / 49 * (cf y (v.foldl kd (nb (2 * kd n b))) + cf y (v.foldl kd (nb (2 * kd n b + 1))))| ≤ 1 := by
  induction v generalizing n b with (have l : 2 * n + b.toNat < 2 * dK := by have := b.toNat_lt; omega)
  | nil =>
    --> l : 2 * n + b.toNat < 2 * dK
    --> ⊢ |cf y (List.foldl kd (kd n b) []) - cf y (List.foldl kd (na (kd n b)) []) + 4 / 49 * (cf y (List.foldl kd (nb (2 * kd n b)) []) + cf y (List.foldl kd (nb (2 * kd n b + 1)) []))| ≤ 1
    obtain ⟨a, b, c⟩ | a := H⇂10 _ l
    --> l : 2 * n + b✝.toNat < 2 * dK;  a : nb (2 * kid (2 * n + b✝.toNat)) = 0
    --> b : nb (2 * kid (2 * n + b✝.toNat) + 1) = 0
    --> c : slot (kid (2 * n + b✝.toNat)) = slot (na (kid (2 * n + b✝.toNat)))
    --> ⊢ |cf y (List.foldl kd (kd n b✝) []) - cf y (List.foldl kd (na (kd n b✝)) []) + 4 / 49 * (cf y (List.foldl kd (nb (2 * kd n b✝)) []) + cf y (List.foldl kd (nb (2 * kd n b✝ + 1)) []))| ≤ 1
    · simp [kd, a, b, cf_zero H hy]; /-> ⊢ |cf y (kid (2 * n + b✝.toNat)) - cf y (na (kid (2 * n + b✝.toNat)))| ≤ 1 -/ simp [cf, coef, c]
    --> a : agree (slot (kid (2 * n + b.toNat))) (slot (na (kid (2 * n + b.toNat)))) (slot (nb (2 * kid (2 * n + b.toNat)))) (slot (nb (2 * kid (2 * n + b.toNat) + 1))) = 1
    replace a := (ite_ne_right_iff.1 (a.trans_ne one_ne_zero)).1 y hy
    --> a : tape (slot (kid (2 * n + b.toNat)) * stride + y) + 4 * (tape (slot (nb (2 * kid (2 * n + b.toNat))) * stride + y) + tape (slot … * stride + y)) / 49 = tape (slot (na (kid (2 * n + b.toNat))) * stride + y) + 18014398509481984
    simp only [← coef.eq_1, ← kd.eq_1] at a
    --> a : coef (kd n b) y + 4 * (coef (nb (2 * kd n b)) y + coef (nb (2 * kd n b + 1)) y) / 49 = coef (na (kd n b)) y + 18014398509481984
    simp only [cf, List.foldl, abs_le]
    have p := div_le (4 * (coef (nb (2 * kd n b)) y + coef (nb (2 * kd n b + 1)) y)) 49
    --> p : ↑(4 * (coef (nb (2 * kd n b)) y + coef (nb (2 * kd n b + 1)) y) / 49) ≤ ↑(4 * (coef (nb (2 * kd n b)) y + coef (nb (2 * kd n b + 1)) y)) / ↑49
    --> ⊢ (long)
    have q := div_ge (4 * (coef (nb (2 * kd n b)) y + coef (nb (2 * kd n b + 1)) y)) 49
    --> q : ↑(4 * (coef (nb (2 * kd n b)) y + coef (nb (2 * kd n b + 1)) y)) / ↑49 - 1 ≤ ↑(4 * (coef (nb (2 * kd n b)) y + coef (nb (2 * kd n b + 1)) y) / 49)
    --> ⊢ (long)
    generalize (_ / 49 : ℕ) = s at *
    --> s : ℕ;  a : coef (kd n b) y + s = coef (na (kd n b)) y + 18014398509481984
    --> p : ↑s ≤ ↑(4 * (coef (nb (2 * kd n b)) y + coef (nb (2 * kd n b + 1)) y)) / ↑49
    --> q : ↑(4 * (coef (nb (2 * kd n b)) y + coef (nb (2 * kd n b + 1)) y)) / ↑49 - 1 ≤ ↑s  ⊢ (long)
    rify at a p q; /-> a : ↑(coef (kd n b) y) + ↑s = ↑(coef (na (kd n b)) y) + 18014398509481984;  p : ↑s ≤ 4 * (↑(coef (nb (2 * kd n b)) y) + ↑(coef (nb (2 * kd n b + 1)) y)) / 49;  q : 4 * (↑(coef (nb (2 * kd n b)) y) + ↑(coef (nb (2 * kd n b + 1)) y)) / 49 - 1 ≤ ↑s  ⊢ (long) -/ constructor <;> linarith
  | cons c v ih =>
    --> c : Bool;  v : List Bool
    --> ih : ∀ {n : ℕ}, n < dK → ∀ (b : Bool), |cf y (List.foldl kd (kd n b) v) - cf y (List.foldl kd (na (kd n b)) v) + 4 / 49 * (cf y (List.foldl kd (nb (2 * kd n b)) v) + cf y (List.foldl kd (nb (2 * kd n b + 1)) v))| ≤ 1
    --> l : 2 * n + b.toNat < 2 * dK
    --> ⊢ |cf y (List.foldl kd (kd n b) (c :: v)) - cf y (List.foldl kd (na (kd n b)) (c :: v)) + 4 / 49 * (cf y (List.foldl kd (nb (2 * kd n b)) (c :: v)) + cf y (List.foldl kd (nb (2 * kd n b + 1)) (c :: v)))| ≤ 1
    obtain ⟨p, q⟩ := H⇂9 _ l _ c.toNat_lt 0 two_pos
    --> p : na (kid (2 * kid (2 * n + b.toNat) + c.toNat)) = kid (2 * na (kid (2 * n + b.toNat)) + c.toNat)
    --> q : nb (2 * kid (2 * kid (2 * n + b.toNat) + c.toNat) + 0) = kid (2 * nb (2 * kid (2 * n + b.toNat) + 0) + c.toNat)
    have r := (H⇂9 _ l _ c.toNat_lt 1 one_lt_two).2
    --> r : nb (2 * kid (2 * kid (2 * n + b.toNat) + c.toNat) + 1) = kid (2 * nb (2 * kid (2 * n + b.toNat) + 1) + c.toNat)
    simp only [← kd.eq_1, add_zero] at p q r
    --> p : na (kd (kd n b) c) = kd (na (kd n b)) c;  q : nb (2 * kd (kd n b) c) = kd (nb (2 * kd n b)) c
    --> r : nb (2 * kd (kd n b) c + 1) = kd (nb (2 * kd n b + 1)) c
    simpa only [p, q, r, List.foldl] using ih (kd_lt H h b).1 c

theorem Ser_agree {n} (h : n < dK) (b) {x : Word} (l : 40 ≤ x.length) : Ser y (kd n b) (Haar x) - Ser y (na (kd n b)) (Haar x) +
    4 / 49 * (Ser y (nb (2 * kd n b)) (Haar x) + Ser y (nb (2 * kd n b + 1)) (Haar x)) ≤ 1490 ∨
    ¬(na (kd n b) < dK ∧ nb (2 * kd n b) < dK ∧ nb (2 * kd n b + 1) < dK) := by
  refine or_not_of_imp fun ⟨p, q, r⟩ => ?_
  --> x✝ : na (kd n b) < dK ∧ nb (2 * kd n b) < dK ∧ nb (2 * kd n b + 1) < dK;  p : na (kd n b) < dK
  --> q : nb (2 * kd n b) < dK;  r : nb (2 * kd n b + 1) < dK
  --> ⊢ Ser y (kd n b) (Haar x) - Ser y (na (kd n b)) (Haar x) + 4 / 49 * (Ser y (nb (2 * kd n b)) (Haar x) + Ser y (nb (2 * kd n b + 1)) (Haar x)) ≤ 1490
  have e {n} (h : n < dK) := Ser_eq H hy h (kd_lt H h b).2.2.1
  --> e : ∀ {n : ℕ}, n < dK → ∀ (f : Word → ℝ), Ser y n f = ∑ m ∈ range (39 + 1), ∑ v ∈ words m, (8 / 7) ^ List.length v * cf y (List.foldl kd n v) * f v
  simp only [e p, e q, e r, e (kd_lt H h b).1, ← sum_add_distrib, ← sum_sub_distrib, mul_sum]
  --> ⊢ ∑ x_1 ∈ range (39 + 1), ∑ x_2 ∈ words x_1, ((8 / 7) ^ List.length x_2 * cf y (List.foldl kd (kd n b) x_2) * Haar x x_2 - (8 / 7) ^ List.length x_2 * cf y (List.foldl kd (na (kd n b)) x_2) * Haar x x_2 + 4 / 49 * ((8 / 7) ^ List.length x_2 * cf y (List.foldl kd (nb (2 * kd n b)) x_2) * Haar x x_2 + (8 / 7) ^ List.length x_2 * cf y (List.foldl kd (nb (2 * kd n b + 1)) x_2) * Haar x x_2)) ≤ 1490
  refine (sum_le_sum (g := fun m => (8 / 7) ^ m * 1) fun m k => ?_).trans (by norm_num [sum_range_succ])
  --> m : ℕ;  k : m ∈ range (39 + 1)
  --> ⊢ ∑ x_1 ∈ words m, ((8 / 7) ^ List.length x_1 * cf y (List.foldl kd (kd n b) x_1) * Haar x x_1 - (8 / 7) ^ List.length x_1 * cf y (List.foldl kd (na (kd n b)) x_1) * Haar x x_1 + 4 / 49 * ((8 / 7) ^ List.length x_1 * cf y (List.foldl kd (nb (2 * kd n b)) x_1) * Haar x x_1 + (8 / 7) ^ List.length x_1 * cf y (List.foldl kd (nb (2 * kd n b + 1)) x_1) * Haar x x_1)) ≤ (8 / 7) ^ m * 1
  grw [← Haar_sum ((mem_range.1 k).trans_le l), mul_sum]
  --> ⊢ … ≤ ∑ i ∈ words m, (8 / 7) ^ m * |Haar x i|
  refine sum_le_sum fun v k => ?_
  --> v : Word;  k : v ∈ words m
  --> ⊢ (8 / 7) ^ List.length v * cf y (List.foldl kd (kd n b) v) * Haar x v - (8 / 7) ^ List.length v * cf y (List.foldl kd (na (kd n b)) v) * Haar x v + 4 / 49 * ((8 / 7) ^ List.length v * cf y (List.foldl kd (nb (2 * kd n b)) v) * Haar x v + (8 / 7) ^ List.length v * cf y (List.foldl kd (nb (2 * kd n b + 1)) v) * Haar x v) ≤ (8 / 7) ^ m * |Haar x v|
  rw [← one_mul |_|]
  --> ⊢ … ≤ (8 / 7) ^ m * (1 * |Haar x v|)
  grw [← cf_agree H hy h b v, ← abs_mul, ← le_abs_self, mem_words.1 k]; /-> ⊢ (8 / 7) ^ m * cf y (List.foldl kd (kd n b) v) * Haar x v - (8 / 7) ^ m * … * Haar x v + 4 / 49 * ((8 / 7) ^ m * … * Haar x v + (8 / 7) ^ m * … * Haar x v) ≤ (8 / 7) ^ m * ((cf y (List.foldl kd (kd n b) v) - cf y (List.foldl kd (na (kd n b)) v) + 4 / 49 * (cf y (List.foldl kd (nb (2 * kd n b)) v) + cf y (List.foldl kd (nb (2 * kd n b + 1)) v))) * Haar x v) -/ linarith

theorem Ser_le {k w} {x : Word} (h : w ≤ NW) (l : ht w ≤ k) (m : k + 40 ≤ x.length) :
    mean w y + Ser y (rt w) (Haar x) ≤ Ref y k w x + 1500 * k := by
  obtain ⟨a, -, z, -, -, z', o⟩ := H⇂6
  --> a : NW < dK;  z : rt 0 = 0;  z' : ht 0 = 0
  --> o : ∀ y < R - nX, coef 0 y = 110338190870577152 ∧ mean 0 y = 0
  induction k generalizing w x with
  | zero =>
    --> l : ht w ≤ 0;  m : 0 + 40 ≤ List.length x
    --> ⊢ ↑(mean w y) + Ser y (rt w) (Haar x) ≤ ↑(Ref y 0 w x) + 1500 * ↑0
    obtain rfl : w = 0 := run_zero H (v := []) (by omega) l
    --> ⊢ ↑(mean 0 y) + Ser y (rt 0) (Haar x) ≤ ↑(Ref y 0 0 x) + 1500 * ↑0
    simp [z, (o y hy).2, Ser_eq H hy (n := 0) (k := 0) (by omega) (by omega), cf_zero H hy]
  | succ k ih =>
    --> ih : ∀ {w : ℕ} {x : Word}, w ≤ NW → ht w ≤ k → k + 40 ≤ List.length x → ↑(mean w y) + Ser y (rt w) (Haar x) ≤ ↑(Ref y k w x) + 1500 * ↑k
    --> l : ht w ≤ k + 1;  m : k + 1 + 40 ≤ List.length x
    --> ⊢ ↑(mean w y) + Ser y (rt w) (Haar x) ≤ ↑(Ref y (k + 1) w x) + 1500 * ↑(k + 1)
    obtain _ | ⟨b, x⟩ := x; /-> m : k + 1 + 40 ≤ [].length  ⊢ ↑(mean w y) + Ser y (rt w) (Haar []) ≤ ↑(Ref y (k + 1) w []) + 1500 * ↑(k + 1) -/ · simp at m
    --> b : Bool;  x : List Bool;  m : k + 1 + 40 ≤ (b :: x).length
    --> ⊢ ↑(mean w y) + Ser y (rt w) (Haar (b :: x)) ≤ ↑(Ref y (k + 1) w (b :: x)) + 1500 * ↑(k + 1)
    simp at m
    --> m : k + 40 ≤ x.length
    specialize @ih (kd w b) x (kd_le H h b) (by have := kd_lt H (h.trans_lt a) b; omega) (by omega)
    --> ih : ↑(mean (kd w b) y) + Ser y (rt (kd w b)) (Haar x) ≤ ↑(Ref y k (kd w b) x) + 1500 * ↑k
    obtain ⟨n, -, p, q⟩ := H⇂11 w (by omega) _ b.toNat_lt 0 two_pos
    --> n : rt w < dK;  p : na (kid (2 * rt w + b.toNat)) = rt (kid (2 * w + b.toNat))
    --> q : nb (2 * kid (2 * rt w + b.toNat) + 0) = kid (2 * kid (2 * rt w + 0) + (0 + b.toNat) % 2)
    have r := (H⇂11 w (by omega) _ b.toNat_lt 1 one_lt_two).2.2.2
    --> r : nb (2 * kid (2 * rt w + b.toNat) + 1) = kid (2 * kid (2 * rt w + 1) + (1 + b.toNat) % 2)
    have K {n} (h : n < dK) (b) := (kd_lt H h b).1
    --> K : ∀ {n : ℕ}, n < dK → ∀ (b : Bool), kd n b < dK
    replace q : nb (2 * kd (rt w) b) = kd (kd (rt w) false) b := by cases b <;> exact q
    replace r : nb (2 * kd (rt w) b + 1) = kd (kd (rt w) true) (!b) := by cases b <;> exact r
    have A := Ser_agree H hy n b (x := x) (by omega)
    --> A : Ser y (kd (rt w) b) (Haar x) - Ser y (na (kd (rt w) b)) (Haar x) + 4 / 49 * (Ser y (nb (2 * kd (rt w) b)) (Haar x) + Ser y (nb (2 * kd (rt w) b + 1)) (Haar x)) ≤ 1490 ∨ ¬(na (kd (rt w) b) < dK ∧ nb (2 * kd (rt w) b) < dK ∧ nb (2 * kd (rt w) b + 1) < dK)
    rw [q, r, show na (kd (rt w) b) = rt (kd w b) from p] at A
    --> A : Ser y (kd (rt w) b) (Haar x) - Ser y (rt (kd w b)) (Haar x) + 4 / 49 * (Ser y (kd (kd (rt w) false) b) (Haar x) + Ser y (kd (kd (rt w) true) !b) (Haar x)) ≤ 1490 ∨ ¬(rt (kd w b) < dK ∧ kd (kd (rt w) false) b < dK ∧ (kd (kd (rt w) true) !b) < dK)
    replace A := A.neg_resolve_right ⟨(H⇂11 _ (Nat.lt_succ_of_le (kd_le H h b)) 0 two_pos 0 two_pos).1, K (K n _) _, K (K n _) _⟩
    --> A : Ser y (kd (rt w) b) (Haar x) - Ser y (rt (kd w b)) (Haar x) + 4 / 49 * (Ser y (kd (kd (rt w) false) b) (Haar x) + Ser y (kd (kd (rt w) true) !b) (Haar x)) ≤ 1490
    have S := H⇂12 w (by omega) _ b.toNat_lt y hy
    --> S : 56 * mean w y + side (rt w) y b.toNat ≤ 56 * (ref w y b.toNat + mean (kid (2 * w + b.toNat)) y + 3) + side (rt w) y (1 - b.toNat)
    have Z (n) : Ser y n (fun _ => 0) = 0 := by simp [Ser]
    --> Z : ∀ (n : ℕ), (Ser y n fun x => 0) = 0
    have L {n} (h : n < dK) (c f g) : Ser y n (fun v => c * f v + g v) = c * Ser y n f + Ser y n g := by
      simp only [Ser_eq H hy h (Nat.le_succ _), mul_sum, ← sum_add_distrib, mul_add, mul_left_comm c]
    have E (e) : Ser y (kd (rt w) e) (fun v => Haar (b :: x) (e :: v)) = (if b = e then 7 / 8 else 0 : ℝ) * Ser y (kd (rt w) e) (Haar x) +
        Ser y (kd (rt w) e) fun | [] => sn (e ^^ b) / 16 | c :: v => (if b = (e ^^ c) then 1 / 16 else 0) * Haar x v + 0 := by
      rw [← L (K n e)]; congr 1; ext (_ | _) <;> simp only [Haar, List.cons_append, List.nil_append, Phi_cons _ _ (b :: x), fh_cons, Psi_cons, Fintype.sum_bool]
      --> ⊢ sn true * ((7 / 8 * if b = e then Phi [true] x else 0) + 1 / 16 * if b = (e ^^ true) then Phi [] x else 0) + sn false * ((7 / 8 * if b = e then Phi [false] x else 0) + 1 / 16 * if b = (e ^^ false) then Phi [] x else 0) = (if b = e then 7 / 8 else 0) * (sn true * Phi [true] x + sn false * Phi [false] x) + sn (e ^^ b) / 16
      · cases e <;> cases b <;> simp <;> ring
      · split_ifs <;> ring
    rw [show Ref y (k + 1) w (b :: x) = Ref y k (kd w b) x + ref w y b.toNat from sum_range_succ' .., Ser_step H hy n]
    --> ⊢ ↑(mean w y) + (cf y (rt w) * Haar (b :: x) [] + ∑ b_1, 8 / 7 * Ser y (kd (rt w) b_1) fun v => Haar (b :: x) (b_1 :: v)) ≤ ↑(Ref y k (kd w b) x + ref w y b.toNat) + 1500 * ↑(k + 1)
    rw [Fintype.sum_bool, E, E]
    have X (e f g) : f + Ser y (kd (rt w) e) g = _ := congrArg (f + ·) (Ser_step H hy (K n e) g)
    --> X : ∀ (e : Bool) (f : ℝ) (g : Word → ℝ), f + Ser y (kd (rt w) e) g = f + (cf y (kd (rt w) e) * g [] + ∑ b, 8 / 7 * Ser y (kd (kd (rt w) e) b) fun v => g (b :: v))
    --> ⊢ (long)
    rw [X, X]
    simp only [L (K (K n _) _), Z, Haar.eq_1 (b :: x)]
    cases b <;> simp [Phi_cons, Psi_cons, cf, kd, side] at S A ih ⊢ <;> rify at S <;> linarith

end
end

section -- Up.Limit

/-! If the bound fails, long inputs have limiting frequencies that show it. -/
noncomputable section
open Finset Real Numerics Filter Topology
set_option maxHeartbeats 200000

abbrev Fn := ℕ → Word → ℝ

def Drop (V : Fn) : Fn := fun r x =>
  V r x - if r < nX then x.head?.elim 0 fun d => V (N + (2 * r + d.toNat)) x.tail else Row (V · x) r

def Bd (f : Word → ℝ) : Prop := ∃ C, ∀ x, |f x| ≤ C
def Long : Filter Word := comap List.length atTop
theorem long {p : Word → Prop} : (∀ᶠ x in Long, p x) ↔ ∃ L, ∀ x : Word, L ≤ x.length → p x := by
  simp [Long, (atTop_basis.comap _).eventually_iff, -eventually_comap]

theorem Bd.const (c) : Bd fun _ => c := ⟨|c|, by simp⟩
theorem Bd.add {f g} : Bd f → Bd g → Bd fun x => f x + g x | ⟨a, h⟩, ⟨b, k⟩ => ⟨a + b, fun x => by grw [abs_add_le, h, k]⟩
theorem Bd.mul {f} (c) : Bd f → Bd fun x => c * f x | ⟨a, h⟩ => ⟨|c| * a, fun x => by grw [abs_mul, h]⟩
theorem Bd.sum {α} {s : Finset α} {f : α → Word → ℝ} (h : ∀ i, Bd (f i)) : Bd fun x => ∑ i ∈ s, f i x := by
  choose C h using h; /-> C : α → ℝ;  h : ∀ (i : α) (x : Word), |f i x| ≤ C i -/ exact ⟨∑ i ∈ s, C i, fun x => (abs_sum_le_sum_abs ..).trans (sum_le_sum fun _ _ => h ..)⟩

theorem Bd.all {F : Fn} (h : ∀ r, Bd (F r)) : ∃ C ≥ 0, ∀ r < R, ∀ x, |F r x| ≤ C := by
  choose C h using h
  --> C : ℕ → ℝ;  h : ∀ (r : ℕ) (x : Word), |F r x| ≤ C r
  exact ⟨∑ r ∈ range R, |C r|, by positivity, fun r l x => by grw [h, ← single_le_sum (by simp) (mem_range.2 l), ← le_abs_self]⟩

def Mono (T : Fn →ₗ[ℝ] ℝ) : Prop := ∀ ⦃F G⦄, (∀ r < R, ∀ x, F r x ≤ G r x) → T F ≤ T G
def Visits (T : Fn →ₗ[ℝ] ℝ) (r : ℕ) (x : Word) : Prop := Mono T ∧ ∀ V, T (Drop V) = V r x

theorem Row_lin (a F G r) : Row (fun j => a * F j + G j) r = a * Row F r + Row G r := by
  simp only [Row, mul_sum, ← sum_add_distrib, mul_add, mul_left_comm a]

def Tau (v x : Word) : ℝ := Phi v x + 1 / 16 * ∑ e, Psi (fh e v) x

theorem Ms.pm_le {f} (h : Ms f) (v) : pm f v ≤ ∑' y, f y := tsum_comp_le_tsum_of_inj h.su h.1 (List.append_right_injective v)
theorem bd_Phi (v) : Bd (Phi v) := ⟨1, fun x => by rw [abs_of_nonneg (Phi_pos ..), ← Phi_nil x]; /-> ⊢ Phi v x ≤ Phi [] x -/ exact (ms_chW x).may.pm_le v⟩
theorem bd_Psi (v) : Bd (Psi v) := ⟨1, fun x => by rw [Psi, abs_of_nonneg ((ms_chW x).pm_pos v), ← Psi_nil x]; /-> ⊢ pm (chW x) v ≤ Psi [] x -/ exact (ms_chW x).pm_le v⟩
theorem bd_Tau (v) : Bd (Tau v) := (bd_Phi v).add (.mul _ (.sum fun _ => bd_Psi _))
theorem bd_Haar (v) : Bd (Haar · v) := .sum fun _ => .mul _ (bd_Phi _)

def code (g : Word → ℝ) : Word → ℝ | [] => 0 | e :: v => g (e :: v) + code g v

theorem Ms.mean_may {f} (h : Ms f) (c : Word → ℝ) :
    ∑' v, _root_.may f v * c v = ∑' v, f v * (7 / 8 * c v + 1 / 16 * ∑ e, c (e :: fh e v)) := by
  have s {f} (h : Ms f) (c : Word → ℝ) : Summable fun v => f v * c v := h.su' fun v t => t * _
  simp only [_root_.may, add_mul, (s (h.mul (7 / 8)) c).tsum_add (s h.ins c), tsum_word (s h.ins c), Fintype.sum_bool, mul_add, ← add_assoc,
    ((s h _).add (s h _)).tsum_add (s h _), (s h _).tsum_add (s h _)]
  --> ⊢ ∑' (b : Word), 7 / 8 * f b * c b + _root_.ins f [] * c [] + ∑' (y : List Bool), _root_.ins f (true :: y) * c (true :: y) + ∑' (y : List Bool), _root_.ins f (false :: y) * c (false :: y) = ∑' (b : Word), f b * (7 / 8 * c b) + ∑' (b : Word), f b * (1 / 16 * c (true :: fh true b)) + ∑' (b : Word), f b * (1 / 16 * c (false :: fh false b))
  rw [← tsum_fh true fun v => _ * c (true :: v)]
  --> ⊢ … + ∑' (v : Word), _root_.ins f (true :: fh true v) * c (true :: fh true v) + … = …
  simp [_root_.ins, mul_assoc, mul_left_comm (f _)]

theorem code_step (g : Word → ℝ) {k d x} (l : k < x.length + 1) :
    ∑' v, may (chW (d :: x)) v * code (fun v => g (v.take k)) v = ∑' v, may (chW x) v * code (fun v => g (v.take k)) v + ∑ u ∈ words k, g u * Tau u (d :: x) ∧
    ∑' v, chW (d :: x) v * code (fun v => g (v.take k)) v = ∑' v, may (chW x) v * code (fun v => g (v.take k)) v + ∑ u ∈ words k, g u * Psi u (d :: x) := by
  have m := ms_chW (d :: x)
  --> m : Ms (chW (d :: x))
  have s (c : Word → ℝ) : Summable fun v => chW (d :: x) v * c v := m.su' fun v t => t * _
  have a (c : Word → ℝ) : ∑' v, may (chW x) v * c v = ∑' v, chW (d :: x) v * c v.tail := by rw [tsum_word (s _), sum_not d]; /-> ⊢ ∑' (v : Word), may (chW x) v * c v = chW (d :: x) [] * c [].tail + (∑' (y : List Bool), chW (d :: x) (d :: y) * c (d :: y).tail + ∑' (y : List Bool), chW (d :: x) ((!d) :: y) * c ((!d) :: y).tail) -/ simp [chW]
  have t := m.take (k := k) fun v h => chW_len (by grind)
  --> t : ∀ (g : Word → ℝ), ∑' (v : Word), chW (d :: x) v * g (List.take k v) = ∑ u ∈ words k, pm (chW (d :: x)) u * g u
  have b : ∑ u ∈ words k, g u * Tau u (d :: x) = ∑ u ∈ words k, Phi u (d :: x) * g u + ∑ u ∈ words k, Psi u (d :: x) * (1 / 16 * ∑ e, g (fh e u)) := by
    simp only [Tau, mul_add, sum_add_distrib, mul_sum, sum_comm (s := words k), mul_comm (Phi ..)]
    --> ⊢ ∑ x_1 ∈ words k, g x_1 * Phi x_1 (d :: x) + ∑ y, ∑ x_1 ∈ words k, g x_1 * (1 / 16 * Psi (fh y x_1) (d :: x)) = ∑ x_1 ∈ words k, g x_1 * Phi x_1 (d :: x) + ∑ y, ∑ x_1 ∈ words k, Psi x_1 (d :: x) * (1 / 16 * g (fh y x_1))
    congr 2 with e
    --> e : Bool
    --> ⊢ ∑ x_1 ∈ words k, g x_1 * (1 / 16 * Psi (fh e x_1) (d :: x)) = ∑ x_1 ∈ words k, Psi x_1 (d :: x) * (1 / 16 * g (fh e x_1))
    exact sum_equiv (fh_inv e).toPerm (by simp) fun _ _ => by simp; /-> x✝¹ : Word;  x✝ : x✝¹ ∈ words k  ⊢ g x✝¹ * (16⁻¹ * Psi (fh e x✝¹) (d :: x)) = Psi (fh e x✝¹) (d :: x) * (16⁻¹ * g x✝¹) -/ ring
  simp only [b, a, Phi, Psi, mul_comm (g _) (pm ..), ← t, ← m.may.take (k := k) fun v h => may_len (by grind), m.mean_may,
    ← (s _).tsum_add (s _), ← mul_add]
  constructor <;> congr 1 with (_ | ⟨e, v⟩)
  --> ⊢ chW (d :: x) [] * (7 / 8 * code (fun v => g (List.take k v)) [] + 1 / 16 * ∑ e, code (fun v => g (List.take k v)) (e :: fh e [])) = chW (d :: x) [] * (code (fun v => g (List.take k v)) [].tail + (7 / 8 * g (List.take k []) + 1 / 16 * ∑ e, g (List.take k (e :: fh e [])) + 1 / 16 * ∑ e, g (fh e (List.take k []))))
  any_goals simp only [chW.eq_2, zero_mul]
  --> e : Bool;  v : List Bool
  --> ⊢ chW (d :: x) (e :: v) * (7 / 8 * code (fun v => g (List.take k v)) (e :: v) + 1 / 16 * ∑ e_1, code (fun v => g (List.take k v)) (e_1 :: fh e_1 (e :: v))) = chW (d :: x) (e :: v) * (code (fun v => g (List.take k v)) (e :: v).tail + (7 / 8 * g (List.take k (e :: v)) + 1 / 16 * ∑ e_1, g (List.take k (e_1 :: fh e_1 (e :: v))) + 1 / 16 * ∑ e_1, g (fh e_1 (List.take k (e :: v)))))
  all_goals simp only [code, fh_cons, show ∀ c (v : Word), fh c (v.take k) = (fh c v).take k by rintro c (_ | _) <;> cases k <;> rfl, Fintype.sum_bool, List.tail]; ring

def reward (r : ℕ) (x : Word) : ℝ := if r < nX then 0 else rew r / 2 ^ 40 + (mean NW (r - nX) - 60000) / 2 ^ 52 +
  ∑ m ∈ range (L1 + 1), ∑ v ∈ words m, (8 / 7) ^ v.length / 2 ^ 52 * cf (r - nX) (v.foldl kd NW) * Haar x v

theorem bd_reward (r) : Bd (reward r) := by
  unfold reward; split_ifs; /-> h✝ : r < nX  ⊢ Bd fun x => 0 -/ exacts [.const _, .add (.const _) (.sum fun _ => .sum fun _ => .mul _ (bd_Haar _))]

def atX (f : Word → ℝ) : Fn := fun r => if r < nX then f else 0
theorem bd_atX {f} (h : Bd f) (r) : Bd (atX f r) := by unfold atX; split; /-> h✝ : r < nX  ⊢ Bd f -/ exacts [h, .const _]

structure Freq (U : ℝ) (T : Fn →ₗ[ℝ] ℝ) : Prop where
  pos {F} : (∀ r, Bd (F r)) → (∀ᶠ x in Long, ∀ r < R, 0 ≤ F r x) → 0 ≤ T F
  bal {V} : (∀ r, Bd (V r)) → T (Drop V) = 0
  ext {F G} : (∀ r < R, F r = G r) → T F = T G
  one : T (atX 1) = 1
  ent (k) (g : Word → ℝ) : (∀ y, ∑ e, exp (-g (e :: y)) ≤ 1) → U + T reward ≤ T (atX fun x => ∑ u ∈ words (k + 1), g u * Tau u x)

variable (H : Facts)
include H

theorem total_ex (x r) (h : r < R) : ∃ T, Visits T r x := by
  let δ : Fn →ₗ[ℝ] ℝ := ⟨⟨(· r x), by simp⟩, by simp⟩
  by_cases l : r < nX
  --> l : r < nX
  · obtain e | ⟨d, z, e⟩ := (eq_or_ne x []).imp_right List.exists_cons_of_ne_nil
    --> e : x = []
    · exact ⟨δ, fun _ _ k => k r h _, by simp [δ, Drop, l, e]⟩
    --> d : Bool;  z : List Bool;  e : x = d :: z
    · obtain ⟨T, a, b⟩ := total_ex z (N + (2 * r + d.toNat)) (by have := d.toNat_lt; rw [R_eq]; /-> this : d.toNat < 2  ⊢ N + (2 * r + d.toNat) < N + 2 * nX -/ omega)
      --> T : Fn →ₗ[ℝ] ℝ;  a : Mono T;  b : ∀ (V : Fn), T (Drop V) = V (N + (2 * r + d.toNat)) z
      exact ⟨δ + T, fun _ _ k => add_le_add (k r h _) (a k), by simp [δ, b, Drop, l, e]⟩
  --> l : ¬r < nX
  have this (j) (k : j < r) := total_ex x j (k.trans h)
  --> this : ∀ j < r, ∃ T, Visits T j x
  choose! T a b using this
  --> T : ℕ → Fn →ₗ[ℝ] ℝ;  a : ∀ j < r, Mono (T j);  b : ∀ j < r, ∀ (V : Fn), (T j) (Drop V) = V j x
  have d {j} k := (dst_lt H (j := j) (not_lt.1 l) h k).1
  --> d : ∀ {j : ℕ}, j ∈ range (size r) → dst (st (3 * r) + j) < r
  refine ⟨δ + ∑ j ∈ range (size r), (co (st (3 * r) + j) / 1073741824 : ℝ) • T (dst (st (3 * r) + j)), fun _ _ k => add_le_add (k r h _) ?_, fun V => ?_⟩
  --> x✝¹ x✝ : Fn;  k : ∀ r < R, ∀ (x : Word), x✝¹ r x ≤ x✝ r x
  --> ⊢ (∑ j ∈ range (size r), (↑(co (st (3 * r) + j)) / 1073741824) • T (dst (st (3 * r) + j))) x✝¹ ≤ (∑ j ∈ range (size r), (↑(co (st (3 * r) + j)) / 1073741824) • T (dst (st (3 * r) + j))) x✝
  · simp; gcongr with j m; /-> j : ℕ;  m : j ∈ range (size r)  ⊢ (T (dst (st (3 * r) + j))) x✝¹ ≤ (T (dst (st (3 * r) + j))) x✝ -/ exact a _ (d m) k
  --> V : Fn
  --> ⊢ (δ + ∑ j ∈ range (size r), (↑(co (st (3 * r) + j)) / 1073741824) • T (dst (st (3 * r) + j))) (Drop V) = V r x
  · simp +contextual [δ, b, d, Drop, l, Row]
termination_by (x.length, r)
decreasing_by all_goals simp [Prod.lex_def, *]

theorem drop_X (W : Word → ℝ) {r} (h : r < R) (x) : Drop (fun _ => W) r x = atX (fun x => W x - if x = [] then 0 else W x.tail) r x := by
  unfold Drop atX; split
  --> h✝ : r < nX
  --> ⊢ ((fun x => W) r x - (List.head? x).elim 0 fun d => (fun x => W) (N + (2 * r + d.toNat)) (List.tail x)) = … x
  · cases x <;> rfl
  --> h✝ : ¬r < nX  ⊢ (fun x => W) r x - Row (fun x_1 => (fun x => W) x_1 x) r = 0 x
  · simp [Row_const H (not_lt.1 ‹_›) h]

theorem dep_ge {r} (h : r < R) : 1 / 2 ≤ dep r := by
  induction r using Nat.strong_induction_on with | _ r ih => ?_
  --> ih : ∀ m < r, m < R → 1 / 2 ≤ dep m
  grw [← (H⇂20 r h).2]; split; /-> h✝ : r < nX  ⊢ 1 / 2 ≤ 1 / 2 -/ · rfl
  --> h✝ : ¬r < nX
  --> ⊢ 1 / 2 ≤ 1 + ∑ j ∈ range (size r), ↑(co (st (3 * r) + j)) / 1073741824 * dep (dst (st (3 * r) + j))
  grw [← Row, ← Row_le H (not_lt.1 ‹_›) h fun j l _ => ih j l (l.trans h), Row_const H (not_lt.1 ‹_›) h]; /-> ⊢ 1 / 2 ≤ 1 + 1 / 2 -/ simp

theorem Visits.le {T x F} (h : Visits T 0 x) {g : ℕ → ℝ} (p : ∀ n, 0 ≤ g n) (k : ∀ r < R, ∀ x, -g x.length ≤ F r x) :
    -(2 * dD * ∑ m ∈ range (x.length + 1), g m) ≤ T F := by
  have d (r h) := (H⇂20 r h).1
  --> d : ∀ r < R, dep r ≤ dD
  refine le_trans ?_ (@h.1 (-Drop fun r x => 2 * g x.length * dep r + 2 * dD * ∑ m ∈ range x.length, g m) F fun r h x => ?_)
  --> ⊢ … ≤ T (-Drop fun r x => 2 * g (List.length x) * dep r + 2 * dD * ∑ m ∈ range (List.length x), g m)
  · grw [map_neg, h.2, sum_range_succ, d 0 (by have := (H⇂0).1; rw [R_eq]; omega)] <;> linarith [p x.length]
  --> h✝ : Visits T 0 x✝;  r : ℕ;  h : r < R
  --> ⊢ (-Drop fun r x => 2 * g (List.length x) * dep r + 2 * dD * ∑ m ∈ range (List.length x), g m) r x ≤ F r x
  grw [← k r h]
  --> ⊢ … ≤ -g (List.length x)
  simp only [Pi.neg_apply, Drop, Row_lin]; split
  --> h✝ : r < nX
  --> ⊢ -(… - (List.head? x).elim 0 fun d => 2 * g (List.tail x).length * dep (N + (2 * r + d.toNat)) + 2 * dD * ∑ m ∈ range (List.tail x).length, g m) ≤ -g (List.length x)
  · have := mul_le_mul_of_nonneg_left (dep_ge H h) (p x.length)
    --> this : g (List.length x) * (1 / 2) ≤ g (List.length x) * dep r
    obtain _ | ⟨e, x⟩ := x <;> simp [sum_range_succ] at this ⊢; /-> this : g 0 * 2⁻¹ ≤ g 0 * dep r  ⊢ g 0 ≤ 2 * g 0 * dep r -/ · linarith
    --> e : Bool;  x : List Bool;  this : g (x.length + 1) * 2⁻¹ ≤ g (x.length + 1) * dep r
    --> ⊢ g (x.length + 1) + (2 * g x.length * dep (N + (2 * r + e.toNat)) + 2 * dD * ∑ m ∈ range x.length, g m) ≤ 2 * g (x.length + 1) * dep r + 2 * dD * (∑ m ∈ range x.length, g m + g x.length)
    nlinarith [p x.length, d (N + (2 * r + e.toNat)) (by have := e.toNat_lt; rw [R_eq]; /-> this : e.toNat < 2  ⊢ N + (2 * r + e.toNat) < N + 2 * nX -/ omega)]
  --> h✝ : ¬r < nX
  --> ⊢ -(… - (2 * g (List.length x) * Row dep r + Row (fun j => 2 * dD * ∑ m ∈ range (List.length x), g m) r)) ≤ -g (List.length x)
  have := (H⇂20 r h).2
  --> this : (if r < nX then 1 / 2 else 1 + ∑ j ∈ range (size r), ↑(co (st (3 * r) + j)) / 1073741824 * dep (dst (st (3 * r) + j))) ≤ dep r
  rw [if_neg ‹_›, ← Row] at this
  --> this : 1 + Row dep r ≤ dep r
  rw [Row_const H (not_lt.1 ‹_›) h]; /-> ⊢ -(… - (2 * g (List.length x) * Row dep r + …)) ≤ -g (List.length x) -/ nlinarith [p x.length]

theorem total_ge {F : Fn} (k : ∀ᶠ x in Long, ∀ r < R, 0 ≤ F r x) : ∃ C, ∀ T x, Visits T 0 x → C ≤ T F := by
  obtain ⟨L, k⟩ := long.1 k
  --> L : ℕ;  k : ∀ (x : Word), L ≤ List.length x → ∀ r < R, 0 ≤ F r x
  obtain ⟨C, c⟩ := ((Set.finite_lt_nat R).image2 F (List.finite_length_lt Bool L)).bddBelow
  --> C : ℝ;  c : C ∈ lowerBounds (Set.image2 F {i | i < R} {l | l.length < L})
  refine ⟨-(2 * dD * ∑ _ ∈ range L, |C|), fun T x h => le_trans ?_ (h.le H (g := fun m => if m ∈ range L then |C| else 0) (by grind) fun r l x => ?_)⟩
  --> T : Fn →ₗ[ℝ] ℝ;  x : Word;  h : Visits T 0 x
  --> ⊢ -(2 * dD * ∑ x ∈ range L, |C|) ≤ -(2 * dD * ∑ m ∈ range (List.length x + 1), if m ∈ range L then |C| else 0)
  · have := (H⇂21).2.2.1
    --> this : 0 < dD
    rw [sum_ite_mem]; gcongr; /-> ⊢ range (List.length x + 1) ∩ range L ⊆ range L -/ simp
  --> T : Fn →ₗ[ℝ] ℝ;  x✝ : Word;  h : Visits T 0 x✝;  r : ℕ;  l : r < R;  x : Word
  --> ⊢ (-if List.length x ∈ range L then |C| else 0) ≤ F r x
  split
  --> h✝ : List.length x ∈ range L  ⊢ -|C| ≤ F r x
  · exact (neg_abs_le C).trans (c ⟨r, l, x, mem_range.1 ‹_›, rfl⟩)
  --> h✝ : List.length x ∉ range L  ⊢ -0 ≤ F r x
  · grind

theorem ent_ge : ∃ C, ∀ T x, Visits T 0 x → C + T reward ≤ Ent (chW x) := by
  refine (total_ge H (F := Drop (fun r x => 1 / 2 ^ 61 * HH 0 x r + (1 / 2 ^ 61 * HH 1 x r + 0)) - reward) (long.2 ⟨80, fun x l r h => ?_⟩)).imp fun C k T x h => ?_
  --> x : Word;  l : 80 ≤ List.length x;  r : ℕ;  h : r < R
  --> ⊢ 0 ≤ ((Drop fun r x => 1 / 2 ^ 61 * HH 0 x r + (1 / 2 ^ 61 * HH 1 x r + 0)) - reward) r x
  · simp only [Pi.sub_apply, Drop, reward]; split
    --> h✝ : r < nX
    --> ⊢ 0 ≤ (… - (List.head? x).elim 0 fun d => 1 / 2 ^ 61 * HH 0 (List.tail x) (N + (2 * r + d.toNat)) + (1 / 2 ^ 61 * HH 1 (List.tail x) (N + (2 * r + d.toNat)) + 0)) - 0
    · obtain _ | ⟨d, x⟩ := x; /-> l : 80 ≤ [].length  ⊢ 0 ≤ (1 / 2 ^ 61 * HH 0 [] r + (1 / 2 ^ 61 * HH 1 [] r + 0) - [].head?.elim 0 fun d => 1 / 2 ^ 61 * HH 0 [].tail (N + (2 * r + d.toNat)) + (1 / 2 ^ 61 * HH 1 [].tail (N + (2 * r + d.toNat)) + 0)) - 0 -/ · simp at l
      --> d : Bool;  x : List Bool;  l : 80 ≤ (d :: x).length
      --> ⊢ 0 ≤ (1 / 2 ^ 61 * HH 0 (d :: x) r + (1 / 2 ^ 61 * HH 1 (d :: x) r + 0) - (d :: x).head?.elim 0 fun d_1 => 1 / 2 ^ 61 * HH 0 (d :: x).tail (N + (2 * r + d_1.toNat)) + (1 / 2 ^ 61 * HH 1 (d :: x).tail (N + (2 * r + d_1.toNat)) + 0)) - 0
      have : HH 2 = HH 0 := by ext; /-> ⊢ HH 2 x✝¹ x✝ = HH 0 x✝¹ x✝ -/ simp [HH, zz, odd']
      cases d <;> simp [HH_read H ‹_›, this, add_comm]
    --> h✝ : ¬r < nX
    --> ⊢ 0 ≤ … - Row (fun x_1 => 1 / 2 ^ 61 * HH 0 x x_1 + (1 / 2 ^ 61 * HH 1 x x_1 + 0)) r - (↑(rew r) / 2 ^ 40 + (↑(mean NW (r - nX)) - 60000) / 2 ^ 52 + ∑ m ∈ range (L1 + 1), ∑ v ∈ words m, (8 / 7) ^ List.length v / 2 ^ 52 * cf (r - nX) (List.foldl kd NW v) * Haar x v)
    rename_i m; rw [not_lt] at m
    --> m : nX ≤ r
    have y : r - nX < R - nX := by omega
    have t := (kd_lt H (H⇂6).1 true).2.2.1
    --> t : ht NW ≤ 40
    have := Ser_le H y le_rfl t l
    --> this : ↑(mean NW (r - nX)) + Ser (r - nX) (rt NW) (Haar x) ≤ ↑(Ref (r - nX) 40 NW x) + 1500 * ↑40
    rw [(H⇂6).2.1, Ser_eq H y (k := L1) (H⇂6).1 (by have := (H⇂21).2.1; omega)] at this
    --> this : ↑(mean NW (r - nX)) + ∑ m ∈ range (L1 + 1), ∑ v ∈ words m, (8 / 7) ^ List.length v * cf (r - nX) (List.foldl kd NW v) * Haar x v ≤ …
    simp only [Row_lin, Row_const H m h]
    --> ⊢ 0 ≤ … - (1 / 2 ^ 61 * Row (HH 0 x) r + (1 / 2 ^ 61 * Row (HH 1 x) r + 0)) - …
    simp only [div_mul_eq_mul_div, ← sum_div]
    --> ⊢ 0 ≤ 1 * HH 0 x r / 2 ^ 61 + (1 * HH 1 x r / 2 ^ 61 + 0) - (1 * Row (HH 0 x) r / 2 ^ 61 + (1 * Row (HH 1 x) r / 2 ^ 61 + 0)) - (… + (∑ i ∈ range (L1 + 1), ∑ i ∈ words i, (8 / 7) ^ List.length i * cf (r - nX) (List.foldl kd NW i) * Haar x i) / 2 ^ 52)
    push_cast at this
    --> this : … ≤ ↑(Ref (r - nX) 40 NW x) + 1500 * 40
    linarith [HH_row H m h 0 (x := x) (by omega), HH_row H m h 1 (x := x) (by omega)]
  --> C : ℝ
  --> k : ∀ (T : Fn →ₗ[ℝ] ℝ) (x : Word), Visits T 0 x → C ≤ T ((Drop fun r x => 1 / 2 ^ 61 * HH 0 x r + (1 / 2 ^ 61 * HH 1 x r + 0)) - reward)
  --> T : Fn →ₗ[ℝ] ℝ;  x : Word;  h : Visits T 0 x
  have e (o) : HE (Problem.channel (ab o x)) = Ent (chW x) := by simp [HE, tsum_ch, Ent, tsum_comp_ch o _ negMulLog]
  specialize k T x h
  --> k : C ≤ T ((Drop fun r x => 1 / 2 ^ 61 * HH 0 x r + (1 / 2 ^ 61 * HH 1 x r + 0)) - reward)
  simp only [map_sub, h.2, HH_zero H, e] at k; /-> k : C ≤ 1 / 2 ^ 61 * (2 ^ 60 * Ent (chW x)) + (1 / 2 ^ 61 * (2 ^ 60 * Ent (chW x)) + 0) - T reward -/ linarith

theorem code_le (g : Word → ℝ) (k) : ∃ C, ∀ T x, Visits T 0 x → k < x.length →
    C + ∑' v, chW x v * code (fun v => g (v.take k)) v ≤ T (atX fun x => ∑ u ∈ words k, g u * Tau u x) := by
  obtain ⟨C, c⟩ := total_ge H (F := (atX fun x => ∑ u ∈ words k, g u * Tau u x) - Drop fun _ x => ∑' v, may (chW x) v * code (fun v => g (v.take k)) v) <|
    long.2 ⟨k + 1, fun (d :: x) l r h => by simp only [Pi.sub_apply, drop_X H _ h, atX]; /-> x✝ : Word;  r : ℕ;  h : r < R;  d : Bool;  x : List Bool;  l : k + 1 ≤ (d :: x).length  ⊢ 0 ≤ (if r < nX then … else 0) (d :: x) - (if r < nX then fun x => ∑' (v : Word), may (chW x) v * code (fun v => g (List.take k v)) v - if x = [] then 0 else ∑' (v : Word), may (chW (List.tail x)) v * code (fun v => g (List.take k v)) v else 0) (d :: x) -/ split <;> simp [(code_step g l).1]⟩
  --> C : ℝ
  --> c : ∀ (T : Fn →ₗ[ℝ] ℝ) (x : Word), Visits T 0 x → C ≤ T ((atX fun x => ∑ u ∈ words k, g u * Tau u x) - Drop fun x x_1 => ∑' (v : Word), may (chW x_1) v * code (fun v => g (List.take k v)) v)
  obtain ⟨D, d⟩ := Bd.sum (s := words k) fun u => ((bd_Psi u).mul (g u)).add (((bd_Tau u).mul (g u)).mul (-1))
  --> D : ℝ;  d : ∀ (x : Word), |(fun x => ∑ i ∈ words k, (g i * Psi i x + -1 * (g i * Tau i x))) x| ≤ D
  refine ⟨C - D, fun T (e :: x) h l => ?_⟩
  --> T : Fn →ₗ[ℝ] ℝ;  x✝ : Word;  e : Bool;  x : List Bool;  h : Visits T 0 (e :: x)
  --> l : k < (e :: x).length
  --> ⊢ C - D + ∑' (v : Word), chW (e :: x) v * code (fun v => g (List.take k v)) v ≤ …
  specialize c T _ h
  --> c : C ≤ T ((atX fun x => ∑ u ∈ words k, g u * Tau u x) - Drop fun x x_1 => ∑' (v : Word), may (chW x_1) v * code (fun v => g (List.take k v)) v)
  replace d := le_of_abs_le (d (e :: x))
  --> d : (fun x => ∑ i ∈ words k, (g i * Psi i x + -1 * (g i * Tau i x))) (e :: x) ≤ D
  rw [map_sub, h.2, (code_step g l).1] at c
  --> c : C ≤ T … - (∑' (v : Word), may (chW x) v * code (fun v => g (List.take k v)) v + ∑ u ∈ words k, g u * Tau u (e :: x))
  simp only [sum_add_distrib, ← mul_sum] at d
  --> d : ∑ x_1 ∈ words k, g x_1 * Psi x_1 (e :: x) + -1 * ∑ i ∈ words k, g i * Tau i (e :: x) ≤ D
  rw [(code_step g l).2]; /-> ⊢ C - D + (∑' (v : Word), may (chW x) v * code (fun v => g (List.take k v)) v + ∑ u ∈ words k, g u * Psi u (e :: x)) ≤ … -/ linarith

theorem freq_ex {U : ℝ} (h : ∃ᶠ n : ℕ in atTop, ∃ P, Law n P ∧ n * U < info n P) : ∃ T, Freq U T := by
  obtain ⟨u, hu⟩ := @Ultrafilter.exists_le _ _ (frequently_iff_neBot.1 (h.and_eventually (eventually_gt_atTop 0)))
  --> u : Ultrafilter ℕ;  hu : ↑u ≤ atTop ⊓ 𝓟 {x | (∃ P, Law x P ∧ ↑x * U < info x P) ∧ 0 < x}
  rw [le_inf_iff, le_principal_iff] at hu
  --> hu : ↑u ≤ atTop ∧ {x | (∃ P, Law x P ∧ ↑x * U < info x P) ∧ 0 < x} ∈ ↑u
  obtain ⟨P, p⟩ : ∃ P : Fn, ∀ᶠ n : ℕ in u, (Law n (P n) ∧ n * U < info n (P n)) ∧ (0 : ℝ) < n :=
    Eventually.choice (r := fun n P => (Law n P ∧ n * U < info n P) ∧ (0 : ℝ) < n) (Eventually.mono hu.2 (by simp))
  replace hu := hu.1
  --> hu : ↑u ≤ atTop
  choose T t using (total_ex H · 0 (by have := (H⇂0).1; rw [R_eq]; /-> x✝ : Word;  this : 0 < nX  ⊢ 0 < N + 2 * nX -/ omega))
  --> T : Word → Fn →ₗ[ℝ] ℝ;  t : ∀ (x : Word), Visits (T x) 0 x
  obtain ⟨L, l⟩ : ∃ L : (ℕ → ℝ) →ₗ[ℝ] ℝ, ∀ {s c}, Tendsto s u (𝓝 c) → L s = c := by
    let S : Submodule ℝ (ℕ → ℝ) := ⟨⟨⟨{s | ∃ c, Tendsto s u (𝓝 c)}, fun ⟨_, a⟩ ⟨_, b⟩ => ⟨_, a.add b⟩⟩, _, tendsto_const_nhds⟩, fun c _ ⟨_, a⟩ => ⟨_, a.const_mul c⟩⟩
    choose f k using fun s : S => s.2
    --> f : ↥S → ℝ;  k : ∀ (s : ↥S), Tendsto (↑s) (↑u) (𝓝 (f s))
    obtain ⟨L, e⟩ := LinearMap.exists_extend (p := S) ⟨⟨f, fun a b => tendsto_nhds_unique (k _) ((k a).add (k b))⟩, fun c a => tendsto_nhds_unique (k _) ((k a).const_mul c)⟩
    --> L : (ℕ → ℝ) →ₗ[ℝ] ℝ;  e : L ∘ₗ S.subtype = { toFun := f, map_add' := ⋯, map_smul' := ⋯ }
    exact ⟨L, fun h => congr($e ⟨_, _, h⟩).trans (tendsto_nhds_unique (k _) h)⟩
  obtain ⟨A, a⟩ : ∃ A : Fn →ₗ[ℝ] ℕ → ℝ, ∀ F n, A F n = (∑ x ∈ words n, P n x * T x F) / n :=
    ⟨.pi fun n => (n : ℝ)⁻¹ • ∑ x ∈ words n, P n x • T x, by simp [div_eq_inv_mul]⟩
  have ge {F} (c C : ℝ) (k : ∀ x, x.length * c + C ≤ T x F) : ∀ᶠ n : ℕ in u, c + C / n ≤ A F n := p.mono fun n ⟨⟨l, _⟩, z⟩ => by
    --> F : Fn;  c C : ℝ;  k : ∀ (x : Word), ↑(List.length x) * c + C ≤ (T x) F;  n : ℕ
    --> x✝ : (Law n (P n) ∧ ↑n * U < info n (P n)) ∧ 0 < ↑n;  l : Law n (P n);  right✝ : ↑n * U < info n (P n)
    --> z : 0 < ↑n  ⊢ c + C / ↑n ≤ A F n
    grw [a, ← sum_le_sum fun x m => mul_le_mul_of_nonneg_left (mem_words.1 m ▸ k x : n * c + C ≤ _) (l.1 x), ← sum_mul, l.2]
    --> ⊢ c + C / ↑n ≤ 1 * (↑n * c + C) / ↑n
    field_simp; /-> ⊢ c * ↑n + C ≤ c * ↑n + C -/ rfl
  have lim (c C : ℝ) : Tendsto (fun n : ℕ => c + C / n) u (𝓝 c) := by
    simpa using ((tendsto_const_div_atTop_nhds_zero_nat C).const_add c).mono_left hu
  have one {F} (k : ∀ r, Bd (F r)) : ∃ c, ∀ᶠ n in u, c ≤ A F n := by
    obtain ⟨C, z, k⟩ := Bd.all k
    --> C : ℝ;  z : C ≥ 0;  k : ∀ r < R, ∀ (x : Word), |F r x| ≤ C
    refine ⟨-2 * dD * C - 1, ?_⟩
    --> ⊢ ∀ᶠ (n : ℕ) in ↑u, -2 * dD * C - 1 ≤ A F n
    filter_upwards [ge (F := F) (-2 * dD * C) (-2 * dD * C) fun x => le_trans (by simp; /-> x : Word  ⊢ 2 * dD * ((↑(List.length x) + 1) * C) ≤ 2 * dD * C + ↑(List.length x) * (2 * dD * C) -/ linarith)
      ((t x).le H (fun _ => z) fun r l x => neg_le_of_abs_le (k r l x)), (lim _ (-2 * dD * C)).eventually_const_le (sub_one_lt (-2 * dD * C))] with n using le_trans'
  have cv {F} (k : ∀ r, Bd (F r)) : Tendsto (A F) u (𝓝 (L (A F))) := by
    obtain ⟨c, h⟩ := one k
    --> c : ℝ;  h : ∀ᶠ (n : ℕ) in ↑u, c ≤ A F n
    obtain ⟨d, k⟩ := one (F := -F) (by simpa [Bd] using k)
    --> d : ℝ;  k : ∀ᶠ (n : ℕ) in ↑u, d ≤ A (-F) n
    obtain ⟨c, -, h⟩ := (isCompact_Icc (a := c) (b := -d)).ultrafilter_le_nhds' (u.map (A F)) (h.and (by simpa [le_neg] using k))
    --> h✝ : ∀ᶠ (n : ℕ) in ↑u, c✝ ≤ A F n;  h : ↑(Ultrafilter.map (A F) u) ≤ 𝓝 c
    rwa [l h]
  have eq {F} (c C : ℝ) (k : ∀ x, |T x F - x.length * c| ≤ C) : L (A F) = c :=
    l <| (lim c _).squeeze' (lim c C) (ge c (-C) fun x => by linarith [neg_le_of_abs_le (k x)]) <|
      (@ge (-F) (-c) (-C) fun x => by rw [map_neg]; linarith [le_of_abs_le (k x)]).mono fun n h => by simp [neg_div] at h; /-> F : Fn;  c C : ℝ;  k : ∀ (x : Word), |(T x) F - ↑(List.length x) * c| ≤ C;  n : ℕ;  h : A F n ≤ C / ↑n + c  ⊢ A F n ≤ c + C / ↑n -/ linarith
  have ext {F G : Fn} (k : ∀ r < R, ∀ x, F r x = G r x) (x) : T x F = T x G :=
    ((t x).1 (by simp +contextual [k])).antisymm ((t x).1 (by simp +contextual [k]))
  refine ⟨L ∘ₗ A, fun b k => ?_, fun b => ?_, fun k => congrArg L (funext fun n => ?_), eq 1 1 fun x => ?_, fun k g kr => ?_⟩
  --> b : ∀ (r : ℕ), Bd (F✝ r);  k : ∀ᶠ (x : Word) in Long, ∀ r < R, 0 ≤ F✝ r x  ⊢ 0 ≤ (L ∘ₗ A) F✝
  · obtain ⟨C, k⟩ := total_ge H k
    --> C : ℝ;  k : ∀ (T : Fn →ₗ[ℝ] ℝ) (x : Word), Visits T 0 x → C ≤ T F✝
    exact le_of_tendsto_of_tendsto (lim 0 C) (cv b) (ge _ _ fun x => by simpa using k _ x (t x))
  --> b : ∀ (r : ℕ), Bd (V✝ r)  ⊢ (L ∘ₗ A) (Drop V✝) = 0
  · exact (b 0).elim fun C k => eq 0 C (by simpa [(t _).2])
  --> k : ∀ r < R, F✝ r = G✝ r;  n : ℕ  ⊢ A F✝ n = A G✝ n
  · simp only [a, ext fun r l => congrFun (k r l)]
  --> x : Word  ⊢ |(T x) (atX 1) - ↑(List.length x) * 1| ≤ 1
  · rw [← @ext (Drop fun _ x => x.length + 1), (t x).2]; /-> ⊢ |↑(List.length x) + 1 - ↑(List.length x) * 1| ≤ 1 -/ · simp
    --> ⊢ ∀ r < R, ∀ (x : Word), Drop (fun x x_1 => ↑(List.length x_1) + 1) r x = atX 1 r x
    intro r h x; rw [drop_X H _ h]; /-> r : ℕ;  h : r < R  ⊢ atX (fun x => ↑(List.length x) + 1 - if x = [] then 0 else ↑(List.tail x).length + 1) r x = atX 1 r x -/ congr 1 with (_ | _) <;> simp
  --> k : ℕ;  g : Word → ℝ;  kr : ∀ (y : List Bool), ∑ e, rexp (-g (e :: y)) ≤ 1
  --> ⊢ U + (L ∘ₗ A) reward ≤ (L ∘ₗ A) (atX fun x => ∑ u ∈ words (k + 1), g u * Tau u x)
  obtain ⟨C, c⟩ := ent_ge H
  --> C : ℝ;  c : ∀ (T : Fn →ₗ[ℝ] ℝ) (x : Word), Visits T 0 x → C + T reward ≤ Ent (chW x)
  obtain ⟨D, d⟩ := code_le H g (k + 1)
  --> D : ℝ
  --> d : ∀ (T : Fn →ₗ[ℝ] ℝ) (x : Word), Visits T 0 x → k + 1 < List.length x → D + ∑' (v : Word), chW x v * code (fun v => g (List.take (k + 1) v)) v ≤ T (atX fun x => ∑ u ∈ words (k + 1), g u * Tau u x)
  have := ((isLittleO_log_id_atTop.tendsto_div_nhds_zero.comp tendsto_natCast_atTop_atTop).mono_left hu).add (lim U (C + D - 3)).neg
  --> this : Tendsto (fun x => ((fun x => log x / id x) ∘ Nat.cast) x + -(U + (C + D - 3) / ↑x)) (↑u) (𝓝 (0 + -U))
  refine le_trans (by simp [add_comm]) (le_of_tendsto_of_tendsto ((cv bd_reward).sub this) (cv (bd_atX (.sum fun _ => .mul _ (bd_Tau _)))) ?_)
  --> ⊢ (fun x => A reward x - (((fun x => log x / id x) ∘ Nat.cast) x + -(U + (C + D - 3) / ↑x))) ≤ᶠ[↑u] A …
  filter_upwards [p, hu (eventually_gt_atTop (k + 1))] with n ⟨⟨l, i⟩, z⟩ m
  --> n : ℕ;  l : Law n (P n);  i : ↑n * U < info n (P n);  z : 0 < ↑n;  m : k + 1 < n
  --> ⊢ A reward n - (… n + -(U + (C + D - 3) / ↑n)) ≤ A … n
  have e := l.Ent_le (c := code fun v => g (v.take (k + 1))) (fun m => ?_) (log n)
  --> e : Ent (out n (P n)) ≤ ∑' (v : Word), out n (P n) v * code (fun v => g (List.take (k + 1) v)) v + log ↑n + (2 * ↑n + 1) * rexp (-log ↑n)
  · have s := sum_le_sum (s := words n) fun x h => mul_le_mul_of_nonneg_left (add_le_add (c _ x (t x)) (d _ x (t x) (by simp_all))) (l.1 x)
    --> s : ∑ i ∈ words n, P n i * (C + (T i) reward + (D + ∑' (v : Word), chW i v * code (fun v => g (List.take (k + 1) v)) v)) ≤ ∑ i ∈ words n, P n i * (Ent (chW i) + (T i) (atX fun x => ∑ u ∈ words (k + 1), g u * Tau u x))
    simp only [mul_add, sum_add_distrib, ← sum_mul, l.2] at s
    --> s : 1 * C + ∑ x ∈ words n, P n x * (T x) reward + (1 * D + ∑ x ∈ words n, P n x * ∑' (v : Word), chW x v * …) ≤ ∑ x ∈ words n, P n x * Ent (chW x) + ∑ x ∈ words n, P n x * (T x) …
    grw [tsum_out, exp_neg, exp_log z, show (2 * n + 1 : ℝ) ≤ 3 * n by norm_cast; omega, mul_inv_cancel_right₀ z.ne'] at e
    --> e : Ent (out n (P n)) ≤ ∑ x ∈ words n, P n x * ∑' (v : Word), chW x v * … + log ↑n + 3
    rw [info] at i
    --> i : ↑n * U < Ent (out n (P n)) - ∑ x ∈ words n, P n x * Ent (chW x)
    simp only [a, Function.comp, id]; field_simp; /-> ⊢ ∑ x ∈ words n, P n x * (T x) reward - (log ↑n + -(↑n * U + (C + D - 3))) ≤ ∑ x ∈ words n, P n x * (T x) (atX fun x => ∑ x_1 ∈ words (k + 1), g x_1 * Tau x_1 x) -/ linarith
  --> m : ℕ  ⊢ ∑ v ∈ words m, rexp (-code (fun v => g (List.take (k + 1) v)) v) ≤ 1
  induction m with
  --> m : k + 1 < n  ⊢ ∑ v ∈ words 0, rexp (-code (fun v => g (List.take (k + 1) v)) v) ≤ 1
  | zero => simp [code]
  | succ m ih =>
    --> ih : ∑ v ∈ words m, rexp (-code (fun v => g (List.take (k + 1) v)) v) ≤ 1
    --> ⊢ ∑ v ∈ words (m + 1), rexp (-code (fun v => g (List.take (k + 1) v)) v) ≤ 1
    rw [words_cons, sum_comm]
    --> ⊢ ∑ y ∈ words m, ∑ x, rexp (-code (fun v => g (List.take (k + 1) v)) (x :: y)) ≤ 1
    refine (sum_le_sum fun v _ => ?_).trans ih
    --> v : Word;  x✝ : v ∈ words m
    --> ⊢ ∑ x, rexp (-code (fun v => g (List.take (k + 1) v)) (x :: v)) ≤ rexp (-code (fun v => g (List.take (k + 1) v)) v)
    simp only [code, neg_add, exp_add, ← sum_mul, List.take_succ_cons]; /-> ⊢ (∑ i, rexp (-g (i :: List.take k v))) * … ≤ rexp (-code (fun v => g (List.take (k + 1) v)) v) -/ grw [kr, one_mul]

end
end

section -- Up.Flow

/-! The frequencies of the nodes, jointly with the output that follows. -/
noncomputable section
open Finset Real Numerics Filter Topology
set_option maxHeartbeats 200000

def px (nu : Word → ℕ → ℝ) : Word → ℕ → ℝ | [], i => nu [] i | e :: v, i => nu v (N + (2 * i + e.toNat))

structure Flw where
  nu : Word → ℕ → ℝ
  pos (v) : ∀ r < R, 0 ≤ nu v r
  snoc (v r) : nu v r = ∑ b, nu (v ++ [b]) r
  bal (v) (F : ℕ → ℝ) : ∑ r ∈ range R, nu v r * (F r - if r < nX then 0 else Row F r) = ∑ j ∈ range (2 * nX), nu v (N + j) * F (N + j)
  cons (e v) : ∀ i ∈ range nX, nu (e :: v) i = 7 / 8 * px nu (e :: v) i + 1 / 16 * px nu (fh e v) i
  one : ∑ i ∈ range nX, nu [] i = 1

theorem sum_X (f : ℕ → ℝ) : ∑ r ∈ range R, (if r < nX then f r else 0) = ∑ r ∈ range nX, f r := by
  rw [← sum_filter]; congr; ext; simp [R_eq]; /-> a✝ : ℕ  ⊢ a✝ < nX → a✝ < N + 2 * nX -/ omega

theorem bit_lt {i n} (h : i < n) (b : Bool) : 2 * i + b.toNat < 2 * n := by have := b.toNat_lt; /-> this : b.toNat < 2 -/ omega
theorem out_lt {i} (h : i < nX) (b : Bool) : N + (2 * i + b.toNat) < R := Nat.add_lt_add_left (bit_lt h b) _

namespace Flw
variable (W : Flw)

def A (v : Word) (K : ℕ → Bool → ℝ) : ℝ := ∑ i ∈ range nX, ∑ b, px W.nu (b :: v) i * K i b
def B (v : Word) (K : ℕ → Bool → ℝ) : ℝ := ∑ i ∈ range nX, ∑ b, px W.nu (fh b v) i * K i b
def It (v : Word) (K Z : ℕ → Bool → ℝ) : ℝ := W.A v K + W.B v Z / 16
def t (v : Word) : ℝ := W.It v 1 1
def J (v : Word) (f : ℕ → ℝ) : ℝ := ∑ r ∈ range R, W.nu v r * if r < nX then 0 else f r

theorem px_pos (v) {i} (h : i ∈ range nX) : 0 ≤ px W.nu v i := by
  have := R_eq
  --> this : R = N + 2 * nX
  obtain _ | ⟨e, v⟩ := v; /-> ⊢ 0 ≤ px W.nu [] i -/ exacts [W.pos _ _ (by grind), W.pos _ _ (out_lt (mem_range.1 h) e)]

theorem px_snoc (v i) (h : i ∈ range nX) : px W.nu v i = ∑ b, px W.nu (v ++ [b]) i := by
  obtain _ | _ := v; swap; /-> head✝ : Bool;  tail✝ : List Bool  ⊢ px W.nu (head✝ :: tail✝) i = ∑ b, px W.nu (head✝ :: tail✝ ++ [b]) i -/ · exact W.snoc ..
  --> ⊢ px W.nu [] i = ∑ b, px W.nu ([] ++ [b]) i
  have := W.snoc [] i
  --> this : W.nu [] i = ∑ b, W.nu ([] ++ [b]) i
  simp [W.cons _ _ i h, px] at this ⊢; /-> this : W.nu [] i = 7 / 8 * W.nu [] (N + (2 * i + 1)) + 16⁻¹ * W.nu [] i + (7 / 8 * W.nu [] (N + 2 * i) + 16⁻¹ * W.nu [] i)  ⊢ W.nu [] i = W.nu [] (N + (2 * i + 1)) + W.nu [] (N + 2 * i) -/ linarith

theorem It_snoc {v} (K Z) (h : v ≠ [] ∨ Z = 1) : W.It v K Z = ∑ b, W.It (v ++ [b]) K Z := by
  simp only [It, A, B, sum_div, Fintype.sum_bool, ← sum_add_distrib]
  refine sum_congr rfl fun i k => ?_
  --> i : ℕ;  k : i ∈ range nX  ⊢ (long)
  rw [W.px_snoc (true :: v) i k, W.px_snoc (false :: v) i k, W.px_snoc (fh true v) i k, W.px_snoc (fh false v) i k]
  cases v <;> simp_all <;> ring

theorem t_snoc (v) : W.t v = ∑ b, W.t (v ++ [b]) := W.It_snoc 1 1 (.inr rfl)

theorem A_lin (v a b) {K L M} (h : ∀ i s, M i s = a * K i s + b * L i s) : W.A v M = a * W.A v K + b * W.A v L := by
  simp only [A, h, mul_sum, ← sum_add_distrib, mul_add, mul_left_comm]

theorem B_lin (v a b) {K L M} (h : ∀ i s, M i s = a * K i s + b * L i s) : W.B v M = a * W.B v K + b * W.B v L := by
  simp only [B, h, mul_sum, ← sum_add_distrib, mul_add, mul_left_comm]

theorem It_aff (v a c K Z) : W.It v (fun i b => a * K i b + c) (fun i b => a * Z i b + c) = a * W.It v K Z + c * W.t v := by
  rw [t, It, It, It, W.A_lin v a c (K := K) (L := 1) (by simp), W.B_lin v a c (K := Z) (L := 1) (by simp)]; /-> ⊢ a * W.A v K + c * W.A v 1 + (a * W.B v Z + c * W.B v 1) / 16 = a * (W.A v K + W.B v Z / 16) + c * (W.A v 1 + W.B v 1 / 16) -/ ring

theorem It_le (v) {a c d K Z L M} (h : ∀ i < nX, ∀ b, a * K i b ≤ c * L i b + d ∧ a * Z i b ≤ c * M i b + d) :
    a * W.It v K Z ≤ c * W.It v L M + d * W.t v := by
  refine le_trans (by simp) ((W.It_aff v a 0 K Z).ge.trans ?_)
  --> ⊢ (W.It v (fun i b => a * K i b + 0) fun i b => a * Z i b + 0) ≤ c * W.It v L M + d * W.t v
  rw [← It_aff]; simp only [It, A, B, add_zero]
  --> ⊢ ∑ x ∈ range nX, ∑ x_1, px W.nu (x_1 :: v) x * (a * K x x_1) + (∑ x ∈ range nX, ∑ x_1, px W.nu (fh x_1 v) x * (a * Z x x_1)) / 16 ≤ ∑ x ∈ range nX, ∑ x_1, px W.nu (x_1 :: v) x * (c * L x x_1 + d) + (∑ x ∈ range nX, ∑ x_1, px W.nu (fh x_1 v) x * (c * M x x_1 + d)) / 16
  gcongr ∑ i ∈ _, ∑ b, _ * ?_ + (∑ i ∈ _, ∑ b, _ * ?_) / _ with i k b _ i k b
  --> i : ℕ;  k : i ∈ range nX;  b : Bool;  a✝ : b ∈ univ  ⊢ 0 ≤ px W.nu (b :: v) i
  exacts [W.px_pos _ k, (h i (mem_range.1 k) b).1, W.px_pos _ k, (h i (mem_range.1 k) b).2]

theorem t_pos (v) : 0 ≤ W.t v := by simpa using @It_le W v 0 0 1 0 0 0 0

theorem B_cons (e v K) : W.B (e :: v) K = W.A v fun i b => K i (b ^^ e) := by cases e <;> simp [A, B, add_comm]

theorem nu_cons (v K) : ∑ e, ∑ i ∈ range nX, W.nu (e :: v) i * K i e = 7 / 8 * W.A v K + W.B v K / 16 := by
  simp only [A, B, sum_div, mul_sum, Fintype.sum_bool, ← sum_add_distrib]
  --> ⊢ ∑ x ∈ range nX, (W.nu (true :: v) x * K x true + W.nu (false :: v) x * K x false) = ∑ x ∈ range nX, (7 / 8 * (px W.nu (true :: v) x * K x true + px W.nu (false :: v) x * K x false) + (px W.nu (fh true v) x * K x true + px W.nu (fh false v) x * K x false) / 16)
  exact sum_congr rfl fun i k => by simp only [W.cons _ _ i k]; /-> i : ℕ;  k : i ∈ range nX  ⊢ (7 / 8 * px W.nu (true :: v) i + 1 / 16 * px W.nu (fh true v) i) * K i true + (7 / 8 * px W.nu (false :: v) i + 1 / 16 * px W.nu (fh false v) i) * K i false = 7 / 8 * (px W.nu (true :: v) i * K i true + px W.nu (false :: v) i * K i false) + (px W.nu (fh true v) i * K i true + px W.nu (fh false v) i * K i false) / 16 -/ ring

theorem J_snoc (v f) : W.J v f = ∑ b, W.J (v ++ [b]) f := by simp only [J, W.snoc v, sum_mul]; /-> ⊢ (∑ x ∈ range R, ∑ i, W.nu (v ++ [i]) x * if x < nX then 0 else f x) = ∑ b, ∑ r ∈ range R, W.nu (v ++ [b]) r * if r < nX then 0 else f r -/ exact sum_comm

variable (H : Facts)
include H

theorem A_one (v) : W.A v 1 = ∑ i ∈ range nX, W.nu v i * 1 := by
  refine ((W.bal v fun _ => 1).trans (sum_double ..)).symm.trans ((sum_congr rfl fun r k => ?_).trans (sum_X _))
  --> r : ℕ;  k : r ∈ range R
  --> ⊢ W.nu v r * (1 - if r < nX then 0 else Row (fun x => 1) r) = if r < nX then W.nu v r * 1 else 0
  split; /-> h✝ : r < nX  ⊢ W.nu v r * (1 - 0) = W.nu v r * 1 -/ · simp
  --> h✝ : ¬r < nX  ⊢ W.nu v r * (1 - Row (fun x => 1) r) = 0
  simp [Row_const H (not_lt.1 ‹_›) (mem_range.1 k)]

theorem t_cons (v) : W.t v = ∑ e, W.t (e :: v) := by
  have k := W.nu_cons v 1
  --> k : ∑ e, ∑ i ∈ range nX, W.nu (e :: v) i * 1 i e = 7 / 8 * W.A v 1 + W.B v 1 / 16
  simp only [t, It, B_cons, Fintype.sum_bool, Pi.one_apply, ← W.A_one H] at k ⊢
  --> k : W.A (true :: v) 1 + W.A (false :: v) 1 = 7 / 8 * W.A v 1 + W.B v 1 / 16
  --> ⊢ W.A v 1 + W.B v 1 / 16 = W.A (true :: v) 1 + (W.A v fun i b => 1) / 16 + (W.A (false :: v) 1 + (W.A v fun i b => 1) / 16)
  linarith [show W.A v (fun _ _ => 1) = W.A v 1 from rfl]

theorem extend {F z f : ℕ → ℝ} {u} (p : 0 ≤ u) (h : ∀ r < R, |F r - if r < nX then z r else f r + Row F r| ≤ if r < nX then u / 2 else u) (v) :
    |W.A v (fun i b => F (N + (2 * i + b.toNat))) - ∑ i ∈ range nX, W.nu v i * z i - W.J v f| ≤ u * dD * W.t v := by
  have := @It_le W v 1 0 dD (fun i b => dep (N + (2 * i + b.toNat))) 0 0 0 fun i l b => by
    --> i : ℕ;  l : i < nX;  b : Bool
    --> ⊢ 1 * dep (N + (2 * i + b.toNat)) ≤ 0 * 0 i b + dD ∧ 1 * 0 i b ≤ 0 * 0 i b + dD
    simpa using ⟨(H⇂20 _ (out_lt l b)).1, (H⇂21).2.2.1.le⟩
  --> this : 1 * W.It v (fun i b => dep (N + (2 * i + b.toNat))) 0 ≤ 0 * W.It v 0 0 + dD * W.t v
  have e (F : ℕ → ℝ) : W.A v (fun i b => F (N + (2 * i + b.toNat))) = _ := ((W.bal v F).trans (sum_double ..)).symm
  --> e : ∀ (F : ℕ → ℝ), (W.A v fun i b => F (N + (2 * i + b.toNat))) = ∑ r ∈ range R, W.nu v r * (F r - if r < nX then 0 else Row F r)
  simp [It, B] at this
  --> this : (W.A v fun i b => dep (N + (2 * i + b.toNat))) ≤ dD * W.t v
  grw [mul_assoc, ← this, e, e, ← sum_X, J, ← sum_sub_distrib, ← sum_sub_distrib, abs_sum_le_sum_abs, mul_sum]
  --> ⊢ ∑ i ∈ range R, |(W.nu v i * (F i - if i < nX then 0 else Row F i) - if i < nX then W.nu v i * z i else 0) - W.nu v i * if i < nX then 0 else f i| ≤ ∑ i ∈ range R, u * (W.nu v i * (dep i - if i < nX then 0 else Row dep i))
  refine sum_le_sum fun r k => ?_
  --> r : ℕ;  k : r ∈ range R
  --> ⊢ |(W.nu v r * (F r - if r < nX then 0 else Row F r) - if r < nX then W.nu v r * z r else 0) - W.nu v r * if r < nX then 0 else f r| ≤ u * (W.nu v r * (dep r - if r < nX then 0 else Row dep r))
  rw [mem_range] at k
  --> k : r < R
  have d := mul_le_mul_of_nonneg_left (H⇂20 r k).2 p
  --> d : (u * if r < nX then 1 / 2 else 1 + ∑ j ∈ range (size r), ↑(co (st (3 * r) + j)) / 1073741824 * dep (dst (st (3 * r) + j))) ≤ u * dep r
  have := W.pos v r k
  --> this : 0 ≤ W.nu v r
  specialize h r k
  --> h : |F r - if r < nX then z r else f r + Row F r| ≤ if r < nX then u / 2 else u
  rw [← Row] at d
  --> d : (u * if r < nX then 1 / 2 else 1 + Row dep r) ≤ u * dep r
  rw [abs_le] at h ⊢
  --> h : ((-if r < nX then u / 2 else u) ≤ …) ∧ (F r - if r < nX then z r else f r + Row F r) ≤ if r < nX then u / 2 else u
  --> ⊢ (-(u * …) ≤ (W.nu v r * (F r - if r < nX then 0 else Row F r) - if r < nX then W.nu v r * z r else 0) - W.nu v r * if r < nX then 0 else f r) ∧ ((W.nu v r * (F r - if r < nX then 0 else Row F r) - if r < nX then W.nu v r * z r else 0) - W.nu v r * if r < nX then 0 else f r) ≤ u * (W.nu v r * (dep r - if r < nX then 0 else Row dep r))
  split_ifs at * <;> exact ⟨by linear_combination W.nu v r * (d + h.1), by linear_combination W.nu v r * (d + h.2)⟩

end Flw

def inj (n i r : ℕ) : ℝ := ulp n 64 * cf (r - nX) i

def Flw.gain (W : Flw) : ℝ := W.J [] (fun r => rew r / 2 ^ 40 + (mean NW (r - nX) - 60000) / 2 ^ 52) +
  ∑ m ∈ range (L1 + 1), ∑ v ∈ words m, ∑ b, sn b * W.J (v ++ [b]) (inj v.length (v.foldl kd NW))

theorem Freq.flow (H : Facts) {U T} (h : Freq U T) : ∃ W : Flw, ∀ k, U + W.gain ≤ ∑ y ∈ words k, JJ (W.t (true :: y)) (W.t (false :: y)) := by
  have eq {F G} (a : ∀ r, Bd (F r)) (b : ∀ r, Bd (G r)) (k : ∀ᶠ x in Long, ∀ r < R, F r x = G r x) : T F = T G := by
    apply le_antisymm <;> rw [← sub_nonneg, ← map_sub] <;> refine h.pos (fun r => ?_) (k.mono (by simp +contextual))
    --> r : ℕ  ⊢ Bd ((G - F) r)
    · simpa [Pi.add_def, sub_eq_add_neg] using (b r).add ((a r).mul (-1))
    --> r : ℕ  ⊢ Bd ((F - G) r)
    · simpa [Pi.add_def, sub_eq_add_neg] using (a r).add ((b r).mul (-1))
  obtain ⟨n, e⟩ : ∃ n : ℕ → (Word → ℝ) →ₗ[ℝ] ℝ, ∀ r f, n r f = T (Pi.single r f) := ⟨fun r => T ∘ₗ .single ℝ (fun _ => Word → ℝ) r, by simp⟩
  have S (F) : T F = ∑ r ∈ range R, n r (F r) := by simp only [e, ← map_sum]; /-> ⊢ T F = T (∑ x ∈ range R, Pi.single x (F x)) -/ exact h.ext (by simp +contextual [sum_pi_single])
  have X (f) : T (atX f) = ∑ r ∈ range nX, n r f := by simp [S, atX, apply_ite, sum_X]
  have B {f} (b : Bd f) (i r : ℕ) : Bd ((Pi.single i f : Fn) r) := by rw [Pi.single_apply]; split; /-> h✝ : r = i  ⊢ Bd f -/ exacts [b, .const _]
  have E {f g} (a : Bd f) (b : Bd g) (L) (k : ∀ x : Word, L ≤ x.length → f x = g x) (r) : n r f = n r g := by
    rw [e, e]; /-> ⊢ T (Pi.single r f) = T (Pi.single r g) -/ exact eq (B a r) (B b r) (long.2 ⟨L, by simp +contextual [Pi.single_apply, ite_apply, k]⟩)
  have P (v i) (l : i ∈ range nX) : px (fun v r => n r (Phi v)) v i = n i (Psi v) := by
    rw [mem_range] at l
    --> l : i < nX
    obtain _ | ⟨d, v⟩ := v; /-> ⊢ px (fun v r => (n r) (Phi v)) [] i = (n i) (Psi []) -/ · exact congrArg (n i) (by ext; /-> ⊢ Phi [] x✝ = Psi [] x✝ -/ simp)
    --> d : Bool;  v : List Bool  ⊢ px (fun v r => (n r) (Phi v)) (d :: v) i = (n i) (Psi (d :: v))
    rw [px, e, e, ← sub_eq_zero, ← map_sub, ← h.bal (B (bd_Phi v) (N + (2 * i + d.toNat)))]
    --> ⊢ T (Pi.single (N + (2 * i + d.toNat)) (Phi v) - Pi.single i (Psi (d :: v))) = T (Drop (Pi.single (N + (2 * i + d.toNat)) (Phi v)))
    refine h.ext fun r k => funext fun x => sub_right_inj.2 ?_
    --> r : ℕ;  k : r < R;  x : Word
    --> ⊢ Pi.single i (Psi (d :: v)) r x = if r < nX then (List.head? x).elim 0 fun d_1 => Pi.single (N + (2 * i + d.toNat)) (Phi v) (N + (2 * r + d_1.toNat)) (List.tail x) else Row (fun x_1 => Pi.single (N + (2 * i + d.toNat)) (Phi v) x_1 x) r
    simp only [Pi.single_apply, ite_apply]
    --> ⊢ (if r = i then Psi (d :: v) x else 0 x) = if r < nX then (List.head? x).elim 0 fun d_1 => if N + (2 * r + d_1.toNat) = N + (2 * i + d.toNat) then Phi v (List.tail x) else 0 (List.tail x) else Row (fun x_1 => if x_1 = N + (2 * i + d.toNat) then Phi v x else 0 x) r
    by_cases m : r < nX
    --> m : r < nX
    · obtain _ | ⟨c, x⟩ := x; /-> ⊢ (if r = i then Psi (d :: v) [] else 0 []) = if r < nX then [].head?.elim 0 fun d_1 => if … then Phi v [].tail else 0 [].tail else Row (fun x => if x = N + (2 * i + d.toNat) then Phi v [] else 0 []) r -/ · simp [m, Psi, pm, chW]
      --> c : Bool;  x : List Bool
      --> ⊢ (if r = i then Psi (d :: v) (c :: x) else 0 (c :: x)) = if r < nX then (c :: x).head?.elim 0 fun d_1 => if … then Phi v (c :: x).tail else 0 (c :: x).tail else Row (fun x_1 => if x_1 = N + (2 * i + d.toNat) then Phi v (c :: x) else 0 (c :: x)) r
      clear * - m; cases c <;> cases d <;> simp [m, Psi_cons] <;> omega
    --> m : ¬r < nX
    · rw [if_neg m, if_neg (by omega), Row_congr H (not_lt.1 m) k fun j _ _ => if_neg (by omega), Row_const H (not_lt.1 m) k]
  let W : Flw := ⟨fun v r => n r (Phi v), fun v r _ => ?_, fun v r => ?_, fun v F => ?_, fun c v i l => ?_, ?_⟩; rotate_left
  --> ⊢ 0 ≤ (n r) (Phi v)
  · rw [e]; /-> ⊢ 0 ≤ T (Pi.single r (Phi v)) -/ exact h.pos (B (bd_Phi v) r) (.of_forall fun x i _ => by rw [Pi.single_apply]; /-> x : Word;  i : ℕ;  x✝ : i < R  ⊢ 0 ≤ (if i = r then Phi v else 0) x -/ split <;> simp [Phi_pos])
  --> ⊢ (n r) (Phi v) = ∑ b, (n r) (Phi (v ++ [b]))
  · rw [← map_sum, sum_fn]
    --> ⊢ (n r) (Phi v) = (n r) fun a => ∑ c, Phi (v ++ [c]) a
    exact E (bd_Phi v) (.sum fun _ => bd_Phi _) (v.length + 1) (fun x l => by rw [Phi, (ms_chW x).may.pm_snoc, may_len l, zero_add]; rfl) r
  --> ⊢ ∑ r ∈ range R, (n r) (Phi v) * (F r - if r < nX then 0 else Row F r) = ∑ j ∈ range (2 * nX), (n (N + j)) (Phi v) * F (N + j)
  · have := h.bal (V := fun r => (if r < N then F r else 0) • Phi v) fun r => .mul _ (bd_Phi v)
    --> this : T (Drop fun r => (if r < N then F r else 0) • Phi v) = 0
    trans ∑ r ∈ range (N + 2 * nX), if r < N then 0 else n r (Phi v) * F r; swap; /-> ⊢ (∑ r ∈ range (N + 2 * nX), if r < N then 0 else (n r) (Phi v) * F r) = … -/ · simp +contextual [sum_range_add, sum_eq_zero]
    --> ⊢ … = ∑ r ∈ range (N + 2 * nX), if r < N then 0 else (n r) (Phi v) * F r
    rw [← sub_eq_zero, ← R_eq, ← sum_sub_distrib]
    --> ⊢ ∑ x ∈ range R, ((n x) (Phi v) * (F x - if x < nX then 0 else Row F x) - if x < N then 0 else (n x) (Phi v) * F x) = 0
    refine (sum_congr rfl fun r k => ?_).trans ((S _).symm.trans this)
    --> r : ℕ;  k : r ∈ range R
    --> ⊢ ((n r) (Phi v) * (F r - if r < nX then 0 else Row F r) - if r < N then 0 else (n r) (Phi v) * F r) = (n r) (Drop (fun r => (if r < N then F r else 0) • Phi v) r)
    rw [show Drop _ r = ((if r < N then F r else 0) - if r < nX then 0 else Row F r) • Phi v from funext fun x => ?_, map_smul]
    --> ⊢ … = ((if r < N then F r else 0) - if r < nX then 0 else Row F r) • (n r) (Phi v)
    · split_ifs <;> simp <;> ring
    --> x : Word  ⊢ Drop … r x = (((if r < N then F r else 0) - if r < nX then 0 else Row F r) • Phi v) x
    simp only [Drop, Pi.smul_apply, smul_eq_mul, sub_mul, sub_right_inj]
    --> ⊢ (if r < nX then (List.head? x).elim 0 fun d => (if N + (2 * r + d.toNat) < N then F (N + (2 * r + d.toNat)) else 0) * Phi v (List.tail x) else Row (fun x_1 => (if x_1 < N then F x_1 else 0) * Phi v x) r) = (if r < nX then 0 else Row F r) * Phi v x
    split; /-> h✝ : r < nX  ⊢ ((List.head? x).elim 0 …) = 0 * Phi v x -/ · cases x <;> simp
    --> h✝ : ¬r < nX  ⊢ Row (fun x_1 => (if x_1 < N then F x_1 else 0) * Phi v x) r = Row F r * Phi v x
    rw [Row_congr H (not_lt.1 ‹_›) (mem_range.1 k) fun j _ l => by rw [if_pos l]]; /-> ⊢ Row (fun j => F j * Phi v x) r = Row F r * Phi v x -/ simp [Row, sum_mul, mul_assoc]
  --> ⊢ (n i) (Phi (c :: v)) = 7 / 8 * px (fun v r => (n r) (Phi v)) (c :: v) i + 1 / 16 * px (fun v r => (n r) (Phi v)) (fh c v) i
  · simp only [P _ i l, ← smul_eq_mul, ← map_smul, ← map_add]; /-> ⊢ (n i) (Phi (c :: v)) = (n i) ((7 / 8) • Psi (c :: v) + (1 / 16) • Psi (fh c v)) -/ exact congrArg _ (funext (Phi_cons c v))
  --> ⊢ ∑ i ∈ range nX, (n i) (Phi []) = 1
  · rw [← X, ← h.one]; congr; ext; /-> x✝ : Word  ⊢ Phi [] x✝ = 1 x✝ -/ simp
  have t (v) : ∑ r ∈ range nX, n r (Tau v) = W.t v := by
    rw [show Tau v = Phi v + (1 / 16 : ℝ) • ∑ e, Psi (fh e v) by ext; simp [Tau, mul_add], Flw.t, Flw.It, W.A_one H, Flw.B, sum_div, ← sum_add_distrib]
    --> ⊢ ∑ r ∈ range nX, (n r) (Phi v + (1 / 16) • ∑ e, Psi (fh e v)) = ∑ x ∈ range nX, (W.nu v x * 1 + (∑ b, px W.nu (fh b v) x * 1 x b) / 16)
    exact sum_congr rfl fun i l => by simp [W, P _ i l]; /-> i : ℕ;  l : i ∈ range nX  ⊢ 16⁻¹ * (n i) (Psi (fh true v)) + 16⁻¹ * (n i) (Psi v) = ((n i) (Psi (fh true v)) + (n i) (Psi v)) / 16 -/ ring
  have G : T reward = W.gain := by
    simp only [S, Flw.gain, Flw.J, mul_sum, ← sum_comm (s := range R), ← sum_add_distrib]
    --> ⊢ ∑ r ∈ range R, (n r) (reward r) = ∑ x ∈ range R, ((W.nu [] x * if x < nX then 0 else ↑(rew x) / 2 ^ 40 + (↑(mean NW (x - nX)) - 60000) / 2 ^ 52) + ∑ y ∈ range (L1 + 1), ∑ y ∈ words y, ∑ y_1, sn y_1 * (W.nu (y ++ [y_1]) x * if x < nX then 0 else inj (List.length y) (List.foldl kd NW y) x))
    refine sum_congr rfl fun r _ => ?_
    --> r : ℕ;  x✝ : r ∈ range R
    --> ⊢ (n r) (reward r) = (W.nu [] r * if r < nX then 0 else ↑(rew r) / 2 ^ 40 + (↑(mean NW (r - nX)) - 60000) / 2 ^ 52) + ∑ y ∈ range (L1 + 1), ∑ y ∈ words y, ∑ y_1, sn y_1 * (W.nu (y ++ [y_1]) r * if r < nX then 0 else inj (List.length y) (List.foldl kd NW y) r)
    unfold reward; split_ifs; /-> h✝ : r < nX  ⊢ ((n r) fun x => 0) = W.nu [] r * 0 + ∑ x ∈ range (L1 + 1), ∑ x ∈ words x, ∑ x_1, sn x_1 * (W.nu (x ++ [x_1]) r * 0) -/ · simp [← Pi.zero_def]
    --> h✝ : ¬r < nX
    --> ⊢ ((n r) fun x => … + ∑ m ∈ range (L1 + 1), ∑ v ∈ words m, (8 / 7) ^ List.length v / 2 ^ 52 * cf (r - nX) (List.foldl kd NW v) * Haar x v) = W.nu [] r * (↑(rew r) / 2 ^ 40 + (↑(mean NW (r - nX)) - 60000) / 2 ^ 52) + ∑ x ∈ range (L1 + 1), ∑ x ∈ words x, ∑ x_1, sn x_1 * (W.nu (x ++ [x_1]) r * inj (List.length x) (List.foldl kd NW x) r)
    simp only [W, mul_comm (n r _), ← smul_eq_mul _ (n r _), ← map_smul, ← map_sum, ← map_add]
    --> ⊢ … = (n r) (… • Phi [] + ∑ x ∈ range (L1 + 1), ∑ x ∈ words x, ∑ x_1, sn x_1 • … • Phi (x ++ [x_1]))
    congr 1 with x
    --> x : Word
    --> ⊢ ↑(rew r) / 2 ^ 40 + (↑(mean NW (r - nX)) - 60000) / 2 ^ 52 + ∑ m ∈ range (L1 + 1), ∑ v ∈ words m, (8 / 7) ^ List.length v / 2 ^ 52 * cf (r - nX) (List.foldl kd NW v) * Haar x v = ((↑(rew r) / 2 ^ 40 + (↑(mean NW (r - nX)) - 60000) / 2 ^ 52) • Phi [] + ∑ x ∈ range (L1 + 1), ∑ x ∈ words x, ∑ x_1, sn x_1 • inj (List.length x) (List.foldl kd NW x) r • Phi (x ++ [x_1])) x
    simp only [Pi.add_apply, Finset.sum_apply, Pi.smul_apply, smul_eq_mul, Phi_nil, Haar, mul_sum, inj, show ∀ n, ulp n 64 = (8 / 7) ^ n / 4503599627370496 from fun n => by rw [ulp]; ring, mul_one, one_mul, mul_left_comm (sn _)]
    --> ⊢ … + ∑ x_1 ∈ range (L1 + 1), ∑ v ∈ words x_1, ∑ i, … * (sn i * Phi (v ++ [i]) x) = ↑(rew r) / 2 ^ 40 + … + ∑ x_1 ∈ range (L1 + 1), ∑ x_2 ∈ words x_1, ∑ x_3, (8 / 7) ^ List.length x_2 / 4503599627370496 * cf (r - nX) (List.foldl kd NW x_2) * (sn x_3 * Phi (x_2 ++ [x_3]) x)
    norm_num
  refine ⟨W, fun k => ?_⟩
  --> k : ℕ
  have : Continuous fun c => ∑ y ∈ words k, JJ (W.t (true :: y) + c) (W.t (false :: y) + c) := by unfold JJ; /-> ⊢ Continuous fun c => ∑ y ∈ words k, ((W.t (true :: y) + c).negMulLog + (W.t (false :: y) + c).negMulLog - (W.t (true :: y) + c + (W.t (false :: y) + c)).negMulLog) -/ fun_prop
  refine ge_of_tendsto (tendsto_nhdsWithin_of_tendsto_nhds (s := .Ioi 0) (this.tendsto' 0 _ (by simp))) (eventually_nhdsWithin_of_forall fun c (p : 0 < c) => ?_)
  --> c : ℝ;  p : 0 < c  ⊢ U + W.gain ≤ ∑ y ∈ words k, JJ (W.t (true :: y) + c) (W.t (false :: y) + c)
  choose a b i j using fun y => J_eq (add_pos_of_nonneg_of_pos (W.t_pos (true :: y)) p) (add_pos_of_nonneg_of_pos (W.t_pos (false :: y)) p)
  --> a b : List Bool → ℝ;  i : ∀ (y : List Bool), rexp (-a y) + rexp (-b y) ≤ 1
  --> j : ∀ (y : List Bool), JJ (W.t (true :: y) + c) (W.t (false :: y) + c) = (W.t (true :: y) + c) * a y + (W.t (false :: y) + c) * b y
  have z (g : Word → ℝ) : (fun x => ∑ u ∈ words (k + 1), g u * Tau u x) = ∑ u ∈ words (k + 1), g u • Tau u := by ext; /-> x✝ : Word  ⊢ ∑ u ∈ words (k + 1), g u * Tau u x✝ = (∑ u ∈ words (k + 1), g u • Tau u) x✝ -/ simp
  grw [← G, h.ent k (fun v => bif v.headD true then a v.tail else b v.tail) (by simpa), X, z]
  --> ⊢ ∑ r ∈ range nX, (n r) (∑ u ∈ words (k + 1), (bif List.headD u true then a (List.tail u) else b (List.tail u)) • Tau u) ≤ …
  simp only [map_sum, map_smul, sum_comm (s := range nX), ← smul_sum, t]
  --> ⊢ ∑ x ∈ words (k + 1), (bif List.headD x true then a (List.tail x) else b (List.tail x)) • W.t x ≤ …
  rw [words_cons, sum_comm]
  --> ⊢ ∑ y ∈ words k, ∑ x, (bif (x :: y).headD true then a (x :: y).tail else b (x :: y).tail) • W.t (x :: y) ≤ …
  refine sum_le_sum fun y _ => ?_
  --> y : Word;  x✝ : y ∈ words k
  --> ⊢ ∑ x, (bif (x :: y).headD true then a (x :: y).tail else b (x :: y).tail) • W.t (x :: y) ≤ JJ (W.t (true :: y) + c) (W.t (false :: y) + c)
  have := exp_le_one_iff.1 (le_of_add_le_of_nonneg_left (i y) (exp_nonneg _))
  --> this : -a y ≤ 0
  have := exp_le_one_iff.1 (le_of_add_le_of_nonneg_right (i y) (exp_nonneg _))
  --> this : -b y ≤ 0
  simp [j]; /-> ⊢ a y * W.t (true :: y) + b y * W.t (false :: y) ≤ (W.t (true :: y) + c) * a y + (W.t (false :: y) + c) * b y -/ nlinarith

end
end

section -- Up.Trie

/-! The reference chain on output words, and the divergence from it. -/
noncomputable section
open Finset Real Numerics
set_option maxHeartbeats 200000

def enc : Word → ℕ | [] => 1 | e :: v => push v.length (enc v) e.toNat
def sf (s : ℕ) : Word → ℕ | [] => s | e :: v => de (2 * sf s v + e.toNat)
def Qe (s : ℕ) (e : Bool) : ℝ := up (2 * s + e.toNat) / 68719476736
def QQ (s : ℕ) : Word → ℝ | [] => 1 | e :: v => Qe (sf s v) e * QQ s v

theorem Qe_pos (s e) : 0 ≤ Qe s e := by unfold Qe; /-> ⊢ 0 ≤ ↑(up (2 * s + e.toNat)) / 68719476736 -/ positivity
theorem QQ_pos (s v) : 0 ≤ QQ s v := by induction v; /-> ⊢ 0 ≤ QQ s [] -/ exacts [zero_le_one, mul_nonneg (Qe_pos ..) ‹_›]
theorem sf_app (s v y) : sf s (v ++ y) = sf (sf s y) v := by induction v <;> simp [sf, *]

theorem enc_snoc (v b) : ¬enc (v ++ [b]) < 2 ∧ enc (v ++ [b]) / 2 = enc v ∧ enc (v ++ [b]) % 2 = b.toNat := by
  induction v with
  --> ⊢ ¬enc ([] ++ [b]) < 2 ∧ enc ([] ++ [b]) / 2 = enc [] ∧ enc ([] ++ [b]) % 2 = b.toNat
  | nil => cases b <;> simp [enc, push]
  --> e : Bool;  v : List Bool
  --> tail_ih✝ : ¬enc (v ++ [b]) < 2 ∧ enc (v ++ [b]) / 2 = enc v ∧ enc (v ++ [b]) % 2 = b.toNat
  --> ⊢ ¬enc (e :: v ++ [b]) < 2 ∧ enc (e :: v ++ [b]) / 2 = enc (e :: v) ∧ enc (e :: v ++ [b]) % 2 = b.toNat
  | cons e v => cases e <;> simp [enc, push, pow_succ] <;> generalize 2 ^ v.length = n <;> omega

theorem state_enc (v s) : state (enc v) s = sf s v := by
  induction v using List.reverseRecOn generalizing s <;> rw [state] <;> simp [-not_lt, -Order.lt_two_iff, enc, enc_snoc, sf_app, sf, Numerics.nil, *]

theorem inode_enc (v) : inode (enc v) = v.foldl kd NW := by
  induction v using List.reverseRecOn <;> rw [inode] <;> simp [-not_lt, -Order.lt_two_iff, enc, enc_snoc, kd, *]

theorem walk_enc (v s) : QQ s v ≤ walk (enc v) s / (4096 * 2 ^ v.length) := by
  rw [le_div_iff₀ (by positivity)]
  --> ⊢ QQ s v * (4096 * 2 ^ List.length v) ≤ ↑(walk (enc v) s)
  induction v using List.reverseRecOn generalizing s with rw [walk]
  | nil => simp [enc, QQ]
  | append_singleton v b ih =>
    --> v : List Bool;  b : Bool;  ih : ∀ (s : ℕ), QQ s v * (4096 * 2 ^ v.length) ≤ ↑(walk (enc v) s)
    --> ⊢ (long)
    have this (v) : QQ s (v ++ [b]) = Qe s b * QQ (sf s [b]) v := by induction v <;> simp [QQ, sf.eq_1, sf_app, mul_left_comm, *]
    simp only [enc_snoc, Numerics.nil, zero_mul, ne_eq, zero_ne_one, not_false_eq_true, true_or, or_true, reduceIte, Nat.cast_add]
    --> ⊢ QQ s (v ++ [b]) * (4096 * 2 ^ (v ++ [b]).length) ≤ ↑((up (2 * s + b.toNat) / 16777216 + 1) * walk (enc v) (de (2 * s + b.toNat)) / 2048) + ↑1
    grw [← div_ge, Nat.cast_mul, ← ih, this, Qe, sf, sf]
    --> ⊢ ↑(up (2 * s + b.toNat)) / 68719476736 * QQ (de (2 * s + b.toNat)) v * (4096 * 2 ^ (v ++ [b]).length) ≤ ↑… * (QQ (de (2 * s + b.toNat)) v * (4096 * 2 ^ v.length)) / ↑2048 - 1 + ↑1
    have := QQ_pos (de (2 * s + b.toNat)) v
    --> this : 0 ≤ QQ (de (2 * s + b.toNat)) v
    grw [Nat.cast_add, ← div_ge]; simp [pow_succ]; /-> ⊢ … * (4096 * (2 ^ v.length * 2)) ≤ ↑(up (2 * s + b.toNat)) / 16777216 * … / 2048 -/ linarith

def cenW : Word → ℝ | [] => fix cr | e :: v => fix (cen (2 * sf 0 v + e.toNat))
def alW : Word → ℝ | [] => ar / 4503599627370496 | e :: v => al (2 * sf 0 v + e.toNat) / 4503599627370496
def In (s : ℕ) (y : Word) : Prop := ∃ u, u <+: y ∧ sf 0 u = s

theorem sgn_eq (b : Bool) : sgn b.toNat = sn b := by cases b <;> norm_num [sgn]

theorem le_most {j n g} (h : j < n) (c : cls g j ≠ 0) (x k) : (if k = 2 then walk x (zs j) else up (2 * state x (zs j) + k)) ≤ most g n x k := by
  induction h <;> rw [most] <;> simp [*]

variable (H : Facts)
include H

theorem sf_snoc (v : Word) : sf 0 v < nS ∧ ∀ b : Bool, sf 0 (v ++ [b]) = ex (2 * sf 0 v + b.toNat) := by
  constructor
  --> ⊢ sf 0 v < nS
  · obtain e | ⟨u, b, e⟩ := v.eq_nil_or_concat'; /-> e : v = [] -/ · simp [e, sf, nS]
    --> u : List Bool;  b : Bool;  e : v = u ++ [b]
    have := sf_snoc u
    --> this : sf 0 u < nS ∧ ∀ (b : Bool), sf 0 (u ++ [b]) = ex (2 * sf 0 u + b.toNat)
    rw [e, this.2]; /-> ⊢ ex (2 * sf 0 u + b.toNat) < nS -/ exact (H⇂14 _ this.1 _ b.toNat_lt).1
  --> ⊢ ∀ (b : Bool), sf 0 (v ++ [b]) = ex (2 * sf 0 v + b.toNat)
  intro b
  --> b : Bool
  match v with
  --> ⊢ sf 0 ([] ++ [b]) = ex (2 * sf 0 [] + b.toNat)
  | [] => simpa [sf] using ((H⇂13).2 _ b.toNat_lt).1
  | e :: u =>
    --> e : Bool;  u : List Bool  ⊢ sf 0 (e :: u ++ [b]) = ex (2 * sf 0 (e :: u) + b.toNat)
    have := sf_snoc u
    --> this : sf 0 u < nS ∧ ∀ (b : Bool), sf 0 (u ++ [b]) = ex (2 * sf 0 u + b.toNat)
    rw [List.cons_append, sf, this.2, ((H⇂14 _ this.1 _ b.toNat_lt).2.2 _ e.toNat_lt).1, sf]
termination_by v.length
decreasing_by all_goals simp [*]

theorem sf_lt (v) : sf 0 v < nS := (sf_snoc H v).1

theorem leaf_of {y : Word} (h : 48 ≤ y.length) : height (sf 0 y) = 0 := by
  suffices ∀ y : Word, height (sf 0 y) ≤ 48 - y.length by grind
  intro y
  --> h : 48 ≤ List.length y✝
  induction y using List.reverseRecOn with
  --> h : 48 ≤ List.length y  ⊢ height (sf 0 []) ≤ 48 - [].length
  | nil => exact (H⇂13).1
  --> h : 48 ≤ List.length y;  v : List Bool;  b : Bool;  a✝ : height (sf 0 v) ≤ 48 - v.length
  --> ⊢ height (sf 0 (v ++ [b])) ≤ 48 - (v ++ [b]).length
  | append_singleton v b => have := (H⇂14 _ (sf_lt H v) _ b.toNat_lt).2.1; rw [(sf_snoc H v).2]; /-> this : height (ex (2 * sf 0 v + b.toNat)) ≤ height (sf 0 v) - 1  ⊢ height (ex (2 * sf 0 v + b.toNat)) ≤ 48 - (v ++ [b]).length -/ grind

theorem sf_leaf {y : Word} (h : 48 ≤ y.length) (b) : sf 0 (y ++ [b]) = sf 0 y :=
  ((sf_snoc H y).2 b).trans (((H⇂15 _ (sf_lt H y)).neg_resolve_left (leaf_of H h)).2.2 _ b.toNat_lt).1

theorem up_le (v y) {e} (h : e < 2) : up (2 * sf 0 (v ++ y) + e) ≤ up (2 * sf 0 v + e) := by
  induction y using List.reverseRecOn with
  --> ⊢ up (2 * sf 0 (v ++ []) + e) ≤ up (2 * sf 0 v + e)
  | nil => simp
  --> y : List Bool;  b : Bool;  ih : up (2 * sf 0 (v ++ y) + e) ≤ up (2 * sf 0 v + e)
  --> ⊢ up (2 * sf 0 (v ++ (y ++ [b])) + e) ≤ up (2 * sf 0 v + e)
  | append_singleton y b ih => grw [← List.append_assoc, (sf_snoc H _).2, ((H⇂14 _ (sf_lt H _) _ b.toNat_lt).2.2 e h).2.1, ih]

theorem In.up_le {s y} (h : In s y) (v) {e} (k : e < 2) : up (2 * sf (sf 0 y) v + e) ≤ up (2 * sf s v + e) := by
  obtain ⟨u, ⟨y, rfl⟩, rfl⟩ := h
  --> u y : List Bool  ⊢ up (2 * sf (sf 0 (u ++ y)) v + e) ≤ up (2 * sf (sf 0 u) v + e)
  simpa only [sf_app] using _root_.up_le H (v ++ u) y k

theorem In.QQ_le {s y} (h : In s y) (v) : QQ (sf 0 y) v ≤ walk (enc v) s / (4096 * 2 ^ v.length) := by
  grw [← walk_enc]
  --> ⊢ QQ (sf 0 y) v ≤ QQ s v
  induction v with
  --> ⊢ QQ (sf 0 y) [] ≤ QQ s []
  | nil => rfl
  --> e : Bool;  v : List Bool;  ih : QQ (sf 0 y) v ≤ QQ s v  ⊢ QQ (sf 0 y) (e :: v) ≤ QQ s (e :: v)
  | cons e v ih => exact mul_le_mul (by grw [Qe, h.up_le H v e.toNat_lt, Qe]) ih (QQ_pos ..) (Qe_pos ..)

theorem in_za (y) : In (za (sf 0 y)) y := by
  induction y using List.reverseRecOn with
  --> ⊢ In (za (sf 0 [])) []
  | nil => exact ⟨[], by simp, (H⇂17).1.symm⟩
  | append_singleton y b ih =>
    --> y : List Bool;  b : Bool;  ih : In (za (sf 0 y)) y  ⊢ In (za (sf 0 (y ++ [b]))) (y ++ [b])
    obtain e | e := ((H⇂17).2 _ (sf_lt H y) _ b.toNat_lt).1 <;> rw [← (sf_snoc H y).2] at e <;> rw [e]
    --> e : za (sf 0 (y ++ [b])) = za (sf 0 y)  ⊢ In (za (sf 0 y)) (y ++ [b])
    exacts [ih.imp fun _ => .imp_left (·.trans (by simp)), ⟨_, List.prefix_rfl, rfl⟩]

theorem head_eq (u : Word) : head (sf 0 u) = if u = [] then 0 else u.headI.toNat + 1 := by
  obtain ⟨-, -, -, a, h⟩ := H⇂27
  --> a : head 0 = 0;  h : ∀ s < nS, ∀ e < 2, head (ex (2 * s + e)) = if head s = 0 then e + 1 else head s
  induction u using List.reverseRecOn with
  --> ⊢ head (sf 0 []) = if [] = [] then 0 else [].headI.toNat + 1
  | nil => exact a
  --> u : List Bool;  b : Bool;  ih : head (sf 0 u) = if u = [] then 0 else u.headI.toNat + 1
  --> ⊢ head (sf 0 (u ++ [b])) = if u ++ [b] = [] then 0 else (u ++ [b]).headI.toNat + 1
  | append_singleton u b ih => rw [(sf_snoc H u).2, h _ (sf_lt H u) _ b.toNat_lt, ih]; /-> ⊢ (if (if u = [] then 0 else u.headI.toNat + 1) = 0 then b.toNat + 1 else if u = [] then 0 else u.headI.toNat + 1) = … -/ cases u <;> simp

theorem le_mgf {y : Word} (h : 48 ≤ y.length) {u v} (a : Bool → ℝ) (p : up (2 * sf 0 y + 0) ≤ u) (q : up (2 * sf 0 y + 1) ≤ v) :
    ∑ e, Qe (sf 0 y) e * exp (a e) ≤ mgf u v (a false) (a true) := by
  have := ((H⇂15 _ (sf_lt H y)).neg_resolve_left (leaf_of H h)).1
  --> this : up (2 * sf 0 y) + up (2 * sf 0 y + 1) = 68719476736
  rw [add_zero] at p
  --> p : up (2 * sf 0 y) ≤ u
  rify at this p q
  --> this : ↑(up (2 * sf 0 y)) + ↑(up (2 * sf 0 y + 1)) = 68719476736;  p : ↑(up (2 * sf 0 y)) ≤ ↑u
  --> q : ↑(up (2 * sf 0 y + 1)) ≤ ↑v
  simp [mgf, Qe]
  --> ⊢ ↑(up (2 * sf 0 y + 1)) / 68719476736 * rexp (a true) + ↑(up (2 * sf 0 y)) / 68719476736 * rexp (a false) ≤ rexp (a true) + ↑u / 68719476736 * (rexp (a false) - rexp (a true)) ∨ ↑(up (2 * sf 0 y + 1)) / 68719476736 * rexp (a true) + ↑(up (2 * sf 0 y)) / 68719476736 * rexp (a false) ≤ rexp (a false) + ↑v / 68719476736 * (rexp (a true) - rexp (a false))
  refine (le_total (exp (a true)) (exp (a false))).imp ?_ ?_ <;> rw [← sub_nonneg] <;> intro k
  --> k : 0 ≤ rexp (a false) - rexp (a true)
  --> ⊢ ↑(up (2 * sf 0 y + 1)) / 68719476736 * rexp (a true) + ↑(up (2 * sf 0 y)) / 68719476736 * rexp (a false) ≤ rexp (a true) + ↑u / 68719476736 * (rexp (a false) - rexp (a true))
  · linear_combination (mul_le_mul_of_nonneg_left p k + exp (a true) * this) / 68719476736
  --> k : 0 ≤ rexp (a true) - rexp (a false)
  --> ⊢ ↑(up (2 * sf 0 y + 1)) / 68719476736 * rexp (a true) + ↑(up (2 * sf 0 y)) / 68719476736 * rexp (a false) ≤ rexp (a false) + ↑v / 68719476736 * (rexp (a true) - rexp (a false))
  · linear_combination (mul_le_mul_of_nonneg_left q k + exp (a false) * this) / 68719476736

namespace Flw
variable (W : Flw)

def rr (y : Word) : ℝ := ∑ e, W.t (e :: y) * -log (Qe (sf 0 y) e) - JJ (W.t (true :: y)) (W.t (false :: y))

theorem log_Qe {y : Word} (h : 48 ≤ y.length) (e) : 0 < Qe (sf 0 y) e ∧
    -log (Qe (sf 0 y) e) ≤ fix (pot (2 * sf 0 y + e.toNat)) + (press + log (psi (sf 0 y))) - log (psi (sf 0 (e :: y))) := by
  have f {y} h := ((H⇂15 _ (sf_lt H y)).neg_resolve_left (leaf_of H h)).2
  --> f : ∀ {y : Word}, 48 ≤ List.length y → 0 < psi (sf 0 y) ∧ ∀ e < 2, ex (2 * sf 0 y + e) = sf 0 y ∧ ↑(psi (de (2 * sf 0 y + e))) ≤ rexp (fix (pot (2 * sf 0 y + e)) + press) * (↑(up (2 * sf 0 y + e)) / 68719476736) * ↑(psi (sf 0 y))
  have a := (@f (e :: y) (by grind)).1
  --> a : 0 < psi (sf 0 (e :: y))
  have b := (f h).1
  --> b : 0 < psi (sf 0 y)
  have c := ((f h).2 _ e.toNat_lt).2
  --> c : ↑(psi (de (2 * sf 0 y + e.toNat))) ≤ rexp (fix (pot (2 * sf 0 y + e.toNat)) + press) * (↑(up (2 * sf 0 y + e.toNat)) / 68719476736) * ↑(psi (sf 0 y))
  rw [← Qe, ← sf] at c
  --> c : ↑(psi (sf 0 (e :: y))) ≤ rexp (fix (pot (2 * sf 0 y + e.toNat)) + press) * Qe (sf 0 y) e * ↑(psi (sf 0 y))
  generalize psi (sf 0 y) = s, psi (sf 0 (e :: y)) = t at *
  --> s t : ℕ;  a : 0 < t;  b : 0 < s
  --> c : ↑t ≤ rexp (fix (pot (2 * sf 0 y + e.toNat)) + press) * Qe (sf 0 y) e * ↑s
  --> ⊢ 0 < Qe (sf 0 y) e ∧ -log (Qe (sf 0 y) e) ≤ fix (pot (2 * sf 0 y + e.toNat)) + (press + log ↑s) - log ↑t
  rify at a b
  --> a : 0 < ↑t;  b : 0 < ↑s
  have p : 0 < Qe (sf 0 y) e := by simpa [b, exp_pos] using a.trans_le c
  grw [log_le_log a c, log_mul (by positivity) b.ne', log_mul (by simp) p.ne', log_exp]
  --> ⊢ 0 < Qe (sf 0 y) e ∧ -log (Qe (sf 0 y) e) ≤ … - (fix (pot (2 * sf 0 y + e.toNat)) + press + log (Qe (sf 0 y) e) + log ↑s)
  exact ⟨p, by linarith⟩

theorem dv {y : Word} (h : 48 ≤ y.length) {a : Bool → ℝ} {c} (k : ∑ e, Qe (sf 0 y) e * exp (a e) ≤ exp c) :
    ∑ e, W.t (e :: y) * a e ≤ W.rr y + W.t y * c := by
  have := J_le (W.t_pos (true :: y)) (W.t_pos (false :: y)) (s := c - (log (Qe (sf 0 y) true) + a true)) (t := c - (log (Qe (sf 0 y) false) + a false))
    (by simpa [exp_sub, exp_add, exp_log, log_Qe H h, ← add_div, div_le_one, exp_pos] using k)
  --> this : JJ (W.t (true :: y)) (W.t (false :: y)) ≤ W.t (true :: y) * (c - (log (Qe (sf 0 y) true) + a true)) + W.t (false :: y) * (c - (log (Qe (sf 0 y) false) + a false))
  simp only [rr, W.t_cons H y, Fintype.sum_bool]; /-> ⊢ W.t (true :: y) * a true + W.t (false :: y) * a false ≤ W.t (true :: y) * -log (Qe (sf 0 y) true) + W.t (false :: y) * -log (Qe (sf 0 y) false) - JJ (W.t (true :: y)) (W.t (false :: y)) + (W.t (true :: y) + W.t (false :: y)) * c -/ linarith

theorem rr_pos {y : Word} (h : 48 ≤ y.length) : 0 ≤ W.rr y := by
  simpa using W.dv H h (c := 0) ((le_mgf H h 0 le_rfl le_rfl).trans (by simp [mgf]))

theorem tree_mono {y : Word} (h : 48 ≤ y.length) {n m} (k : n ≤ m) : tree W.rr n y ≤ tree W.rr m y := by
  simp only [tree_eq]; gcongr; /-> ⊢ ∀ i ∈ range m, i ∉ range n → 0 ≤ ∑ u ∈ words i, W.rr (u ++ y) -/ exact fun _ _ _ => sum_nonneg fun _ _ => W.rr_pos H (by grind)

theorem sum_t (k) : ∑ y ∈ words k, W.t y = 9 / 8 := by
  induction k with
  --> ⊢ ∑ y ∈ words 0, W.t y = 9 / 8
  | zero => norm_num [t, It, W.A_one H, B, px, sum_add_distrib, W.one]
  --> ih : ∑ y ∈ words k, W.t y = 9 / 8  ⊢ ∑ y ∈ words (k + 1), W.t y = 9 / 8
  | succ k ih => simpa only [words_snoc, ← t_snoc]

theorem shift {k} (h : 48 ≤ k) (f : ℕ → ℝ) : ∑ y ∈ words k, ∑ e, W.t (e :: y) * f (sf 0 (e :: y)) = ∑ y ∈ words k, W.t y * f (sf 0 y) := by
  rw [sum_comm, ← words_cons k fun y => W.t y * f (sf 0 y), words_snoc]
  --> ⊢ ∑ v ∈ words k, ∑ b, W.t (v ++ [b]) * f (sf 0 (v ++ [b])) = ∑ y ∈ words k, W.t y * f (sf 0 y)
  exact sum_congr rfl fun y m => by simp only [sf_leaf H (h.trans (mem_words.1 m).ge), ← sum_mul, ← t_snoc]

def spent (k : ℕ) : ℝ := ∑ m ∈ range (k + 1), ∑ v ∈ words m, ∑ b, (sn b * cenW v - alW v) * W.t (v ++ [b])

theorem pot_le (k) : ∑ y ∈ words k, ∑ e, W.t (e :: y) * fix (pot (2 * sf 0 y + e.toNat)) ≤ W.spent k := by
  induction k with
  | zero =>
    --> ⊢ ∑ y ∈ words 0, ∑ e, W.t (e :: y) * fix (pot (2 * sf 0 y + e.toNat)) ≤ W.spent 0
    simp only [spent, zero_add, sum_range_one, words_zero, sum_singleton, sf, mul_zero]
    --> ⊢ ∑ x, W.t [x] * fix (pot x.toNat) ≤ ∑ b, (sn b * cenW [] - alW []) * W.t ([] ++ [b])
    refine sum_le_sum fun e _ => ?_
    --> e : Bool;  x✝ : e ∈ univ  ⊢ W.t [e] * fix (pot e.toNat) ≤ (sn e * cenW [] - alW []) * W.t ([] ++ [e])
    rw [mul_comm, ← sgn_eq]; /-> ⊢ fix (pot e.toNat) * W.t [e] ≤ (sgn e.toNat * cenW [] - alW []) * W.t ([] ++ [e]) -/ exact mul_le_mul_of_nonneg_right ((H⇂13).2 _ e.toNat_lt).2 (W.t_pos _)
  | succ k ih =>
    --> ih : ∑ y ∈ words k, ∑ e, W.t (e :: y) * fix (pot (2 * sf 0 y + e.toNat)) ≤ W.spent k
    --> ⊢ ∑ y ∈ words (k + 1), ∑ e, W.t (e :: y) * fix (pot (2 * sf 0 y + e.toNat)) ≤ W.spent (k + 1)
    grw [words_snoc, spent, sum_range_succ, ← spent, ← ih, words_cons, ← sum_comm (s := words k), ← sum_add_distrib]
    --> ⊢ ∑ v ∈ words k, ∑ b, ∑ e, W.t (e :: (v ++ [b])) * fix (pot (2 * sf 0 (v ++ [b]) + e.toNat)) ≤ ∑ x ∈ words k, (∑ e, W.t (e :: x) * fix (pot (2 * sf 0 x + e.toNat)) + ∑ y, ∑ b, (sn b * cenW (y :: x) - alW (y :: x)) * W.t (y :: x ++ [b]))
    refine sum_le_sum fun y _ => ?_
    --> y : Word;  x✝ : y ∈ words k
    --> ⊢ ∑ b, ∑ e, W.t (e :: (y ++ [b])) * fix (pot (2 * sf 0 (y ++ [b]) + e.toNat)) ≤ ∑ e, W.t (e :: y) * fix (pot (2 * sf 0 y + e.toNat)) + ∑ y_1, ∑ b, (sn b * cenW (y_1 :: y) - alW (y_1 :: y)) * W.t (y_1 :: y ++ [b])
    rw [sum_comm, ← sum_add_distrib]
    --> ⊢ ∑ y_1, ∑ x, W.t (y_1 :: (y ++ [x])) * fix (pot (2 * sf 0 (y ++ [x]) + y_1.toNat)) ≤ ∑ x, (W.t (x :: y) * fix (pot (2 * sf 0 y + x.toNat)) + ∑ b, (sn b * cenW (x :: y) - alW (x :: y)) * W.t (x :: y ++ [b]))
    refine sum_le_sum fun e _ => ?_
    --> e : Bool;  x✝ : e ∈ univ
    --> ⊢ ∑ x, W.t (e :: (y ++ [x])) * fix (pot (2 * sf 0 (y ++ [x]) + e.toNat)) ≤ W.t (e :: y) * fix (pot (2 * sf 0 y + e.toNat)) + ∑ b, (sn b * cenW (e :: y) - alW (e :: y)) * W.t (e :: y ++ [b])
    rw [t_snoc, sum_mul, ← sum_add_distrib]
    --> ⊢ … ≤ ∑ x, (W.t (e :: y ++ [x]) * fix (pot (2 * sf 0 y + e.toNat)) + (sn x * cenW (e :: y) - alW (e :: y)) * W.t (e :: y ++ [x]))
    refine sum_le_sum fun b _ => ?_
    --> b : Bool;  x✝ : b ∈ univ
    --> ⊢ W.t (e :: (y ++ [b])) * fix (pot (2 * sf 0 (y ++ [b]) + e.toNat)) ≤ W.t (e :: y ++ [b]) * fix (pot (2 * sf 0 y + e.toNat)) + (sn b * cenW (e :: y) - alW (e :: y)) * W.t (e :: y ++ [b])
    rw [mul_comm (_ - _), ← mul_add, (sf_snoc H y).2]
    --> ⊢ W.t (e :: (y ++ [b])) * fix (pot (2 * ex (2 * sf 0 y + b.toNat) + e.toNat)) ≤ W.t (e :: y ++ [b]) * (fix (pot (2 * sf 0 y + e.toNat)) + …)
    refine mul_le_mul_of_nonneg_left ?_ (W.t_pos _)
    --> ⊢ … ≤ fix (pot (2 * sf 0 y + e.toNat)) + …
    have := ((H⇂14 _ (sf_lt H y) _ b.toNat_lt).2.2 _ e.toNat_lt).2.2
    --> this : (pot (2 * ex (2 * sf 0 y + b.toNat) + e.toNat) + al (2 * sf 0 y + e.toNat) + if b.toNat = 0 then 288230376151711744 else cen (2 * sf 0 y + e.toNat)) ≤ pot (2 * sf 0 y + e.toNat) + if b.toNat = 0 then cen (2 * sf 0 y + e.toNat) else 288230376151711744
    rify at this
    --> this : ↑(pot …) + ↑(al (2 * sf 0 y + e.toNat)) + ↑(if ↑b.toNat = 0 then 288230376151711744 else ↑(cen (2 * sf 0 y + e.toNat))) ≤ ↑(pot (2 * sf 0 y + e.toNat)) + ↑(if ↑b.toNat = 0 then ↑(cen (2 * sf 0 y + e.toNat)) else 288230376151711744)
    cases b <;> simp [cenW, alW, fix] at this ⊢ <;> linarith

theorem sum_rr {k} (h : 48 ≤ k) : ∑ y ∈ words k, W.rr y + ∑ y ∈ words k, JJ (W.t (true :: y)) (W.t (false :: y)) ≤ 9 / 8 * press + W.spent L1 := by
  have c {k} (h : 48 ≤ k) : ∑ y ∈ words k, ∑ e, W.t (e :: y) * -log (Qe (sf 0 y) e) = ∑ y ∈ words 48, ∑ e, W.t (e :: y) * -log (Qe (sf 0 y) e) := by
    induction k, h using Nat.le_induction with
    --> h : 48 ≤ k✝  ⊢ … = ∑ y ∈ words 48, ∑ e, W.t (e :: y) * -log (Qe (sf 0 y) e)
    | base => rfl
    | succ k h ih =>
      --> h✝ : 48 ≤ k✝¹
      --> ih : ∑ y ∈ words k, ∑ e, W.t (e :: y) * -log (Qe (sf 0 y) e) = ∑ y ∈ words 48, ∑ e, W.t (e :: y) * -log (Qe (sf 0 y) e)
      --> ⊢ ∑ y ∈ words (k + 1), … = …
      rw [← ih, words_snoc]
      --> ⊢ ∑ v ∈ words k, ∑ b, ∑ e, W.t (e :: (v ++ [b])) * -log (Qe (sf 0 (v ++ [b])) e) = ∑ y ∈ words k, …
      exact sum_congr rfl fun y m => sum_comm.trans (by simp only [sf_leaf H (h.trans (mem_words.1 m).ge), ← sum_mul, ← List.cons_append, ← t_snoc])
  have l := (H⇂21).2.1
  --> l : 48 ≤ L1
  simp only [rr, sum_sub_distrib, sub_add_cancel]
  --> ⊢ ∑ x ∈ words k, ∑ e, W.t (e :: x) * -log (Qe (sf 0 x) e) ≤ 9 / 8 * press + W.spent L1
  grw [c h, ← c l, ← W.pot_le H, sum_le_sum fun y m => sum_le_sum fun e _ => mul_le_mul_of_nonneg_left (log_Qe H (l.trans (mem_words.1 m).ge) e).2 (W.t_pos (e :: y))]
  --> ⊢ ∑ i ∈ words L1, ∑ i_1, W.t (i_1 :: i) * (fix (pot (2 * sf 0 i + i_1.toNat)) + (press + log ↑(psi (sf 0 i))) - log ↑(psi (sf 0 (i_1 :: i)))) ≤ 9 / 8 * press + ∑ y ∈ words L1, ∑ e, W.t (e :: y) * fix (pot (2 * sf 0 y + e.toNat))
  simp only [mul_sub, mul_add, sum_add_distrib, sum_sub_distrib, W.shift H l fun s => log (psi s), ← sum_mul, ← W.t_cons H, W.sum_t H]; /-> ⊢ ∑ x ∈ words L1, ∑ x_1, W.t (x_1 :: x) * fix (pot (2 * sf 0 x + x_1.toNat)) + (9 / 8 * press + ∑ x ∈ words L1, W.t x * log ↑(psi (sf 0 x))) - ∑ y ∈ words L1, W.t y * log ↑(psi (sf 0 y)) ≤ … -/ linarith

theorem class_le {j k} (h : j < dY) (l : 48 ≤ k) :
    ze j * ∑ y ∈ words k with zj (cm (sf 0 y)) = j, W.t y ≤ 9 / 8 * (ze j * zw j) + ∑ y ∈ words k, W.rr y := by
  have this (y) (m : y ∈ words k) : ∑ e, W.t (e :: y) * bias j (cm (sf 0 (e :: y))) + ze j * (if zj (cm (sf 0 y)) = j then W.t y else 0) ≤
      W.rr y + W.t y * bias j (cm (sf 0 y)) + W.t y * (ze j * zw j) := by
    replace m := l.trans (mem_words.1 m).ge
    --> m : 48 ≤ List.length y
    have f (e k) := ((H⇂17).2 _ (sf_lt H y) e k).2.neg_resolve_left (leaf_of H m)
    --> f : ∀ e < 2, cm (sf 0 y) < dA ∧ zj (cm (sf 0 y)) < dY ∧ zs (zj (cm (sf 0 y))) = za (sf 0 y) ∧ cm (de (2 * sf 0 y + e)) = ade (2 * cm (sf 0 y) + e) ∧ up (2 * sf 0 y + e) ≤ up (2 * rep (cm (sf 0 y)) + e)
    have := W.dv H m ((le_mgf H m (fun e => bias j (ade (2 * cm (sf 0 y) + e.toNat))) (f 0 two_pos).2.2.2.2 (f 1 one_lt_two).2.2.2.2).trans
      (by simpa only [Bool.toNat_true, Bool.toNat_false, add_zero] using (H⇂18 j h).2.2 _ (f 0 two_pos).1))
    --> this : ∑ e, W.t (e :: y) * bias j (ade (2 * cm (sf 0 y) + e.toNat)) ≤ W.rr y + W.t y * (bias j (cm (sf 0 y)) + ze j * (zw j - ↑(if zj (cm (sf 0 y)) = j then 1 else 0)))
    simp only [sf, (f _ (Bool.toNat_lt _)).2.2.2.1]
    --> ⊢ (∑ x, W.t (x :: y) * bias j (ade (2 * cm (sf 0 y) + x.toNat)) + …) ≤ …
    split_ifs at * <;> push_cast at this <;> linarith
  replace := sum_le_sum this
  --> this : ∑ i ∈ words k, (∑ e, W.t (e :: i) * bias j (cm (sf 0 (e :: i))) + ze j * if zj (cm (sf 0 i)) = j then W.t i else 0) ≤ ∑ i ∈ words k, (W.rr i + W.t i * bias j (cm (sf 0 i)) + W.t i * (ze j * zw j))
  simp only [sum_add_distrib, W.shift H l fun s => bias j (cm s), ← mul_sum, ← sum_mul, W.sum_t H, ← sum_filter] at this; /-> this : ∑ y ∈ words k, W.t y * bias j (cm (sf 0 y)) + ze j * ∑ a ∈ words k with zj (cm (sf 0 a)) = j, W.t a ≤ ∑ x ∈ words k, W.rr x + ∑ y ∈ words k, W.t y * bias j (cm (sf 0 y)) + 9 / 8 * (ze j * zw j) -/ linarith

theorem le_qbar {k D} (l : 48 ≤ k) (p : 0 ≤ D) (h : ∑ y ∈ words k, W.rr y ≤ D * zmin) (v) (s : Bool) :
    ∑ y ∈ words k with y.headI = s, W.t y * QQ (sf 0 y) v ≤ (9 / 8 + D) * (odds 0 s.toNat * qbar 0 v.length (enc v)) := by
  have : half (enc v) (2 - s.toNat) / 16777216 / (4096 * 2 ^ v.length) ≤ odds 0 s.toNat * qbar 0 v.length (enc v) := by
    simp only [qbar, if_true, ← mul_div_assoc]; gcongr
    --> ⊢ ↑(half (enc v) (2 - s.toNat)) ≤ odds 0 s.toNat * max (↑(half (enc v) 2) / odds 0 0) (↑(half (enc v) 1) / odds 0 1)
    cases s <;> rw [← div_le_iff₀'] <;> norm_num [odds]
  grw [← this, sum_filter]
  --> ⊢ (∑ a ∈ words k, if List.headI a = s then W.t a * QQ (sf 0 a) v else 0) ≤ (9 / 8 + D) * (↑(half (enc v) (2 - s.toNat)) / 16777216 / (4096 * 2 ^ List.length v))
  have f (y) (m : y ∈ words k) := (((H⇂17).2 _ (sf_lt H y) 0 two_pos).2.neg_resolve_left (leaf_of H (l.trans (mem_words.1 m).ge))).2
  --> f : ∀ y ∈ words k, zj (cm (sf 0 y)) < dY ∧ zs (zj (cm (sf 0 y))) = za (sf 0 y) ∧ cm (de (2 * sf 0 y + 0)) = ade (2 * cm (sf 0 y) + 0) ∧ up (2 * sf 0 y + 0) ≤ up (2 * rep (cm (sf 0 y)) + 0)
  rw [← sum_fiberwise_of_maps_to fun y m => mem_range.2 (f y m).1, half, Nat.cast_sum, sum_div, sum_div, mul_sum]
  --> ⊢ (∑ j ∈ range dY, ∑ i ∈ words k with zj (cm (sf 0 i)) = j, if List.headI i = s then W.t i * QQ (sf 0 i) v else 0) ≤ ∑ i ∈ range dY, (9 / 8 + D) * (↑(if head (zs i) = 2 - s.toNat then 0 else zv i * walk (enc v) (zs i)) / 16777216 / (4096 * 2 ^ List.length v))
  refine sum_le_sum fun j m => ?_
  --> j : ℕ;  m : j ∈ range dY
  --> ⊢ (∑ i ∈ words k with zj (cm (sf 0 i)) = j, …) ≤ (9 / 8 + D) * (↑(if head (zs j) = 2 - s.toNat then 0 else zv j * walk (enc v) (zs j)) / 16777216 / (4096 * 2 ^ List.length v))
  rw [mem_range] at m
  --> m : j < dY
  obtain ⟨a, b, -⟩ := H⇂18 j m
  --> a : 0 < ze j;  b : zmin ≤ ze j * zw j
  have c : ∑ y ∈ words k with zj (cm (sf 0 y)) = j, W.t y ≤ (9 / 8 + D) * zw j := le_of_mul_le_mul_left (by linear_combination W.class_le H m l + h + D * b) a
  trans (∑ y ∈ words k with zj (cm (sf 0 y)) = j, W.t y) * if head (zs j) = 2 - s.toNat then 0 else walk (enc v) (zs j) / (4096 * 2 ^ v.length : ℝ); swap
  --> ⊢ ((∑ y ∈ words k with zj (cm (sf 0 y)) = j, W.t y) * if head (zs j) = 2 - s.toNat then 0 else ↑(walk (enc v) (zs j)) / (4096 * 2 ^ List.length v)) ≤ …
  · grw [c, zw]; /-> ⊢ ((9 / 8 + D) * (↑(zv j) / 16777216) * …) ≤ … -/ split <;> push_cast <;> exact le_of_eq (by ring)
  --> ⊢ … ≤ (∑ y ∈ words k with zj (cm (sf 0 y)) = j, W.t y) * if head (zs j) = 2 - s.toNat then 0 else ↑(walk (enc v) (zs j)) / (4096 * 2 ^ List.length v)
  rw [sum_mul]; gcongr with y m
  --> y : Word;  m : y ∈ {i ∈ words k | zj (cm (sf 0 i)) = j}
  --> ⊢ (if List.headI y = s then W.t y * QQ (sf 0 y) v else 0) ≤ W.t y * …
  obtain ⟨n, rfl⟩ := mem_filter.1 m
  --> n : y ∈ words k;  m✝ : zj (cm (sf 0 y)) < dY;  a : 0 < ze (zj (cm (sf 0 y)))
  --> b : zmin ≤ ze (zj (cm (sf 0 y))) * zw (zj (cm (sf 0 y)))
  --> c : ∑ y ∈ words k with zj (cm (sf 0 y)) = zj (cm (sf 0 y)), W.t y ≤ (9 / 8 + D) * zw (zj (cm (sf 0 y)))
  --> m : y ∈ {i ∈ words k | zj (cm (sf 0 i)) = zj (cm (sf 0 y))}
  --> ⊢ … ≤ W.t y * if head (zs (zj (cm (sf 0 y)))) = 2 - s.toNat then 0 else ↑(walk (enc v) (zs (zj (cm (sf 0 y))))) / (4096 * 2 ^ List.length v)
  have := W.t_pos y
  --> this : 0 ≤ W.t y
  split; swap; /-> h✝ : ¬List.headI y = s  ⊢ 0 ≤ W.t y * if head (zs (zj (cm (sf 0 y)))) = 2 - s.toNat then 0 else ↑(walk (enc v) (zs (zj (cm (sf 0 y))))) / (4096 * 2 ^ List.length v) -/ · positivity
  --> h✝ : List.headI y = s  ⊢ W.t y * QQ (sf 0 y) v ≤ …
  grw [(f y n).2.1, if_neg, (in_za H y).QQ_le H]
  --> ⊢ ¬head (za (sf 0 y)) = 2 - s.toNat
  obtain ⟨u, ⟨z, rfl⟩, e⟩ := in_za H y
  --> u z : List Bool;  n : u ++ z ∈ words k;  m✝ : zj (cm (sf 0 (u ++ z))) < dY
  --> a : 0 < ze (zj (cm (sf 0 (u ++ z))))
  --> b : zmin ≤ ze (zj (cm (sf 0 (u ++ z)))) * zw (zj (cm (sf 0 (u ++ z))))
  --> c : ∑ y ∈ words k with zj (cm (sf 0 y)) = zj (cm (sf 0 (u ++ z))), W.t y ≤ (9 / 8 + D) * zw (zj (cm (sf 0 (u ++ z))))
  --> m : u ++ z ∈ {i ∈ words k | zj (cm (sf 0 i)) = zj (cm (sf 0 (u ++ z)))};  this : 0 ≤ W.t (u ++ z)
  --> h✝ : (u ++ z).headI = s;  e : sf 0 u = za (sf 0 (u ++ z))  ⊢ ¬head (za (sf 0 (u ++ z))) = 2 - s.toNat
  rw [← e, head_eq H, ← ‹_ = s›]; obtain _ | ⟨_ | _, u⟩ := u <;> simp
  --> n : [] ++ z ∈ words k;  m✝ : zj (cm (sf 0 ([] ++ z))) < dY;  a : 0 < ze (zj (cm (sf 0 ([] ++ z))))
  --> b : zmin ≤ ze (zj (cm (sf 0 ([] ++ z)))) * zw (zj (cm (sf 0 ([] ++ z))))
  --> c : ∑ y ∈ words k with zj (cm (sf 0 y)) = zj (cm (sf 0 ([] ++ z))), W.t y ≤ (9 / 8 + D) * zw (zj (cm (sf 0 ([] ++ z))))
  --> m : [] ++ z ∈ {i ∈ words k | zj (cm (sf 0 i)) = zj (cm (sf 0 ([] ++ z)))};  this : 0 ≤ W.t ([] ++ z)
  --> h✝ : ([] ++ z).headI = s;  e : sf 0 [] = za (sf 0 ([] ++ z))  ⊢ ¬0 = 2 - z.headI.toNat
  cases z.headI <;> simp

end Flw
end
end

section -- Up.Good

/-! What a subtree of output words can cost. -/
noncomputable section
open Finset Real Numerics
set_option maxHeartbeats 200000

abbrev Vec := ℕ → Bool → ℝ
def on0 (c : ℕ) : ℝ := if c = 0 then 1 else 0
theorem on0_pos (c) : 0 ≤ on0 c := by unfold on0; /-> ⊢ 0 ≤ if c = 0 then 1 else 0 -/ positivity
def prof : Vec := fun i _ => eo (grp i)
def Tame (c : ℕ) (y : Word) : Prop := ∃ j < dY, cls c j ≠ 0 ∧ In (zs j) y

namespace Flw
variable (W : Flw) (c : ℕ) (s : Bool) (y v : Word)

def G : ℝ := on0 c * (sn s * cenW v - alW v) * W.t (v ++ y) - sn s * W.J (v ++ y) (inj v.length (node c (enc v)))

def Ok (K Z : Vec) (a X : ℝ) : Prop := 0 ≤ X ∧
  lam * (∑ e, tree (W.G c s y) (reach c - v.length) (e :: v) - sn s * W.It (v ++ y) K Z - a * W.t (v ++ y)) ≤
    (1 + on0 c * (1 / 64 + (reach c - v.length : ℕ) / 1024)) * tree W.rr (reach c - v.length) (v ++ y) + W.t (v ++ y) * log (1 + X)

def Env : Prop := ∀ c ≠ 0, c ≤ dE → ∀ y : Word, 48 ≤ y.length → Tame c y → lam * hh c * (W.It y prof prof - ew c * W.t y) ≤ tree W.rr (L2 c) y

end Flw

structure Ctx where
  H : Facts
  W : Flw
  c : ℕ
  Y : Finset Word
  p : Word → ℝ
  s : Word → Bool
  pos (y) : 0 ≤ p y
  len : ∀ y ∈ Y, 48 ≤ y.length
  qbar (v b) : ∑ y ∈ Y with s y = b, p y * QQ (sf 0 y) v ≤ odds c b.toNat * qbar c v.length (enc v)
  env : c = 0 → W.Env
  tame : c ≠ 0 → ∀ y ∈ Y, Tame c y

theorem alW_pos (v) : 0 ≤ alW v := by cases v <;> rw [alW] <;> positivity

theorem node_cons (H : Facts) {c v} (h : node c (enc v) = 0) (e) : node c (enc (e :: v)) = 0 := by
  simp only [node, inode_enc, ite_eq_right_iff] at h ⊢
  --> h : c = 0 → List.foldl kd NW v = 0  ⊢ c = 0 → List.foldl kd NW (e :: v) = 0
  have f (u : Word) (a b : Bool) := (H⇂21).2.2.2.2.2.2.2.2 _ (bit_lt (Nat.lt_succ_of_le (run_le H u)) a) _ b.toNat_lt
  --> f : ∀ (u : Word) (a b : Bool), suf (kid (2 * NW + b.toNat)) = NW ∧ (kid (2 * List.foldl kd NW u + a.toNat) = 0 ∨ suf (kid (2 * List.foldl kd NW u + a.toNat)) ≠ 0) ∧ (kid (2 * kid (2 * List.foldl kd NW u + a.toNat) + b.toNat) = 0 ∨ suf (kid (2 * kid (2 * List.foldl kd NW u + a.toNat) + b.toNat)) = kid (2 * suf (kid (2 * List.foldl kd NW u + a.toNat)) + b.toNat))
  simp only [← kd.eq_1] at f
  --> f : ∀ (u : Word) (a b : Bool), suf (kd NW b) = NW ∧ (kd (List.foldl kd NW u) a = 0 ∨ suf (kd (List.foldl kd NW u) a) ≠ 0) ∧ (kd (kd (List.foldl kd NW u) a) b = 0 ∨ suf (kd (kd (List.foldl kd NW u) a) b) = kd (suf (kd (List.foldl kd NW u) a)) b)
  suffices ∀ v, (e :: v).foldl kd NW ≠ 0 → suf ((e :: v).foldl kd NW) = v.foldl kd NW ∧ v.foldl kd NW ≠ 0 from
    fun c => by_contra fun k => (this v k).2 (h c)
  intro v k
  --> h : c = 0 → List.foldl kd NW v✝ = 0;  v : List Bool;  k : List.foldl kd NW (e :: v) ≠ 0
  induction v using List.reverseRecOn with
  --> v : Word;  h : c = 0 → List.foldl kd NW v = 0;  k : List.foldl kd NW [e] ≠ 0
  --> ⊢ suf (List.foldl kd NW [e]) = List.foldl kd NW [] ∧ List.foldl kd NW [] ≠ 0
  | nil => have := f [] e e; clear f; /-> this : suf (kd NW e) = NW ∧ (kd (List.foldl kd NW []) e = 0 ∨ suf (kd (List.foldl kd NW []) e) ≠ 0) ∧ (kd (kd (List.foldl kd NW []) e) e = 0 ∨ suf (kd (kd (List.foldl kd NW []) e) e) = kd (suf (kd (List.foldl kd NW []) e)) e) -/ grind
  | append_singleton v b ih =>
    --> b : Bool
    --> ih : List.foldl kd NW (e :: v) ≠ 0 → suf (List.foldl kd NW (e :: v)) = List.foldl kd NW v ∧ List.foldl kd NW v ≠ 0
    --> k : List.foldl kd NW (e :: (v ++ [b])) ≠ 0
    --> ⊢ suf (List.foldl kd NW (e :: (v ++ [b]))) = List.foldl kd NW (v ++ [b]) ∧ List.foldl kd NW (v ++ [b]) ≠ 0
    have := (f (e :: v) b b).2.1
    --> this : kd (List.foldl kd NW (e :: v)) b = 0 ∨ suf (kd (List.foldl kd NW (e :: v)) b) ≠ 0
    rw [← List.cons_append] at k ⊢
    --> k : List.foldl kd NW (e :: v ++ [b]) ≠ 0
    --> ⊢ suf (List.foldl kd NW (e :: v ++ [b])) = List.foldl kd NW (v ++ [b]) ∧ List.foldl kd NW (v ++ [b]) ≠ 0
    obtain ⟨u, a, z⟩ := (e :: v).eq_nil_or_concat'.resolve_left (by simp)
    --> u : List Bool;  a : Bool;  z : e :: v = u ++ [a]
    simp only [z, List.foldl_concat] at ih k this ⊢
    --> ih : kd (List.foldl kd NW u) a ≠ 0 → suf (kd (List.foldl kd NW u) a) = List.foldl kd NW v ∧ List.foldl kd NW v ≠ 0
    --> k : kd (kd (List.foldl kd NW u) a) b ≠ 0
    --> this : kd (kd (List.foldl kd NW u) a) b = 0 ∨ suf (kd (kd (List.foldl kd NW u) a) b) ≠ 0
    --> ⊢ suf (kd (kd (List.foldl kd NW u) a) b) = kd (List.foldl kd NW v) b ∧ kd (List.foldl kd NW v) b ≠ 0
    rw [← (ih fun z => k (z ▸ run_zero H (v := [b]) (z ▸ Nat.zero_lt_of_lt (H⇂6).1) (by simp [z, (H⇂6).2.2.2.2.2.1]))).1,
      ← (f u a b).2.2.resolve_left k]
    --> ⊢ … = suf (kd (kd (List.foldl kd NW u) a) b) ∧ suf (kd (kd (List.foldl kd NW u) a) b) ≠ 0
    exact ⟨rfl, this.resolve_left k⟩

theorem Flw.J_zero (W : Flw) (H : Facts) (y n) : W.J y (inj n 0) = 0 :=
  sum_eq_zero fun r k => by split <;> simp [inj]; /-> h✝ : ¬r < nX  ⊢ W.nu y r = 0 ∨ ulp n 64 = 0 ∨ cf (r - nX) 0 = 0 -/ exact .inr (.inr (cf_zero H (by grind)))

theorem Flw.G_le (W : Flw) (H : Facts) {c} (s) {y v : Word} (l : 48 ≤ y.length) (h : node c (enc v) = 0) (n) :
    lam * ∑ e, tree (W.G c s y) n (e :: v) ≤ on0 c * (tree W.rr n (v ++ y) / 64 + W.t (v ++ y) * (lam * (cb (sf 0 v) / 4503599627370496))) := by
  have := (H⇂21).1
  --> this : 0 < lam
  have o := on0_pos c
  --> o : 0 ≤ on0 c
  induction n generalizing v with
  --> ⊢ lam * ∑ e, tree (W.G c s y) 0 (e :: v) ≤ on0 c * (tree W.rr 0 (v ++ y) / 64 + …)
  | zero => have := W.t_pos (v ++ y); simp [tree]; /-> this : 0 ≤ W.t (v ++ y)  ⊢ 0 ≤ on0 c * (W.t (v ++ y) * (lam * (↑(cb (sf 0 v)) / 4503599627370496))) -/ positivity
  | succ n ih =>
    --> ih : ∀ {v : Word}, node c (enc v) = 0 → lam * ∑ e, tree (W.G c s y) n (e :: v) ≤ on0 c * (tree W.rr n (v ++ y) / 64 + W.t (v ++ y) * (lam * (↑(cb (sf 0 v)) / 4503599627370496)))
    --> ⊢ lam * ∑ e, tree (W.G c s y) (n + 1) (e :: v) ≤ on0 c * (tree W.rr (n + 1) (v ++ y) / 64 + …)
    have z := node_cons H h
    --> z : ∀ (e : Bool), node c (enc (e :: v)) = 0
    have a (e) : W.G c s y (e :: v) ≤ on0 c * (sn s * cenW (e :: v) - 0) * W.t (e :: (v ++ y)) := by
      have := W.t_pos (e :: (v ++ y))
      --> this : 0 ≤ W.t (e :: (v ++ y))
      grw [G, z, W.J_zero H, List.cons_append, ← alW_pos]; /-> ⊢ … - sn s * 0 ≤ on0 c * (sn s * cenW (e :: v) - 0) * W.t (e :: (v ++ y)) -/ simp
    have d := W.dv H (y := v ++ y) (by grind) ((le_mgf H (by grind) (fun e => owed (2 * sf 0 v + e.toNat) s.toNat) (up_le H v y two_pos) (up_le H v y one_lt_two)).trans
      (by simpa only [Bool.toNat_true, Bool.toNat_false, add_zero] using H⇂16 _ (sf_lt H v) _ s.toNat_lt))
    --> d : ∑ e, W.t (e :: (v ++ y)) * owed (2 * sf 0 v + e.toNat) s.toNat ≤ W.rr (v ++ y) + W.t (v ++ y) * (64 * lam * (↑(cb (sf 0 v)) / 4503599627370496))
    simp only [tree, Fintype.sum_bool, owed, sgn_eq, ← sf.eq_2, ← cenW.eq_2] at d ⊢
    --> d : W.t (true :: (v ++ y)) * (64 * lam * (sn s * cenW (true :: v) + ↑(cb (sf 0 (true :: v))) / 4503599627370496)) + W.t (false :: (v ++ y)) * (64 * lam * (sn s * cenW (false :: v) + ↑(cb (sf 0 (false :: v))) / 4503599627370496)) ≤ …
    --> ⊢ lam * (W.G c s y (true :: v) + (tree (W.G c s y) n (true :: true :: v) + tree (W.G c s y) n (false :: true :: v)) + (W.G c s y (false :: v) + (tree (W.G c s y) n (true :: false :: v) + tree (W.G c s y) n (false :: false :: v)))) ≤ on0 c * ((W.rr (v ++ y) + (tree W.rr n (true :: (v ++ y)) + tree W.rr n (false :: (v ++ y)))) / 64 + …)
    replace ih (e) := ih (z e)
    --> ih : ∀ (e : Bool), lam * ∑ e_1, tree (W.G c s y) n (e_1 :: e :: v) ≤ on0 c * (tree W.rr n (e :: v ++ y) / 64 + W.t (e :: v ++ y) * (lam * (↑(cb (sf 0 (e :: v))) / 4503599627370496)))
    simp only [List.cons_append, Fintype.sum_bool] at ih
    --> ih : ∀ (e : Bool), lam * (tree (W.G c s y) n (true :: e :: v) + tree (W.G c s y) n (false :: e :: v)) ≤ on0 c * (tree W.rr n (e :: (v ++ y)) / 64 + W.t (e :: (v ++ y)) * …)
    linear_combination lam * (a true + a false) + ih true + ih false + on0 c / 64 * d

namespace Ctx
variable (C : Ctx) {v : Word} {K Z : Vec} {a x : ℝ}

def Mass (v : Word) (q : ℝ) : Prop := ∀ b, ∑ y ∈ C.Y with C.s y = b, C.p y * QQ (sf 0 y) v ≤ odds C.c b.toNat * q

def Good (v : Word) (K Z : Vec) (a x : ℝ) : Prop :=
  ∃ X : Word → ℝ, (∀ y ∈ C.Y, C.W.Ok C.c (C.s y) y v K Z a (X y)) ∧ ∑ y ∈ C.Y, C.p y * QQ (sf 0 y) v * X y ≤ x

def Small (v : Word) (K Z : Vec) (h : ℝ) (b : Bool → ℝ) : Prop := ∀ y ∈ C.Y,
  lam * (-sn (C.s y) * C.W.It (v ++ y) K Z - b (C.s y) * C.W.t (v ++ y)) ≤ on0 C.c * h * tree C.W.rr (reach C.c - v.length) (v ++ y)

theorem len' {y} (h : y ∈ C.Y) (v : Word) : 48 ≤ (v ++ y).length := by have := C.len y h; /-> this : 48 ≤ List.length y -/ grind
theorem wt_pos (y v) : 0 ≤ C.p y * QQ (sf 0 y) v := mul_nonneg (C.pos y) (QQ_pos ..)
theorem Good.pos {C : Ctx} : C.Good v K Z a x → 0 ≤ x | ⟨_, h, k⟩ => k.trans' (sum_nonneg fun y m => mul_nonneg (C.wt_pos ..) (h y m).1)
theorem Good.mono {C : Ctx} (p : 0 ≤ a) : C.Good v K Z 0 x → C.Good v K Z a x
  | ⟨_, h, k⟩ => ⟨_, fun y m => (h y m).imp_right (le_trans (by have := (C.H⇂21).1; have := C.W.t_pos (v ++ y); gcongr)), k⟩

theorem le_high {y} (h : y ∈ C.Y) (v) {e} (l : e < 2) : up (2 * sf 0 (v ++ y) + e) ≤ high C.c (enc v) e := by
  rw [high, state_enc]; split; /-> h✝ : C.c = 0 ∨ sharp (sf 0 v) ≠ 0  ⊢ up (2 * sf 0 (v ++ y) + e) ≤ up (2 * sf 0 v + e) -/ · exact up_le C.H v y l
  --> h✝ : ¬(C.c = 0 ∨ sharp (sf 0 v) ≠ 0)  ⊢ up (2 * sf 0 (v ++ y) + e) ≤ most C.c dY (enc v) e
  obtain ⟨j, a, b, c⟩ := C.tame (by tauto) y h
  --> j : ℕ;  a : j < dY;  b : cls C.c j ≠ 0;  c : In (zs j) y
  grw [← le_most a b, if_neg l.ne, state_enc, sf_app, c.up_le C.H v l]

theorem Mass.le {C : Ctx} {q} (h : C.Mass v q) (f : Bool → ℝ) (p : ∀ b, 0 ≤ f b) :
    ∑ y ∈ C.Y, C.p y * QQ (sf 0 y) v * f (C.s y) ≤ q * (odds C.c 1 * f true + odds C.c 0 * f false) := by
  rw [← sum_fiberwise _ C.s, sum_congr rfl fun b _ => sum_congr rfl fun y m => by rw [(mem_filter.1 m).2]]
  --> ⊢ ∑ b, ∑ y ∈ C.Y with C.s y = b, C.p y * QQ (sf 0 y) v * f b ≤ q * (odds C.c 1 * f true + odds C.c 0 * f false)
  have := p true; have := p false
  --> this✝ : 0 ≤ f true;  this : 0 ≤ f false
  grw [Fintype.sum_bool, ← sum_mul, ← sum_mul, h true, h false]; simp; /-> ⊢ odds C.c 1 * q * f true + odds C.c 0 * q * f false ≤ q * (odds C.c 1 * f true + odds C.c 0 * f false) -/ linarith

theorem le_qnext {q} (h : C.Mass v q) (e : Bool) : C.Mass (e :: v) (qnext C.c v.length (enc v) e.toNat q) := by
  rw [qnext]; split; /-> h✝ : sharp (state (enc v) 0) = 0  ⊢ C.Mass (e :: v) (Numerics.qbar C.c (List.length v + 1) (push (List.length v) (enc v) e.toNat)) -/ · exact C.qbar (e :: v)
  --> h✝ : ¬sharp (state (enc v) 0) = 0  ⊢ C.Mass (e :: v) (↑(high C.c (enc v) e.toNat) / 68719476736 * q)
  intro b
  --> b : Bool  ⊢ ∑ y ∈ C.Y with C.s y = b, C.p y * QQ (sf 0 y) (e :: v) ≤ odds C.c b.toNat * …
  grw [mul_left_comm, ← h b, mul_sum]
  --> ⊢ … ≤ ∑ i ∈ C.Y with C.s i = b, … * (C.p i * QQ (sf 0 i) v)
  refine sum_le_sum fun y m => ?_
  --> y : Word;  m : y ∈ {y ∈ C.Y | C.s y = b}
  --> ⊢ C.p y * QQ (sf 0 y) (e :: v) ≤ ↑(high C.c (enc v) e.toNat) / 68719476736 * (C.p y * QQ (sf 0 y) v)
  replace m := mem_of_mem_filter y m
  --> m : y ∈ C.Y
  have := C.wt_pos y v
  --> this : 0 ≤ C.p y * QQ (sf 0 y) v
  grw [QQ, mul_left_comm, Qe, ← sf_app, C.le_high m v e.toNat_lt]

theorem small {u x : ℝ} (k : Bool → ℕ) (M : ℕ → ℕ → ℕ) (p : 0 ≤ u) (hk : ∀ s, (if k s = 4 then 1 / 256 else 4) = 4 * x)
    (h : ∀ s, ∀ i < nX, ∀ j ≥ i, ∀ b, -sn s * K i b ≤ u / 4 * M (k s) j ∧ -sn s * Z i b ≤ u / 4 * M (k s) j) :
    C.Small v K Z x fun s => spread% 16 (wnorm C.c v.length (enc v) u (k s)) (fun g => M (k s) (last g)) := by
  intro y m
  --> y : Word;  m : y ∈ C.Y
  --> ⊢ lam * (-sn (C.s y) * C.W.It (v ++ y) K Z - (fun s => …) (C.s y) * C.W.t (v ++ y)) ≤ on0 C.c * x * tree C.W.rr (reach C.c - List.length v) (v ++ y)
  obtain ⟨L, -, -, -, -, -, n, -⟩ := C.H⇂21
  --> L : 0 < lam;  n : last 15 + 1 = nX
  specialize h (C.s y); specialize hk (C.s y)
  --> hk : (if k (C.s y) = 4 then 1 / 256 else 4) = 4 * x
  --> h : ∀ i < nX, ∀ j ≥ i, ∀ (b : Bool), -sn (C.s y) * K i b ≤ u / 4 * ↑(M (k (C.s y)) j) ∧ -sn (C.s y) * Z i b ≤ u / 4 * ↑(M (k (C.s y)) j)
  beta_reduce; generalize k (C.s y) = k at *
  --> k : ℕ;  hk : (if k = 4 then 1 / 256 else 4) = 4 * x
  --> h : ∀ i < nX, ∀ j ≥ i, ∀ (b : Bool), -sn (C.s y) * K i b ≤ u / 4 * ↑(M k j) ∧ -sn (C.s y) * Z i b ≤ u / 4 * ↑(M k j)
  --> ⊢ lam * (-sn (C.s y) * C.W.It (v ++ y) K Z - wnorm C.c (List.length v) (enc v) u k (M k (last 0)) (M k (last 1)) (M k (last 2)) (M k (last 3)) (M k (last 4)) (M k (last 5)) (M k (last 6)) (M k (last 7)) (M k (last 8)) (M k (last 9)) (M k (last 10)) (M k (last 11)) (M k (last 12)) (M k (last 13)) (M k (last 14)) (M k (last 15)) * C.W.t (v ++ y)) ≤ …
  have t (n) : 0 ≤ tree C.W.rr n (v ++ y) := C.W.tree_mono C.H (C.len' m v) n.zero_le
  unfold wnorm; extract_lets T o b; clear_value b o
  --> T o b : ℕ  ⊢ (long)
  have z : 0 < x := by split at hk <;> linarith
  rw [hk]
  split; swap
  --> h✝ : ¬(C.c = 0 ∧ List.length v + L2 T ≤ L1 ∧ T ≠ 0 ∧ u * ↑b ≤ 4 * x * hh T ∧ 0 < hh T)
  --> ⊢ lam * (-sn (C.s y) * C.W.It (v ++ y) K Z - u / 4 * ↑(M k (last 15)) * C.W.t (v ++ y)) ≤ …
  · have := @Flw.It_le C.W (v ++ y) (-sn (C.s y)) 0 _ K Z 0 0 fun i l b => by simpa only [zero_mul, zero_add] using h i l (last 15) (by omega) b
    --> this : -sn (C.s y) * C.W.It (v ++ y) K Z ≤ 0 * C.W.It (v ++ y) 0 0 + u / 4 * ↑(M k (last 15)) * C.W.t (v ++ y)
    grw [this, ← mul_nonneg (mul_nonneg (on0_pos _) (by positivity)) (t _)]; /-> ⊢ lam * (0 * C.W.It (v ++ y) 0 0 + … - u / 4 * ↑(M k (last 15)) * C.W.t (v ++ y)) ≤ 0 -/ simp
  --> h✝ : C.c = 0 ∧ List.length v + L2 T ≤ L1 ∧ T ≠ 0 ∧ u * ↑b ≤ 4 * x * hh T ∧ 0 < hh T  ⊢ (long)
  obtain ⟨c, l, e, B, P⟩ := ‹_ ∧ _›
  --> c : C.c = 0;  l : List.length v + L2 T ≤ L1;  e : T ≠ 0;  B : u * ↑b ≤ 4 * x * hh T;  P : 0 < hh T
  --> ⊢ (long)
  obtain ⟨f, -⟩ := ite_ne_right_iff.1 e
  --> f : zix (zend (coarse (state (enc v) 0))) < dY ∧ zs (zix (zend (coarse (state (enc v) 0)))) = za (state (enc v) 0) ∧ cls (pick (List.length v) (zix (zend (coarse (state (enc v) 0))))) (zix (zend (coarse (state (enc v) 0)))) ≠ 0 ∧ pick (List.length v) (zix (zend (coarse (state (enc v) 0)))) ≤ dE
  --> ⊢ (long)
  rw [← show T = pick _ _ from if_pos f, state_enc] at f
  --> f : zix (zend (coarse (sf 0 v))) < dY ∧ zs (zix (zend (coarse (sf 0 v)))) = za (sf 0 v) ∧ cls T (zix (zend (coarse (sf 0 v)))) ≠ 0 ∧ T ≤ dE
  --> ⊢ (long)
  have E := C.env c T e f.2.2.2 _ (C.len' m v) (by
    --> ⊢ Tame T (v ++ y)
    exact ⟨_, f.1, f.2.2.1, f.2.1 ▸ (in_za C.H v).imp fun _ => .imp_left (·.trans (by simp))⟩)
  --> E : lam * hh T * (C.W.It (v ++ y) prof prof - ew T * C.W.t (v ++ y)) ≤ tree C.W.rr (L2 T) (v ++ y)
  --> ⊢ (long)
  generalize hx : max (lower ..) _ = X
  --> X : ℕ  ⊢ lam * (-sn (C.s y) * C.W.It (v ++ y) K Z - u / 4 * (↑X + ↑b * ew T) * C.W.t (v ++ y)) ≤ …
  have F (g) (l : g < 16) : M k (last g) ≤ X + b * eo g := by
    rw [← tsub_le_iff_right, ← hx]
    by_cases e : g < o <;> interval_cases g <;> simp only [lower, upper, e, not_false_eq_true, if_true, le_max_iff, le_refl, true_or, or_true]
  grw [@Flw.It_le C.W _ _ (u / 4 * b) (u / 4 * X) K Z prof prof fun i l a => ?_, c, on0, if_pos rfl, reach, if_pos rfl,
    ← C.W.tree_mono C.H (C.len' m v) (Nat.le_sub_of_add_le' l)]
  --> ⊢ lam * (u / 4 * ↑b * C.W.It (v ++ y) prof prof + u / 4 * ↑X * C.W.t (v ++ y) - …) ≤ 1 * x * tree C.W.rr (L2 T) (v ++ y)
  · exact le_of_mul_le_mul_left (by linear_combination u / 4 * b * E + mul_le_mul_of_nonneg_left B (t (L2 T)) / 4) P
  --> i : ℕ;  l : i < nX;  a : Bool
  --> ⊢ -sn (C.s y) * K i a ≤ u / 4 * ↑b * prof i a + u / 4 * ↑X ∧ -sn (C.s y) * Z i a ≤ u / 4 * ↑b * prof i a + u / 4 * ↑X
  obtain ⟨g, j⟩ := (C.H⇂26).1 i l
  --> g : grp i < 16;  j : i ≤ last (grp i)
  refine (h i l _ j a).imp ?_ ?_ <;> intro k <;> grw [k, F _ g, prof] <;> push_cast <;> linarith

theorem prior {e b q} (z : node C.c (enc (e :: v)) = 0) (h : C.Small (e :: v) K Z 1 b) (k : C.Mass (e :: v) q) :
    C.Good (e :: v) K Z (on0 C.c * alW (e :: v)) (bound C.c (enc v) e.toNat q (b false) (b true)) := by
  have := (C.H⇂21).1
  --> this : 0 < lam
  have p (s) : 0 ≤ excess C.c (enc v) e.toNat (b s) := by simp [excess]; /-> ⊢ 0 ≤ lam * max (b s + if C.c = 0 then ↑(cb (de (2 * state (enc v) 0 + e.toNat))) / 4503599627370496 - ↑(al (2 * state (enc v) 0 + e.toNat)) / 4503599627370496 else 0) 0 -/ positivity
  refine ⟨_, fun y m => ⟨p (C.s y), ?_⟩, by grw [k.le _ p, bound, ← le_abs_self]; /-> ⊢ q * (odds C.c 1 * excess C.c (enc v) e.toNat (b true) + odds C.c 0 * excess C.c (enc v) e.toNat (b false)) ≤ q * (odds C.c 1 * excess C.c (enc v) e.toNat (b true) + odds C.c 0 * excess C.c (enc v) e.toNat (b false)) + 1e-25 -/ norm_num⟩
  --> y : Word;  m : y ∈ C.Y
  --> ⊢ lam * (∑ e_1, tree (C.W.G C.c (C.s y) y) (reach C.c - (e :: v).length) (e_1 :: e :: v) - sn (C.s y) * C.W.It (e :: v ++ y) K Z - on0 C.c * alW (e :: v) * C.W.t (e :: v ++ y)) ≤ (1 + on0 C.c * (1 / 64 + ↑(reach C.c - (e :: v).length) / 1024)) * tree C.W.rr (reach C.c - (e :: v).length) (e :: v ++ y) + C.W.t (e :: v ++ y) * log (1 + excess C.c (enc v) e.toNat (b (C.s y)))
  rw [excess, state_enc, ← sf, ← alW, ← boole_mul, ← on0, add_sub_cancel, log_exp]
  --> ⊢ … ≤ … + C.W.t (e :: v ++ y) * (lam * max (b (C.s y) + on0 C.c * (↑(cb (sf 0 (e :: v))) / 4503599627370496 - alW (e :: v))) 0)
  generalize hx : max (b _ + _) 0 = x
  --> x : ℝ
  --> hx : max (b (C.s y) + on0 C.c * (↑(cb (sf 0 (e :: v))) / 4503599627370496 - alW (e :: v))) 0 = x
  --> ⊢ … ≤ … + C.W.t (e :: v ++ y) * (lam * x)
  obtain ⟨l, -⟩ := max_le_iff.1 hx.le
  --> l : b (C.s y) + on0 C.c * (↑(cb (sf 0 (e :: v))) / 4503599627370496 - alW (e :: v)) ≤ x
  specialize h y m
  --> h : lam * (-sn (C.s y) * C.W.It (e :: v ++ y) K Z - b (C.s y) * C.W.t (e :: v ++ y)) ≤ on0 C.c * 1 * tree C.W.rr (reach C.c - (e :: v).length) (e :: v ++ y)
  generalize reach C.c - _ = n at *
  --> n : ℕ;  h : … ≤ on0 C.c * 1 * tree C.W.rr n (e :: v ++ y)
  --> ⊢ lam * (∑ e_1, tree (C.W.G C.c (C.s y) y) n (e_1 :: e :: v) - … - …) ≤ (1 + on0 C.c * (1 / 64 + ↑n / 1024)) * tree C.W.rr n (e :: v ++ y) + C.W.t (e :: v ++ y) * (lam * x)
  linear_combination h + C.W.G_le C.H (C.s y) (C.len y m) z n +
    mul_le_mul_of_nonneg_right (show on0 C.c * (1 - n / 1024) ≤ 1 by unfold on0; split <;> simp; positivity) (C.W.tree_mono C.H (C.len' m (e :: v)) n.zero_le) + lam * mul_le_mul_of_nonneg_left l (C.W.t_pos (e :: v ++ y))

theorem expand {L M : Bool → Vec} {m d x a : Bool → ℝ} {ρ r q} (l : v.length < reach C.c) (hq : C.Mass v q)
    (hd : ∀ e, m e = d e + on0 C.c * cenW (e :: v))
    (hE : ∀ e y, |C.W.A y (L e · · + m e) - ∑ i ∈ range nX, C.W.nu y i * Z i e - C.W.J y (inj (v.length + 1) (node C.c (enc (e :: v))))| ≤
      (r + on0 C.c * alW (e :: v) - a e - ρ) * C.W.t y)
    (hR : C.Small v (fun i b => K i b - 7 / 8 * Z i b - (∑ e, (M e i (b ^^ e) + m e)) / 16) 0 (1 / 1024) fun _ => ρ)
    (hG : ∀ e, C.Good (e :: v) (L e) (M e) (a e) (x e)) :
    C.Good v K Z 0 (q * own (high C.c (enc v) 0) (high C.c (enc v) 1) r (d false) (d true) + ∑ e, exp (lam * (r + |d e|)) * x e) := by
  choose X a b using hG
  --> hE : ∀ (e : Bool) (y : Word), … ≤ (r + on0 C.c * alW (e :: v) - a✝ e - ρ) * C.W.t y
  --> X : Bool → Word → ℝ
  --> a : ∀ (e : Bool), ∀ y ∈ C.Y, C.W.Ok C.c (C.s y) y (e :: v) (L e) (M e) (a✝ e) (X e y)
  --> b : ∀ (e : Bool), ∑ y ∈ C.Y, C.p y * QQ (sf 0 y) (e :: v) * X e y ≤ x e
  have := (C.H⇂21).1
  --> this : 0 < lam
  generalize ho : own _ _ r _ _ = o
  --> o : ℝ;  ho : own (high C.c (enc v) 0) (high C.c (enc v) 1) r (d false) (d true) = o
  --> ⊢ C.Good v K Z 0 (q * o + ∑ e, rexp (lam * (r + |d e|)) * x e)
  obtain ⟨O, p⟩ := max_le_iff.1 ho.le
  --> O : max (mgf (high C.c (enc v) 0) (high C.c (enc v) 1) (lam * (r + d false)) (lam * (r + d true))) (mgf (high C.c (enc v) 0) (high C.c (enc v) 1) (lam * (r - d false)) (lam * (r - d true))) - 1 ≤ o
  --> p : 0 ≤ o
  refine ⟨fun y => o + ∑ e, exp (lam * (r + |d e|)) * (Qe (sf 0 (v ++ y)) e * X e y), fun y k => ?_, ?_⟩; swap
  --> ⊢ ∑ y ∈ C.Y, C.p y * QQ (sf 0 y) v * (fun y => o + ∑ e, rexp (lam * (r + |d e|)) * (Qe (sf 0 (v ++ y)) e * X e y)) y ≤ q * o + ∑ e, rexp (lam * (r + |d e|)) * x e
  · have := (hq.le _ fun _ => p).trans_eq (c := q * o) (by norm_num [odds]; left; /-> ⊢ ((if C.c = 0 then 47 / 100 * o else o) + if C.c = 0 then 53 / 100 * o else 0) = o -/ split <;> ring)
    --> this : ∑ y ∈ C.Y, C.p y * QQ (sf 0 y) v * o ≤ q * o
    grw [← this, Fintype.sum_bool, ← b, ← b]
    --> ⊢ … ≤ ∑ y ∈ C.Y, C.p y * QQ (sf 0 y) v * o + (rexp (lam * (r + |d true|)) * ∑ y ∈ C.Y, C.p y * QQ (sf 0 y) (true :: v) * X true y + rexp (lam * (r + |d false|)) * ∑ y ∈ C.Y, C.p y * QQ (sf 0 y) (false :: v) * X false y)
    simp only [QQ, sf_app, Fintype.sum_bool, sum_mul, mul_sum, ← sum_add_distrib]
    --> ⊢ ∑ x ∈ C.Y, C.p x * QQ (sf 0 x) v * (o + (rexp (lam * (r + |d true|)) * (Qe (sf (sf 0 x) v) true * X true x) + rexp (lam * (r + |d false|)) * (Qe (sf (sf 0 x) v) false * X false x))) ≤ ∑ x ∈ C.Y, (C.p x * QQ (sf 0 x) v * o + (rexp (lam * (r + |d true|)) * (C.p x * (Qe (sf (sf 0 x) v) true * QQ (sf 0 x) v) * X true x) + rexp (lam * (r + |d false|)) * (C.p x * (Qe (sf (sf 0 x) v) false * QQ (sf 0 x) v) * X false x)))
    exact sum_le_sum fun _ _ => by linarith
  --> y : Word;  k : y ∈ C.Y
  --> ⊢ C.W.Ok C.c (C.s y) y v K Z 0 ((fun y => o + ∑ e, rexp (lam * (r + |d e|)) * (Qe (sf 0 (v ++ y)) e * X e y)) y)
  choose P a using (a · y k)
  --> hE : ∀ (e : Bool) (y : Word), … ≤ (r + on0 C.c * alW (e :: v) - a✝¹ e - ρ) * C.W.t y
  --> a✝ : ∀ (e : Bool), ∀ y ∈ C.Y, C.W.Ok C.c (C.s y) y (e :: v) (L e) (M e) (a✝¹ e) (X e y)
  --> P : ∀ (x : Bool), 0 ≤ X x y
  --> a : ∀ (x : Bool), lam * (∑ e, tree (C.W.G C.c (C.s y) y) (reach C.c - (x :: v).length) (e :: x :: v) - sn (C.s y) * C.W.It (x :: v ++ y) (L x) (M x) - a✝¹ x * C.W.t (x :: v ++ y)) ≤ (1 + on0 C.c * (1 / 64 + ↑(reach C.c - (x :: v).length) / 1024)) * tree C.W.rr (reach C.c - (x :: v).length) (x :: v ++ y) + C.W.t (x :: v ++ y) * log (1 + X x y)
  have Q := Qe_pos (sf 0 (v ++ y))
  --> Q : ∀ (e : Bool), 0 ≤ Qe (sf 0 (v ++ y)) e
  refine (and_iff_left_of_imp fun z => ?_).2 (add_nonneg p (sum_nonneg fun e _ => mul_nonneg (exp_nonneg _) (mul_nonneg (Q e) (P e))))
  --> z : 0 ≤ (fun y => o + ∑ e, rexp (lam * (r + |d e|)) * (Qe (sf 0 (v ++ y)) e * X e y)) y
  --> ⊢ lam * (∑ e, tree (C.W.G C.c (C.s y) y) (reach C.c - List.length v) (e :: v) - sn (C.s y) * C.W.It (v ++ y) K Z - 0 * C.W.t (v ++ y)) ≤ (1 + on0 C.c * (1 / 64 + ↑(reach C.c - List.length v) / 1024)) * tree C.W.rr (reach C.c - List.length v) (v ++ y) + C.W.t (v ++ y) * log (1 + … y)
  have D := C.W.dv C.H (C.len' k v) (a := fun e => lam * (r - sn (C.s y) * d e) + log (1 + X e y)) (le_trans ?_ (exp_log (add_pos_of_pos_of_nonneg one_pos z)).ge); swap
  --> ⊢ ∑ e, Qe (sf 0 (v ++ y)) e * rexp (lam * (r - sn (C.s y) * d e) + log (1 + X e y)) ≤ 1 + …
  · have S : ∑ e, Qe (sf 0 (v ++ y)) e * exp (lam * (r - sn (C.s y) * d e)) ≤ 1 + o := by
      grw [le_mgf C.H (C.len' k v) _ (C.le_high k v two_pos) (C.le_high k v one_lt_two), ← O]; /-> ⊢ mgf (high C.c (enc v) 0) (high C.c (enc v) 1) (lam * (r - sn (C.s y) * d false)) (lam * (r - sn (C.s y) * d true)) ≤ 1 + (max (mgf (high C.c (enc v) 0) (high C.c (enc v) 1) (lam * (r + d false)) (lam * (r + d true))) (mgf (high C.c (enc v) 0) (high C.c (enc v) 1) (lam * (r - d false)) (lam * (r - d true))) - 1) -/ cases C.s y <;> simp
    grw [← add_assoc, ← S, ← sum_add_distrib]
    --> ⊢ … ≤ ∑ x, (Qe (sf 0 (v ++ y)) x * rexp (lam * (r - sn (C.s y) * d x)) + rexp (lam * (r + |d x|)) * (Qe (sf 0 (v ++ y)) x * X x y))
    refine sum_le_sum fun e _ => ?_
    --> e : Bool;  x✝ : e ∈ univ
    --> ⊢ … ≤ Qe (sf 0 (v ++ y)) e * rexp (lam * (r - sn (C.s y) * d e)) + rexp (lam * (r + |d e|)) * (Qe (sf 0 (v ++ y)) e * X e y)
    have : exp (lam * (r - sn (C.s y) * d e)) ≤ exp (lam * (r + |d e|)) := by cases C.s y <;> simp [sub_eq_add_neg, -add_neg_le_iff_le_add, this, le_abs_self, neg_le_abs]
    rw [exp_add, exp_log (by linarith [P e])]; /-> ⊢ Qe (sf 0 (v ++ y)) e * (rexp (lam * (r - sn (C.s y) * d e)) * (1 + X e y)) ≤ … -/ linarith [mul_le_mul_of_nonneg_left this (mul_nonneg (Q e) (P e))]
  --> D : ∑ e, C.W.t (e :: (v ++ y)) * (lam * (r - sn (C.s y) * d e) + log (1 + X e y)) ≤ C.W.rr (v ++ y) + C.W.t (v ++ y) * log (1 + (fun y => o + ∑ e, rexp (lam * (r + |d e|)) * (Qe (sf 0 (v ++ y)) e * X e y)) y)
  specialize hR y k
  --> hR : lam * (-sn (C.s y) * C.W.It (v ++ y) … 0 - (fun x => ρ) (C.s y) * C.W.t (v ++ y)) ≤ on0 C.c * (1 / 1024) * tree C.W.rr (reach C.c - List.length v) (v ++ y)
  replace hE (e) := (show ∀ x, sn (C.s y) * x ≤ |x| by cases C.s y <;> simp [le_abs_self, neg_le_abs]) _ |>.trans (hE e (e :: (v ++ y)))
  --> hE : ∀ (e : Bool), sn (C.s y) * ((C.W.A (e :: (v ++ y)) fun x1 x2 => L e x1 x2 + m e) - ∑ i ∈ range nX, C.W.nu (e :: (v ++ y)) i * Z i e - C.W.J (e :: (v ++ y)) …) ≤ … * C.W.t (e :: (v ++ y))
  have I (y) : C.W.It y K Z = C.W.It y (fun i b => K i b - 7 / 8 * Z i b - (∑ e, (M e i (b ^^ e) + m e)) / 16) 0 +
      ∑ e, (1 * C.W.It (e :: y) (L e) (M e) + m e * C.W.t (e :: y) - C.W.A (e :: y) (L e · · + m e)) + ∑ e, ∑ i ∈ range nX, C.W.nu (e :: y) i * Z i e := by
    simp only [← Flw.It_aff, Flw.nu_cons]
    --> ⊢ C.W.It y K Z = … + ∑ x, ((C.W.It (x :: y) (fun i b => 1 * L x i b + m x) fun i b => 1 * M x i b + m x) - C.W.A (x :: y) fun x1 x2 => L x x1 x2 + m x) + (7 / 8 * C.W.A y Z + C.W.B y Z / 16)
    simp only [Flw.It, Flw.B_cons, one_mul, add_sub_cancel_left]
    --> ⊢ C.W.A y K + C.W.B y Z / 16 = (C.W.A y fun i b => …) + C.W.B y 0 / 16 + ∑ x, (C.W.A y fun i b => M x i (b ^^ x) + m x) / 16 + …
    simp only [Flw.A, Flw.B, Fintype.sum_bool, sum_div, mul_sum, ← sum_add_distrib, Pi.zero_apply]
    exact sum_congr rfl fun _ _ => by ring
  obtain ⟨n, e⟩ : ∃ n, reach C.c - v.length = n + 1 := Nat.exists_eq_add_one.2 (by omega)
  simp only [List.length_cons, ← Nat.sub_sub, e, Nat.add_sub_cancel, tree, Flw.G, Fintype.sum_bool, List.cons_append, Nat.cast_succ] at a D hR I ⊢
  --> a : ∀ (x : Bool), lam * (tree (C.W.G C.c (C.s y) y) n (true :: x :: v) + tree (C.W.G C.c (C.s y) y) n (false :: x :: v) - sn (C.s y) * C.W.It (x :: (v ++ y)) (L x) (M x) - a✝¹ x * C.W.t (x :: (v ++ y))) ≤ (1 + on0 C.c * (1 / 64 + ↑n / 1024)) * tree C.W.rr n (x :: (v ++ y)) + C.W.t (x :: (v ++ y)) * log (1 + X x y)
  --> D : C.W.t (true :: (v ++ y)) * (lam * (r - sn (C.s y) * d true) + log (1 + X true y)) + C.W.t (false :: (v ++ y)) * (lam * (r - sn (C.s y) * d false) + log (1 + X false y)) ≤ C.W.rr (v ++ y) + C.W.t (v ++ y) * log (1 + (o + (rexp (lam * (r + |d true|)) * (Qe (sf 0 (v ++ y)) true * X true y) + rexp (lam * (r + |d false|)) * (Qe (sf 0 (v ++ y)) false * X false y))))
  --> hR : lam * (-sn (C.s y) * C.W.It (v ++ y) (fun i b => K i b - 7 / 8 * Z i b - (M true i (b ^^ true) + m true + (M false i (b ^^ false) + m false)) / 16) 0 - ρ * C.W.t (v ++ y)) ≤ on0 C.c * (1 / 1024) * (C.W.rr (v ++ y) + (tree C.W.rr n (true :: (v ++ y)) + tree C.W.rr n (false :: (v ++ y))))
  --> ⊢ (long)
  have := on0_pos C.c
  --> this : 0 ≤ on0 C.c  ⊢ (long)
  linear_combination a true + a false + D + hR + lam * (hE true + hE false) - lam * sn (C.s y) * (I (v ++ y) + C.W.t (true :: (v ++ y)) * hd true + C.W.t (false :: (v ++ y)) * hd false) +
    lam * ρ * (C.W.t_cons C.H (v ++ y)).trans (Fintype.sum_bool _) + on0 C.c * (1 / 64 + n / 1024) * C.W.rr_pos C.H (C.len' k v)

end Ctx
end
end

section -- Up.Pass

/-! The integer arithmetic of one expansion. -/
noncomputable section
open Finset Real Numerics
set_option maxHeartbeats 200000

theorem unpad {p q : Prop} [Decidable (p ∨ nil 0 ≠ 1 ∨ q)] (a b : ℕ) : (if p ∨ nil 0 ≠ 1 ∨ q then a else b) = a := by simp [Numerics.nil]

theorem unpad' {p : Prop} [Decidable (p ∨ nil 0 ≠ 1)] (i j a b c : ℕ) :
    (if j < i ∨ j < i / 2 ∨ j < i / 4 then a else if p ∨ nil 0 ≠ 1 then c else b) = if j < i then a else c := if_congr (by omega) rfl (by simp [Numerics.nil])

def shut (x y : ℕ) : ℕ := x / 1073741824 % 4294967296 + 4294967296 * (y / 1073741824 % 4294967296)
def trm (G : ℕ → ℕ) (e j : ℕ) : ℕ := ent j / 4294967296 * lane e (G (ent j % 4294967296))
def trm' (G : ℕ → ℕ) (s c j e x : ℕ) : ℕ :=
  let a := if c < j then 0 else ent (s + j)
  if c < j then x else x + a / 4294967296 * lane e (if c < j then 0 else G (a % 4294967296))

def goon (G : ℕ → ℕ) (s c j x y : ℕ) : List ℕ → ℕ
  | [] => if c < j + 1 then shut x y else shut (x + ∑ k ∈ range (c - j), trm G 0 (s + (j + 1) + k)) (y + ∑ k ∈ range (c - j), trm G 1 (s + (j + 1) + k))
  | b :: n => if b = 0 then goon G s c (j + 1) (trm' G s c (j + 1) 0 x) (trm' G s c (j + 1) 1 y) n else
    if c < j + 1 then shut x y else goon G s c (j + 1) (x + trm G 0 (s + (j + 1))) (y + trm G 1 (s + (j + 1))) n

def rowN (n : List ℕ) (G : ℕ → ℕ) (z : ℕ) : ℕ :=
  let e := ent (z / 274877906944 + 0)
  let x b := 536870912 + 2147483648 * (z % 4294967296) + e / 4294967296 *
    lane b (if e % 4294967296 < 2147483648 then G (e % 2147483648) else 18446744073709551615 - G (e % 2147483648))
  goon G (z / 274877906944) (z / 4294967296 % 64) 0 (x 0) (x 1) n

def Pass (n : List ℕ) (F Z : ℕ → ℕ) (e dv cz du deg a b : ℕ) : Prop := ∀ i, F i =
  if i < nX then feeds e (Z (2 * i + 0)) (Z (2 * i + 1)) cz dv du else
    let y := rowN n (fun j => if j < i then F j else 9223372036854775808 * 2) (rs (i + if i < R then 0 else deg / 4294967296))
    if a + b = 0 then y else injects y a b i du deg

theorem goon_eq (G s c n j x y) : goon G s c j x y n =
    shut (x + ∑ k ∈ Ico j c, trm G 0 (s + (k + 1))) (y + ∑ k ∈ Ico j c, trm G 1 (s + (k + 1))) := by
  induction n generalizing j x y with (rw [goon]; by_cases h : j < c)
  | nil => first | rw [if_neg (by omega)]; simp only [sum_Ico_eq_sum_range, add_assoc, add_comm 1] | simp [not_lt.1 h]
  | cons b n ih => first | simp [ih, trm', trm, sum_eq_sum_Ico_succ_bot h, add_assoc, h.not_ge] | simp [ih, trm', not_lt.1 h, Nat.le_succ_of_le]

theorem lane_lt (e x) : lane e x < 4294967296 := by unfold lane; /-> ⊢ (if e = 0 then x % 4294967296 else x / 4294967296 % 4294967296) < 4294967296 -/ split <;> omega

theorem rounds (a : ℕ) {b : ℕ} {x : ℝ} (h : x + 1 / 2 = a / b) : |(a / b : ℕ) - x| ≤ 1 / 2 := by
  rw [abs_le]; /-> ⊢ -(1 / 2) ≤ ↑(a / b) - x ∧ ↑(a / b) - x ≤ 1 / 2 -/ constructor <;> linarith [div_le a b, div_ge a b]

theorem row_near (H : Facts) {r} (l : nX ≤ r) (h : r < R) (n) (F : ℕ → ℕ) (e : Bool) :
    |lane e.toNat (rowN n (fun j => if j < r then F j else 9223372036854775808 * 2) (rs r)) - Row (fun j => lane e.toNat (F j)) r| ≤ 1 / 2 := by
  obtain ⟨a, b, c⟩ := ((H⇂19).1 r h).resolve_left l.not_gt
  --> a : rs r % 4294967296 = 0;  b : rs r / 4294967296 % 64 + 1 = size r
  --> c : ∀ j < size r, ent (rs r / 274877906944 + j) / 4294967296 = co (st (3 * r) + j) ∧ ent (rs r / 274877906944 + j) % 4294967296 = dst (st (3 * r) + j)
  obtain ⟨s, d, -⟩ := (H⇂3 r h).resolve_left l.not_gt
  --> s : ∑ j ∈ range (size r), co (st (3 * r) + j) = 1073741824
  --> d : ∀ j < size r, dst (st (3 * r) + j) < min r N
  simp only [lt_min_iff] at d
  --> d : ∀ j < size r, dst (st (3 * r) + j) < r ∧ dst (st (3 * r) + j) < N
  have z : ent (rs r / 274877906944 + 0) % 4294967296 < 2147483648 := (c 0 (by omega)).2 ▸ (d 0 (by omega)).2.trans (H⇂19).2
  have S (e) : ∑ j ∈ range (size r), trm (fun j => if j < r then F j else 9223372036854775808 * 2) e (rs r / 274877906944 + j) =
      ∑ j ∈ range (size r), co (st (3 * r) + j) * lane e (F (dst (st (3 * r) + j))) := sum_congr rfl (by simp +contextual [trm, c, d])
  have B (e) : ∑ j ∈ range (size r), co (st (3 * r) + j) * lane e (F (dst (st (3 * r) + j))) ≤ 4294967295 * 1073741824 := by
    rw [← s, mul_sum]; /-> ⊢ … ≤ ∑ i ∈ range (size r), 4294967295 * co (st (3 * r) + i) -/ exact sum_le_sum fun j _ => by grw [mul_comm, Nat.le_of_lt_succ (lane_lt ..)]
  have T := S
  --> T : ∀ (e : ℕ), ∑ j ∈ range (size r), trm (fun j => if j < r then F j else 9223372036854775808 * 2) e (rs r / 274877906944 + j) = ∑ j ∈ range (size r), co (st (3 * r) + j) * lane e (F (dst (st (3 * r) + j)))
  conv at T => enter [e, 1]; rw [← b, sum_range_succ', add_comm, range_eq_Ico, trm]
  --> T : ∀ (e : ℕ), ent (rs r / 274877906944 + 0) / 4294967296 * lane e (if ent (rs r / 274877906944 + 0) % 4294967296 < r then F (ent (rs r / 274877906944 + 0) % 4294967296) else 9223372036854775808 * 2) + ∑ k ∈ Ico 0 (rs r / 4294967296 % 64), trm … e (rs r / 274877906944 + (k + 1)) = …
  simp only [rowN, goon_eq, if_pos z, a, show ent (rs r / 274877906944 + 0) % 2147483648 = ent (rs r / 274877906944 + 0) % 4294967296 by omega, add_assoc, T]
  --> ⊢ |↑(lane e.toNat (shut (536870912 + (2147483648 * 0 + ∑ j ∈ range (size r), co (st (3 * r) + j) * lane 0 (F (dst (st (3 * r) + j))))) (536870912 + (2147483648 * 0 + ∑ j ∈ range (size r), co (st (3 * r) + j) * lane 1 (F (dst (st (3 * r) + j))))))) - …| ≤ 1 / 2
  have this {x : ℕ → ℕ} (h : ∀ e, x e ≤ 4294967295 * 1073741824) :
      lane e.toNat (shut (536870912 + (2147483648 * 0 + x 0)) (536870912 + (2147483648 * 0 + x 1))) = (536870912 + x e.toNat) / 1073741824 := by
    have a := h 0; have b := h 1; clear * - a b; /-> a : x 0 ≤ 4294967295 * 1073741824;  b : x 1 ≤ 4294967295 * 1073741824 -/ cases e <;> simp [lane, shut] <;> omega
  rw [this B]
  --> ⊢ |↑((536870912 + ∑ j ∈ range (size r), co (st (3 * r) + j) * lane e.toNat (F (dst (st (3 * r) + j)))) / 1073741824) - …| ≤ 1 / 2
  exact rounds _ (by simp only [Row, div_mul_eq_mul_div, ← sum_div]; push_cast; /-> ⊢ (∑ i ∈ range (size r), ↑(co (st (3 * r) + i)) * ↑(lane e.toNat (F (dst (st (3 * r) + i))))) / 1073741824 + 1 / 2 = (536870912 + ∑ x ∈ range (size r), ↑(co (st (3 * r) + x)) * ↑(lane e.toNat (F (dst (st (3 * r) + x))))) / 1073741824 -/ ring)

theorem sane_pack {a : ℕ → ℕ} {b c} (h : sane (pack ((a 0 - b) / c) ((a 1 - b) / c)) = 1) (e : Bool) {x : ℝ} (k : x + 1 / 2 = (a e.toNat - b) / c) :
    |lane e.toNat (pack ((a 0 - b) / c) ((a 1 - b) / c)) - x| ≤ 1 / 2 := by
  have this (a : ℕ → ℕ) (h : sane (pack (a 0) (a 1)) = 1) : lane e.toNat (pack (a 0) (a 1)) = a e.toNat ∧ 0 < a e.toNat := by
    replace h := (ite_ne_right_iff.1 (h.trans_ne one_ne_zero)).1
    --> h : 0 < lane 0 (pack (a 0) (a 1)) ∧ lane 0 (pack (a 0) (a 1)) < 4294967295 ∧ 0 < lane 1 (pack (a 0) (a 1)) ∧ lane 1 (pack (a 0) (a 1)) < 4294967295
    cases e <;> simp only [lane, pack, one_ne_zero, reduceIte, Bool.toNat_true, Bool.toNat_false] at h ⊢ <;> omega
  obtain ⟨p, q⟩ := this (fun e => (a e - b) / c) h
  --> p : lane e.toNat (pack ((a 0 - b) / c) ((a 1 - b) / c)) = (a e.toNat - b) / c
  --> q : 0 < (a e.toNat - b) / c
  rw [p]; /-> ⊢ |↑((a e.toNat - b) / c) - x| ≤ 1 / 2 -/ exact rounds _ (by rwa [Nat.cast_sub (by simp at q; /-> q : 0 < c ∧ c ≤ a e.toNat - b  ⊢ b ≤ a e.toNat -/ omega)])

def vec (n dv cz e : ℕ) (K : ℕ → ℕ) : Vec := fun i b => ulp n dv * (lane e (K (2 * i + b.toNat)) - cz)
theorem ulp_pos (n dv) : 0 ≤ ulp n dv := by unfold ulp; /-> ⊢ 0 ≤ ↑dv * (8 / 7) ^ n / 288230376151711744 -/ positivity

theorem Pass.near {k F Z e dv cz du deg} {a : ℕ → ℕ} (P : Pass k F Z e dv cz du deg (a 0) (a 1)) (H : Facts) (p : 0 < du)
    (s : ∀ r < if a 0 + a 1 = 0 then nX else R, sane (F r) = 1) (W : Flw) (n b y) :
    |W.A y (vec (n + 1) du 2147483648 b.toNat fun j => F (N + j)) - ∑ i ∈ range nX, W.nu y i * vec n dv cz e Z i b - W.J y (inj (n + 1) (a b.toNat))| ≤
      ulp (n + 1) du * dD * W.t y := by
  have u := ulp_pos (n + 1) du
  --> u : 0 ≤ ulp (n + 1) du
  have m {x y c d} (h : |x| ≤ c) (e : y = ulp (n + 1) du * x) (k : d = ulp (n + 1) du * c := by ring) : |y| ≤ d := by grw [e, k, abs_mul, h, abs_of_nonneg u]
  refine W.extend H (F := fun r => ulp (n + 1) du * (lane b.toNat (F r) - (2147483648 : ℕ))) u (fun r h => ?_) y
  --> r : ℕ;  h : r < R
  --> ⊢ |ulp (n + 1) du * (↑(lane b.toNat (F r)) - ↑2147483648) - if r < nX then vec n dv cz e Z r b else inj (n + 1) (a b.toNat) r + Row (fun r => ulp (n + 1) du * (↑(lane b.toNat (F r)) - ↑2147483648)) r| ≤ if r < nX then ulp (n + 1) du / 2 else ulp (n + 1) du
  by_cases l : r < nX <;> simp only [l, reduceIte]
  --> l : r < nX
  --> ⊢ |ulp (n + 1) du * (↑(lane b.toNat (F r)) - ↑2147483648) - vec n dv cz e Z r b| ≤ ulp (n + 1) du / 2
  · specialize s r (by split <;> omega)
    --> s : sane (F r) = 1
    rw [P, if_pos l] at s ⊢
    --> s : sane (feeds e (Z (2 * r + 0)) (Z (2 * r + 1)) cz dv du) = 1
    --> ⊢ |ulp (n + 1) du * (↑(lane b.toNat (feeds e (Z (2 * r + 0)) (Z (2 * r + 1)) cz dv du)) - ↑2147483648) - vec n dv cz e Z r b| ≤ ulp (n + 1) du / 2
    refine m (sane_pack (a := fun b => 7 * dv * lane e (Z (2 * r + b)) + 17179869188 * du) s b (sub_add_cancel ..)) ?_
    --> ⊢ … = ulp (n + 1) du * (↑(lane b.toNat (pack ((7 * dv * lane e (Z (2 * r + 0)) + 17179869188 * du - 7 * dv * cz) / (8 * du)) ((7 * dv * lane e (Z (2 * r + 1)) + 17179869188 * du - 7 * dv * cz) / (8 * du)))) - ((↑(7 * dv * lane e (Z (2 * r + b.toNat)) + 17179869188 * du) - ↑(7 * dv * cz)) / ↑(8 * du) - 1 / 2))
    simp only [feeds, feed, vec, ulp]; push_cast; field
  --> l : ¬r < nX  ⊢ |… - (inj (n + 1) (a b.toNat) r + …)| ≤ ulp (n + 1) du
  have n := row_near H (not_lt.1 l) h k F b
  --> u : 0 ≤ ulp (n✝ + 1) du
  --> m : ∀ {x y c d : ℝ}, |x| ≤ c → y = ulp (n✝ + 1) du * x → autoParam (d = ulp (n✝ + 1) du * c) near._auto_1_1 → |y| ≤ d
  --> n : |↑(lane b.toNat (rowN k (fun j => if j < r then F j else 9223372036854775808 * 2) (rs r))) - Row (fun j => ↑(lane b.toNat (F j))) r| ≤ 1 / 2
  --> ⊢ |ulp (n✝ + 1) du * … - (inj (n✝ + 1) (a b.toNat) r + Row (fun r => ulp (n✝ + 1) du * …) r)| ≤ ulp (n✝ + 1) du
  simp only [mul_sub, sub_eq_add_neg (_ * _), Row_lin, Row_const H (not_lt.1 l) h]
  --> ⊢ |ulp (n✝ + 1) du * ↑(lane b.toNat (F r)) + -(ulp (n✝ + 1) du * ↑2147483648) - (inj (n✝ + 1) (a b.toNat) r + (ulp (n✝ + 1) du * Row (fun j => ↑(lane b.toNat (F j))) r + -(ulp (n✝ + 1) du * ↑2147483648)))| ≤ ulp (n✝ + 1) du
  specialize s r
  --> s : (r < if a 0 + a 1 = 0 then nX else R) → sane (F r) = 1
  simp only [P r, l, h, reduceIte, add_zero, injects] at s ⊢
  --> s : … → sane (if a 0 + a 1 = 0 then rowN k (fun j => if j < r then F j else 9223372036854775808 * 2) (rs r) else pack (inject (lane 0 (rowN k (fun j => if j < r then F j else 9223372036854775808 * 2) (rs r))) (a 0) r du) (inject (lane 1 (rowN k (fun j => if j < r then F j else 9223372036854775808 * 2) (rs r))) (a 1) r du)) = 1
  --> ⊢ |ulp (n✝ + 1) du * ↑(lane b.toNat (if a 0 + a 1 = 0 then rowN k (fun j => if j < r then F j else 9223372036854775808 * 2) (rs r) else pack (inject (lane 0 (rowN k (fun j => if j < r then F j else 9223372036854775808 * 2) (rs r))) (a 0) r du) (inject (lane 1 (rowN k (fun j => if j < r then F j else 9223372036854775808 * 2) (rs r))) (a 1) r du))) + -(ulp (n✝ + 1) du * ↑2147483648) - …| ≤ ulp (n✝ + 1) du
  generalize rowN .. = y at *
  --> y : ℕ;  n : |↑(lane b.toNat y) - Row (fun j => ↑(lane b.toNat (F j))) r| ≤ 1 / 2
  --> s : … → sane (if a 0 + a 1 = 0 then y else pack (inject (lane 0 y) (a 0) r du) (inject (lane 1 y) (a 1) r du)) = 1
  --> ⊢ |ulp (n✝ + 1) du * ↑(lane b.toNat (if a 0 + a 1 = 0 then y else pack (inject (lane 0 y) (a 0) r du) (inject (lane 1 y) (a 1) r du))) + -(ulp (n✝ + 1) du * ↑2147483648) - …| ≤ ulp (n✝ + 1) du
  split_ifs at s ⊢ with z
  --> z : a 0 + a 1 = 0;  s : r < nX → sane y = 1
  --> ⊢ |ulp (n✝ + 1) du * ↑(lane b.toNat y) + -(ulp (n✝ + 1) du * ↑2147483648) - …| ≤ ulp (n✝ + 1) du
  · refine m (n.trans (half_le_self zero_le_one)) ?_
    --> ⊢ … = ulp (n✝ + 1) du * (↑(lane b.toNat y) - Row (fun j => ↑(lane b.toNat (F j))) r)
    rw [show a b.toNat = 0 by cases b <;> simp <;> omega, inj, cf_zero H (by omega)]; /-> ⊢ … - (ulp (n✝ + 1) 64 * 0 + …) = … -/ ring
  --> z : ¬a 0 + a 1 = 0
  --> s : r < R → sane (pack (inject (lane 0 y) (a 0) r du) (inject (lane 1 y) (a 1) r du)) = 1
  --> ⊢ |ulp (n✝ + 1) du * ↑(lane b.toNat (pack (inject (lane 0 y) (a 0) r du) (inject (lane 1 y) (a 1) r du))) + -(ulp (n✝ + 1) du * ↑2147483648) - …| ≤ ulp (n✝ + 1) du
  refine m ((abs_add_le ..).trans (add_le_add n (sane_pack (a := fun b => 128 * coef (a b) (r - nX) + (2 * lane b y + 1) * du) (s h) b (sub_add_cancel ..)))) ?_
  --> ⊢ … = ulp (n✝ + 1) du * (↑(lane b.toNat y) - Row (fun j => ↑(lane b.toNat (F j))) r + (↑(lane b.toNat (pack ((128 * coef (a 0) (r - nX) + (2 * lane 0 y + 1) * du - 14123288431433875456) / (2 * du)) ((128 * coef (a 1) (r - nX) + (2 * lane 1 y + 1) * du - 14123288431433875456) / (2 * du)))) - ((↑(128 * coef (a b.toNat) (r - nX) + (2 * lane b.toNat y + 1) * du) - ↑14123288431433875456) / ↑(2 * du) - 1 / 2)))
  simp only [inject, inj, cf, ulp]; push_cast; field

def Scan (M X K Z K' Z' : ℕ → ℕ) (e dv cz du : ℕ) : Prop := ∀ i,
  M i = far (if i = 0 then 281470681808895 else M (i - 1)) (K' (2 * i + 0)) (K' (2 * i + 1)) (Z' (2 * i + 0)) (Z' (2 * i + 1)) ∧
  X i = scan e cz dv du (if i = 0 then 0 else X (i - 1)) (Z' (2 * i + 0)) (Z' (2 * i + 1)) (K (2 * i + 0)) (K (2 * i + 1)) (Z (2 * i + 0)) (Z (2 * i + 1))

def Holds (e m x : ℕ) : Prop := fld (2 * e) m ≤ fld (2 * e + 1) x ∧ fld (2 * e + 1) x ≤ fld (2 * e + 1) m

theorem holds_far {e : Bool} {m x a b c d} (h : Holds e.toNat m x ∨ x = a ∨ x = b ∨ x = c ∨ x = d) : Holds e.toNat (far m a b c d) x := by
  have f (a b c d k : ℕ) (h : a < 65536 ∧ b < 65536 ∧ c < 65536 ∧ d < 65536) : fld k (1 * a + 65536 * b + 4294967296 * c + 281474976710656 * d) =
      if k = 0 then a else if k = 1 then b else if k = 2 then c else d := by clear * - h; unfold fld; /-> ⊢ (if k = 0 then 1 * a + 65536 * b + 4294967296 * c + 281474976710656 * d else if k = 1 then … / 65536 else if k = 2 then (1 * a + 65536 * b + 4294967296 * c + 281474976710656 * d) / 4294967296 else (1 * a + 65536 * b + 4294967296 * c + 281474976710656 * d) / 281474976710656) % 65536 = … -/ split_ifs <;> omega
  rw [Holds, far, f, f]
  · clear f
    cases e <;> simp only [Holds, fld, Bool.toNat_true, Bool.toNat_false, Nat.reduceMul, Nat.reduceAdd, Nat.reduceEqDiff, reduceIte, Nat.div_one, min_le_iff, le_max_iff] at h ⊢ <;>
      obtain h | h | h | h | h := h <;> simp only [h, le_refl, true_or, or_true, and_self]
  all_goals simp [Nat.mod_lt]

variable {M X K Z K' Z' : ℕ → ℕ} {e dv cz du cc i j : ℕ} (S : Scan M X K Z K' Z' e dv cz du) (h : i ≤ j)
include S h

theorem Scan.le (b : Bool) : miss cz dv du (lane e (K (2 * i + b.toNat))) (lane e (Z (2 * i + b.toNat))) (lane 0 (Z' (2 * i + b.toNat)) + lane 1 (Z' (2 * i + (!b).toNat))) ≤ X j := by
  induction j, h using Nat.le_induction with rw [(S _).2, scan]
  --> ⊢ … ≤ max (if i = 0 then 0 else X (i - 1)) (max (miss cz dv du (lane e (K (2 * i + 0))) (lane e (Z (2 * i + 0))) (lane 0 (Z' (2 * i + 0)) + lane 1 (Z' (2 * i + 1)))) (miss cz dv du (lane e (K (2 * i + 1))) (lane e (Z (2 * i + 1))) (lane 0 (Z' (2 * i + 1)) + lane 1 (Z' (2 * i + 0)))))
  | base => cases b <;> simp
  --> ih : miss cz dv du (lane e (K (2 * i + b.toNat))) (lane e (Z (2 * i + b.toNat))) (lane 0 (Z' (2 * i + b.toNat)) + lane 1 (Z' (2 * i + (!b).toNat))) ≤ X j
  --> ⊢ … ≤ max (if j + 1 = 0 then 0 else X (j + 1 - 1)) (max (miss cz dv du (lane e (K (2 * (j + 1) + 0))) (lane e (Z (2 * (j + 1) + 0))) (lane 0 (Z' (2 * (j + 1) + 0)) + lane 1 (Z' (2 * (j + 1) + 1)))) (miss cz dv du (lane e (K (2 * (j + 1) + 1))) (lane e (Z (2 * (j + 1) + 1))) (lane 0 (Z' (2 * (j + 1) + 1)) + lane 1 (Z' (2 * (j + 1) + 0)))))
  | succ j _ ih => simp [ih]

theorem Scan.far (n) (a b s : Bool) {V} (k : V = K' ∨ V = Z') :
    -sn s * vec n du (lane a.toNat cc) a.toNat V i b ≤ ulp n du / 4 * field (2 * a.toNat + s.toNat) cc du (M j) (X j) := by
  have l : Holds a.toNat (M j) (V (2 * i + b.toNat)) := by
    induction j, h using Nat.le_induction with (rw [(S _).1]; apply holds_far)
    --> ⊢ Holds a.toNat (if i = 0 then 281470681808895 else M (i - 1)) (V (2 * i + b.toNat)) ∨ V (2 * i + b.toNat) = K' (2 * i + 0) ∨ V (2 * i + b.toNat) = K' (2 * i + 1) ∨ V (2 * i + b.toNat) = Z' (2 * i + 0) ∨ V (2 * i + b.toNat) = Z' (2 * i + 1)
    | base => cases b <;> obtain rfl | rfl := k <;> simp
    --> ih : Holds a.toNat (M j) (V (2 * i + b.toNat))
    --> ⊢ Holds a.toNat (if j + 1 = 0 then 281470681808895 else M (j + 1 - 1)) (V (2 * i + b.toNat)) ∨ V (2 * i + b.toNat) = K' (2 * (j + 1) + 0) ∨ V (2 * i + b.toNat) = K' (2 * (j + 1) + 1) ∨ V (2 * i + b.toNat) = Z' (2 * (j + 1) + 0) ∨ V (2 * i + b.toNat) = Z' (2 * (j + 1) + 1)
    | succ j _ ih => simp [ih]
  have u := ulp_pos n du
  --> u : 0 ≤ ulp n du
  have f (x) : fld (2 * a.toNat + 1) x = lane a.toNat x / 65536 := by clear * -; cases a <;> simp [fld, lane] <;> omega
  rw [Holds, f] at l
  --> l : fld (2 * a.toNat) (M j) ≤ lane a.toNat (V (2 * i + b.toNat)) / 65536 ∧ lane a.toNat (V (2 * i + b.toNat)) / 65536 ≤ fld (2 * a.toNat + 1) (M j)
  have := a.toNat_lt; have := s.toNat_lt
  --> this✝ : a.toNat < 2;  this : s.toNat < 2
  rw [vec, mul_left_comm, mul_comm_div, field, if_neg (by omega), show (2 * a.toNat + s.toNat) / 2 = a.toNat by omega]
  --> ⊢ ulp n du * (-sn s * (↑(lane a.toNat (V (2 * i + b.toNat))) - ↑(lane a.toNat cc))) ≤ ulp n du * (↑(4 * if (2 * a.toNat + s.toNat) % 2 = 0 then lane a.toNat cc - 65536 * fld (2 * a.toNat + s.toNat) (M j) else 65536 * (1 + fld (2 * a.toNat + s.toNat) (M j)) - lane a.toNat cc) / 4)
  gcongr
  --> ⊢ -sn s * … ≤ … / 4
  generalize lane _ (V _) = x, lane _ cc = c at *
  --> x c : ℕ;  l : fld (2 * a.toNat) (M j) ≤ x / 65536 ∧ x / 65536 ≤ fld (2 * a.toNat + 1) (M j)
  --> ⊢ -sn s * (↑x - ↑c) ≤ ↑(4 * if (2 * a.toNat + s.toNat) % 2 = 0 then c - … else … - c) / 4
  clear * - l; cases s <;> simp <;> norm_cast <;> omega

theorem Scan.miss (p : 0 < du) (n b) : |vec n dv cz e K i b - 7 / 8 * vec n dv cz e Z i b - (∑ a, vec (n + 1) du 2147483648 a.toNat Z' i (b ^^ a)) / 16| ≤
    ulp (n + 1) du / 4 * field 4 cc du (M j) (X j) := by
  have u := ulp_pos (n + 1) du
  --> u : 0 ≤ ulp (n + 1) du
  grw [field, if_pos rfl, ← S.le h b, Nat.cast_succ, ← div_ge, sub_add_cancel, Numerics.miss]
  simp only [Nat.cast_sub min_le_max, Nat.cast_max, Nat.cast_min, max_sub_min_eq_abs', one_mul]
  --> ⊢ … ≤ ulp (n + 1) du / 4 * (|↑(56 * dv * lane e (K (2 * i + b.toNat)) + 17179869184 * du) - ↑(7 * dv * (7 * lane e (Z (2 * i + b.toNat)) + cz) + 4 * du * (lane 0 (Z' (2 * i + b.toNat)) + lane 1 (Z' (2 * i + (!b).toNat))))| / ↑(16 * du))
  rw [← abs_of_nonneg (a := ulp _ _ / 4) (by positivity), ← Nat.abs_cast (16 * du), ← abs_div, ← abs_mul]
  --> ⊢ … ≤ |ulp (n + 1) du / 4 * ((… - …) / ↑(16 * du))|
  refine (congrArg _ ?_).le
  --> ⊢ vec n dv cz e K i b - 7 / 8 * vec n dv cz e Z i b - (∑ a, vec (n + 1) du 2147483648 a.toNat Z' i (b ^^ a)) / 16 = ulp (n + 1) du / 4 * ((↑(56 * dv * lane e (K (2 * i + b.toNat)) + 17179869184 * du) - ↑(7 * dv * (7 * lane e (Z (2 * i + b.toNat)) + cz) + 4 * du * (lane 0 (Z' (2 * i + b.toNat)) + lane 1 (Z' (2 * i + (!b).toNat))))) / ↑(16 * du))
  simp [vec, ulp]; field

-- Left out here: 14 repetitive declarations (Ex, const, pos, …, markov).
end
noncomputable section
open Finset Real Numerics Chance MeasureTheory

theorem Ex.ind {s} (m : MeasurableSet s) : Ex (s.indicator 1) (law.real s) :=
  ⟨_, measurable_one.indicator m, (integrable_const 1).indicator m, fun d => by by_cases e : d ∈ s <;> simp [e], (integral_indicator_one m).le⟩

theorem Ex.coin {f g a b t w h B} (x : Ex f a) (y : Ex g b) (p : 0 ≤ w * h * B) (l : w * h * B ≤ t) :
    Ex (fun d => if coin d t w h B = 1 then f (Chance.part d 1) else g (Chance.part d 1)) (w * h * B / t * a + (1 - w * h * B / t) * b) := by
  have q := div_le_one_of_le₀ l (p.trans l)
  --> q : w * h * B / t ≤ 1
  replace p := div_nonneg p (p.trans l)
  --> p : 0 ≤ w * h * B / t
  unfold Numerics.coin
  --> ⊢ Ex (fun d => if (if uniform (Chance.part d 0) 0 < w * h * B / t then 1 else 0) = 1 then f (Chance.part d 1) else g (Chance.part d 1)) …
  generalize w * h * B / t = c at *
  --> c : ℝ;  q : c ≤ 1;  p : 0 ≤ c
  --> ⊢ Ex (fun d => if (if uniform (Chance.part d 0) 0 < c then 1 else 0) = 1 then f (Chance.part d 1) else g (Chance.part d 1)) (c * a + (1 - c) * b)
  have m : MeasurableSet {d | uniform d 0 < c} := measurable_uniform 0 measurableSet_Iio
  have e : law.real {d | uniform d 0 < c} = c := … (left out)
    --> ⊢ (volume.restrict (Set.Icc 0 1)).real (Set.Iio c) = c
    simp [← restrict_Ico_eq_restrict_Icc, Set.inter_comm, p, q]
  refine (((ind m).two x one_ne_zero).add ((ind m.compl).two y one_ne_zero)).congr (fun d => ?_) (by simp [probReal_compl_eq_one_sub m, e])
  --> d : Draw
  --> ⊢ (if … then f (Chance.part d 1) else g (Chance.part d 1)) = {d | uniform d 0 < c}.indicator 1 (Chance.part d 0) * f (Chance.part d 1) + {d | uniform d 0 < c}ᶜ.indicator 1 (Chance.part d 0) * g (Chance.part d 1)
  by_cases k : uniform (Chance.part d 0) 0 < c <;> simp [k, -not_lt]

def Est (G : ℝ → Prop) (f : Draw → ℝ) (w v : ℝ) : Prop := ∃ c, Ex f c ∧ (c ≠ 0 → ∃ x, G x ∧ c ≤ max (1 - w * x) (exp (-(v * x))))

theorem max_exp (x) : max (1 - x) (exp (-x)) = exp (-x) := max_eq_right (one_sub_le_exp_neg x)

structure Kid (G : ℝ → Prop) (f : Draw → ℝ → ℝ → ℝ) (i : ℕ) (B h : ℝ) : Prop where
  est {w v} : 0 ≤ w → 0 ≤ v → Est G (f · w v) w v
  pos {x} : G x → 0 ≤ x
  prior : i = 0 → G B
  hB : 0 < B
  hh : 0 ≤ h

abbrev lin' (f : Draw → ℝ → ℝ → ℝ) (B t : ℝ) (d : Draw) : ℝ := f (part d 1) (t / B) (steep t B)
abbrev one' (f : Draw → ℝ → ℝ → ℝ) (i : ℕ) (B h v : ℝ) (d : Draw) : ℝ :=
  if i ≠ 0 ∨ spare tau v h B < 0 then f d (v * h) (v * h) else if coin d tau v h B = 1 then lin' f B tau d else 1

namespace Kid
variable {G : ℝ → Prop} {f : Draw → ℝ → ℝ → ℝ} {i : ℕ} {B h : ℝ} (k : Kid G f i B h)
include k

theorem lin (n : i = 0) {t} (p : 0 < t) (l : t < 1) : ∃ x, G x ∧ Ex (f · (t / B) (steep t B)) (1 - t / B * x) := by
  have b := k.hB
  --> b : 0 < B
  have s : 0 ≤ steep t B := div_nonneg (neg_nonneg.2 (log_nonpos (by linarith) (by linarith))) b.le
  obtain ⟨c, e, z⟩ := k.est (div_pos p b).le s
  --> c : ℝ;  e : Ex (fun x => f x (t / B) (steep t B)) c
  --> z : c ≠ 0 → ∃ x, G x ∧ c ≤ max (1 - t / B * x) (rexp (-(steep t B * x)))
  by_cases o : c = 0; /-> o : c = 0 -/ · exact ⟨B, (k.prior n), e.le (by simp [o, b.ne', l.le])⟩
  --> o : ¬c = 0
  obtain ⟨x, g, z⟩ := z o
  --> x : ℝ;  g : G x;  z : c ≤ max (1 - t / B * x) (rexp (-(steep t B * x)))
  have g : G (min x B) := min_rec' _ g (k.prior n)
  refine ⟨_, g, e.le (le_trans (by grw [z, min_le_left]) (max_le le_rfl (?_ : exp (-(steep t B * min x B)) ≤ _)))⟩
  --> ⊢ rexp (-(steep t B * min x B)) ≤ 1 - t / B * min x B
  have := rpow_one_add_le_one_add_mul_self (neg_le_neg l.le) (div_nonneg (k.pos g) b.le) (div_le_one_of_le₀ (by simp) b.le)
  --> this : (1 + -t) ^ (min x B / B) ≤ 1 + min x B / B * -t
  rw [← sub_eq_add_neg, rpow_def_of_pos (by linarith)] at this
  --> this : rexp (log (1 - t) * (min x B / B)) ≤ 1 + min x B / B * -t
  rw [steep]; ring_nf at this ⊢; /-> this : rexp (log (1 - t) * min x B * B⁻¹) ≤ 1 - t * min x B * B⁻¹  ⊢ rexp (log (1 - t) * min x B * B⁻¹) ≤ 1 - t * min x B * B⁻¹ -/ linarith

theorem one (p : 0 < tau) (l : tau < 1) {v} (z : 0 ≤ v) : Est G (one' f i B h v) (v * h) (v * h) := by
  have b := k.hB
  --> b : 0 < B
  replace z := mul_nonneg z k.hh
  --> z : 0 ≤ v * h
  unfold one'; split_ifs with c; /-> c : i ≠ 0 ∨ spare tau v h B < 0  ⊢ Est G (fun d => f d (v * h) (v * h)) (v * h) (v * h) -/ · exact k.est z z
  --> c : ¬(i ≠ 0 ∨ spare tau v h B < 0)
  --> ⊢ Est G (fun d => if coin d tau v h B = 1 then lin' f B tau d else 1) (v * h) (v * h)
  simp [spare] at c
  --> c : i = 0 ∧ v * h * B ≤ tau
  obtain ⟨x, g, e⟩ := k.lin c.1 p l
  --> x : ℝ;  g : G x;  e : Ex (fun x => f x (tau / B) (steep tau B)) (1 - tau / B * x)
  exact ⟨_, e.coin (.const zero_le_one) (by positivity) c.2, fun _ => ⟨x, g, le_max_of_le_left (le_of_eq (by field))⟩⟩

theorem two {G' f' i' B' h'} (k' : Kid G' f' i' B' h') (p : 0 < tau) (l : tau < 1) {w v o} (hw : 0 ≤ w) (hv : 0 ≤ v) {P : ℝ → Prop}
    (c : ∀ {x y}, G x → G' y → P (o + h * x + h' * y)) : let t := mode (i + i') w o h B h' B'
    Est P (fun d => if t = 0 then both v o (one' f i B h v (part d 0)) (one' f' i' B' h' v (part d 1)) else
      if coin d t w h B = 1 then lin' f B t d else if coin (part d 1) (spare t w h B) w h' B' = 1 then lin' f' B' t (part d 1) else
        pay t w o (spare (spare t w h B) w h' B')) w v := by
  intro t; split_ifs with z
  --> t : ℝ;  z : t = 0
  --> ⊢ Est P (fun d => both v o (one' f i B h v (part d 0)) (one' f' i' B' h' v (part d 1))) w v
  · obtain ⟨a, e, x⟩ := k.one p l hv
    --> a : ℝ;  e : Ex (one' f i B h v) a
    --> x : a ≠ 0 → ∃ x, G x ∧ a ≤ max (1 - v * h * x) (rexp (-(v * h * x)))
    obtain ⟨b, e', y⟩ := k'.one p l hv
    --> b : ℝ;  e' : Ex (one' f' i' B' h' v) b
    --> y : b ≠ 0 → ∃ x, G' x ∧ b ≤ max (1 - v * h' * x) (rexp (-(v * h' * x)))
    refine ⟨_, (e.two e' one_ne_zero).mul (exp_nonneg _), fun z => ?_⟩
    --> z : rexp (-(v * o)) * (a * b) ≠ 0
    --> ⊢ ∃ x, P x ∧ rexp (-(v * o)) * (a * b) ≤ max (1 - w * x) (rexp (-(v * x)))
    simp at z
    --> z : ¬a = 0 ∧ ¬b = 0
    obtain ⟨x, g, s⟩ := x z.1
    --> x : ℝ;  g : G x;  s : a ≤ max (1 - v * h * x) (rexp (-(v * h * x)))
    obtain ⟨y, g', s'⟩ := y z.2
    --> y : ℝ;  g' : G' y;  s' : b ≤ max (1 - v * h' * y) (rexp (-(v * h' * y)))
    have := e'.pos
    --> this : 0 ≤ b
    exact ⟨_, c g g', le_max_of_le_right (by grw [s, s']; simp [max_exp, ← exp_add]; /-> ⊢ -(v * h * x) + -(v * h' * y) + v * (o + h * x + h' * y) ≤ v * o -/ linarith)⟩
  --> t : ℝ;  z : ¬t = 0  ⊢ Est P (fun d => …) w v
  obtain ⟨a, -⟩ := ite_ne_right_iff.1 z
  --> a : i + i' = 0 ∧ target (w * h * B + w * h' * B') < 0.95 ∧ 2 * (w * o) < 1 - (w * h * B + w * h' * B') / target (w * h * B + w * h' * B')
  have e : t = target _ := if_pos a
  --> e : t = target (w * h * B + w * h' * B')
  rw [← e, Nat.add_eq_zero_iff] at a
  --> a : (i = 0 ∧ i' = 0) ∧ t < 0.95 ∧ 2 * (w * o) < 1 - (w * h * B + w * h' * B') / t
  obtain ⟨⟨i, i'⟩, l, a⟩ := a
  --> k : Kid G f i✝ B h;  k' : Kid G' f' i'✝ B' h';  i : i✝ = 0;  i' : i'✝ = 0;  l : t < 0.95
  --> a : 2 * (w * o) < 1 - (w * h * B + w * h' * B') / t
  obtain ⟨q, m⟩ := max_le_iff.1 e.ge
  --> q : tau ≤ t;  m : (w * h * B + w * h' * B') * 1.02 ≤ t
  clear e; clear_value t
  replace p := p.trans_le q
  --> p : 0 < t
  obtain ⟨x, g, e⟩ := k.lin i p (by linarith)
  --> x : ℝ;  g : G x;  e : Ex (fun x => f x (t / B) (steep t B)) (1 - t / B * x)
  obtain ⟨y, g', e'⟩ := k'.lin i' p (by linarith)
  --> y : ℝ;  g' : G' y;  e' : Ex (fun x => f' x (t / B') (steep t B')) (1 - t / B' * y)
  obtain ⟨-, -, -, b, _⟩ := k
  --> b : 0 < B;  hh✝ : 0 ≤ h
  obtain ⟨-, -, -, b', _⟩ := k'
  --> b' : 0 < B';  hh✝ : 0 ≤ h'
  have u : 0 ≤ w * h * B := by positivity
  have u' : 0 ≤ w * h' * B' := by positivity
  have s : 0 < t - w * h * B - w * h' * B' := by linarith
  have s' : 0 < t - w * h * B := by linarith
  refine ⟨_, e.coin (e'.coin (.const ?_) u' (sub_pos.1 s).le) u (by linarith), fun _ => ⟨_, c g g', le_max_of_le_left (le_of_eq ?_)⟩⟩ <;> simp only [pay, spare]
  --> ⊢ 0 ≤ 1 - w * o * t / (t - w * h * B - w * h' * B')
  · field_simp at a ⊢; /-> a : 2 * w * o * t < t - w * (h * B + h' * B')  ⊢ 0 * (t - w * h * B - w * h' * B') ≤ t - w * h * B - w * h' * B' - w * o * t -/ linarith
  --> x✝ : w * h * B / t * (1 - t / B * x) + (1 - w * h * B / t) * (w * h' * B' / (t - w * h * B) * (1 - t / B' * y) + (1 - w * h' * B' / (t - w * h * B)) * pay t w o (spare (spare t w h B) w h' B')) ≠ 0
  --> ⊢ w * h * B / t * (1 - t / B * x) + (1 - w * h * B / t) * (w * h' * B' / (t - w * h * B) * (1 - t / B' * y) + (1 - w * h' * B' / (t - w * h * B)) * (1 - w * o * t / (t - w * h * B - w * h' * B'))) = 1 - w * (o + h * x + h' * y)
  · field

-- Left out here: 7 repetitive declarations (Implies', appVars, rebind, …, _aux_Proof___elabRules_tacticNest__By__1).
end Kid
end
noncomputable section
open Finset Real Numerics Chance

def Lv' (K Z : ℕ → ℕ) (c n x e dv cz : ℕ) (q w v : ℝ) (f : Draw → ℝ) : Prop := ∀ (C : Ctx) u, c = C.c → n = u.length → x = enc u →
  C.Mass u q → 0 ≤ w → 0 ≤ v → Est (C.Good u (vec n dv cz e K) (vec n dv cz e Z) 0) f w v

abbrev Lv (_ : ℕ) (K Z : ℕ → ℕ) (_ : Draw) (c n x e dv cz _ _ : ℕ) := Lv' K Z c n x e dv cz

theorem Lv.zero {K Z c n x e dv cz q w v} : Lv' K Z c n x e dv cz q w v fun _ => 0 := fun _ _ _ _ _ _ _ _ => ⟨0, .const le_rfl, by simp⟩

theorem Lv.succ {F M X K Z c n x e dv cz du deg q w v cc k} {f : Draw → ℕ → ℕ → ℕ → ℕ → ℕ → ℕ → ℕ → ℕ → ℝ → ℝ → ℝ → ℝ}
    (ih : ∀ c n x e dv cz du g q w v, Lv' (fun j => F (N + j)) (fun j => F (deg % 4294967296 + j)) c n x e dv cz q w v (f · c n x e dv cz du g q w v))
    (P : ∃ m, Pass m F Z e dv cz du deg (node c (push n x 0)) (node c (push n x 1)))
    (S : Scan M X K Z (fun j => F (N + j)) (fun j => F (deg % 4294967296 + j)) e dv cz du) :
    have i e := node c (push n x e)
    have u := ulp (n + 1) du
    have Y k g := field k cc du (M (last g)) (X (last g))
    have norm n x k := spread% 16 (wnorm c n x u k) (Y k)
    have r := norm n x 4 + u * dD
    have Q e := qnext c n x e q
    have A e := bound c x e (Q e) (norm (n + 1) (push n x e) (2 * e + 0)) (norm (n + 1) (push n x e) (2 * e + 1))
    have h e := weight c k n x e u cc r (Q e) (A e)
    have B e := keen c n (Q e) (A e)
    have o := owes c x u cc r q (h 0) (A 0) (h 1) (A 1)
    have t := mode (i 0 + i 1) w o (h 0) (B 0) (h 1) (B 1)
    have s := spare t w (h 0) (B 0)
    have call e d w v := f d c (n + 1) (push n x e) e du (lane e cc) (rescale (i e) du (Y (2 * e) 15) (Y (2 * e + 1) 15)) (degree c (i e) w (Q e) (B e)) (Q e) w v
    Lv' K Z c n x e dv cz q w v fun d => if n < reach c ∧ 0 < du ∧ ∀ r < if i 0 + i 1 = 0 then nX else R, sane (F r) = 1 then
      if t = 0 then both v o (one' (call 0) (i 0) (B 0) (h 0) v (part d 0)) (one' (call 1) (i 1) (B 1) (h 1) v (part d 1)) else
      if coin d t w (h 0) (B 0) = 1 then lin' (call 0) (B 0) t d else if coin (part d 1) s w (h 1) (B 1) = 1 then lin' (call 1) (B 1) t (part d 1) else
        pay t w o (spare s w (h 1) (B 1)) else 0 := by
  rintro i u Y norm r Q A h B o t s call C y rfl rfl rfl hq hw hv
  --> Y : ℕ → ℕ → ℕ;  C : Ctx;  y : Word;  u : ℝ;  norm : ℕ → ℕ → ℕ → ℝ
  --> P : ∃ m, Pass m F Z e dv cz du deg (node C.c (push (List.length y) (enc y) 0)) (node C.c (push (List.length y) (enc y) 1))
  --> i : ℕ → ℕ;  r : ℝ;  Q A h B : ℕ → ℝ;  o t s : ℝ;  call : ℕ → Draw → ℝ → ℝ → ℝ;  hq : C.Mass y q
  --> hw : 0 ≤ w;  hv : 0 ≤ v
  --> ⊢ Est (C.Good y (vec (List.length y) dv cz e K) (vec (List.length y) dv cz e Z) 0) (fun d => if List.length y < reach C.c ∧ … then … else 0) w v
  by_cases g : y.length < reach C.c ∧ 0 < du ∧ ∀ r < if i 0 + i 1 = 0 then nX else R, sane (F r) = 1; swap
  --> g : ¬(List.length y < reach C.c ∧ 0 < du ∧ ∀ r < if i 0 + i 1 = 0 then nX else R, sane (F r) = 1)
  · simp only [if_neg g]; /-> ⊢ Est (C.Good y (vec (List.length y) dv cz e K) (vec (List.length y) dv cz e Z) 0) (fun d => 0) w v -/ exact ⟨0, .const le_rfl, by simp⟩
  --> g : List.length y < reach C.c ∧ 0 < du ∧ ∀ r < if i 0 + i 1 = 0 then nX else R, sane (F r) = 1
  simp only [if_pos g]
  --> ⊢ Est … (fun d => …) w v
  obtain ⟨-, -, -, -, p, l, -⟩ := C.H⇂21
  --> p : 0 < tau;  l : tau < 1
  let V (b : Bool) s := vec (y.length + 1) du (lane b.toNat cc) b.toNat fun j => F (s + j)
  let G b := C.Good (b :: y) (V b N) (V b (deg % 4294967296)) (on0 C.c * alW (b :: y))
  have pr (b : Bool) (z : i b.toNat = 0) : G b (A b.toNat) := by
    have := C.small (v := b :: y) (x := 1) (2 * b.toNat + ·.toNat) (fun k j => field k cc du (M j) (X j)) (ulp_pos ..) (by cases b <;> simp)
      fun s _ _ _ l a => ⟨S.far l (y.length + 1) b a s (.inl rfl), S.far l (y.length + 1) b a s (.inr rfl)⟩
    simpa only [G, A, norm, Y, Q, u, V, Bool.toNat_true, Bool.toNat_false, List.length_cons, enc] using C.prior z this (C.le_qnext hq b)
  have kid (b) : Kid (G b) (call b.toNat) (i b.toNat) (B b.toNat) (h b.toNat) := by
    refine ⟨fun p q => ?_, (·.pos), fun z => (pr b z).imp fun _ => .imp_right le_max_of_le_left, lt_max_of_lt_left ?_, by simp only [h, weight, growth]; /-> ⊢ 0 ≤ if node C.c (push (List.length y) (enc y) b.toNat) = 0 ∧ (C.c = 0 ∧ al (2 * state (enc y) 0 + b.toNat) ≠ 0 ∨ stop C.c k (List.length y + 1) (push (List.length y) (enc y) b.toNat) (Q b.toNat) (A b.toNat) = 1) then 0 else rexp (lam * (r + |drift C.c (enc y) b.toNat u cc|)) -/ positivity⟩
    --> hq : C.Mass y q✝;  p : 0 ≤ w✝;  q : 0 ≤ v✝  ⊢ Est (G b) (fun x => call b.toNat x w✝ v✝) w✝ v✝
    · exact (ih _ _ _ _ _ _ _ _ _ _ _ C (b :: y) rfl rfl rfl (C.le_qnext hq b) p q).imp fun _ =>
        .imp_right fun k z => (k z).imp fun _ => .imp_left (.mono (mul_nonneg (on0_pos _) (alW_pos _)))
    --> ⊢ 0 < A b.toNat
    exact add_pos_of_nonneg_of_pos (abs_nonneg _) (by norm_num)
  refine (kid false).two (kid true) p l hw hv fun a b => ?_
  --> a : G false x✝;  b : G true y✝
  --> ⊢ C.Good y (vec (List.length y) dv cz e K) (vec (List.length y) dv cz e Z) 0 (o + h false.toNat * x✝ + h true.toNat * y✝)
  have this {b x} (g : G b x) : ∃ z, G b z ∧ growth C.c (enc y) b.toNat u cc r * z =
      h b.toNat * x + (if h b.toNat = 0 then growth C.c (enc y) b.toNat u cc r else 0) * A b.toNat := by
    obtain ⟨z, e⟩ | ⟨-, e⟩ := ite_eq_iff.1 (rfl : h b.toNat = _) <;> rw [← e]
    --> S : Scan M X K Z (fun j => F (N + j)) (fun j => F (deg % 4294967296 + j)) e✝ dv cz du
    --> P : ∃ m, Pass m F Z e✝ dv cz du deg … …
    --> z : node C.c (push (List.length y) (enc y) b.toNat) = 0 ∧ (C.c = 0 ∧ al (2 * state (enc y) 0 + b.toNat) ≠ 0 ∨ stop C.c k (List.length y + 1) (push (List.length y) (enc y) b.toNat) (Q b.toNat) (A b.toNat) = 1)
    --> e : 0 = h b.toNat
    --> ⊢ ∃ z, G b z ∧ … = 0 * x + (if 0 = 0 then growth C.c (enc y) b.toNat u cc r else 0) * A b.toNat
    exacts [⟨_, pr b z.1, by simp⟩, ⟨x, g, by simp [growth]⟩]
  obtain ⟨x, a, a'⟩ := this a
  --> x : ℝ;  a : G false x
  --> a' : growth C.c (enc y) false.toNat u cc r * x = h false.toNat * x✝ + (if h false.toNat = 0 then growth C.c (enc y) false.toNat u cc r else 0) * A false.toNat
  obtain ⟨z, b, b'⟩ := this b
  --> z : ℝ;  b : G true z
  --> b' : growth C.c (enc y) true.toNat u cc r * z = h true.toNat * y✝ + (if h true.toNat = 0 then growth C.c (enc y) true.toNat u cc r else 0) * A true.toNat
  have E (b s i a) : V b s i a + u * (lane b.toNat cc - 2147483648) = vec (y.length + 1) du 2147483648 b.toNat (fun j => F (s + j)) i a := by
    simp only [V, vec]; push_cast; /-> ⊢ ulp (List.length y + 1) du * (↑(lane b.toNat (F (s + (2 * i + a.toNat)))) - ↑(lane b.toNat cc)) + … = ulp (List.length y + 1) du * (↑(lane b.toNat (F (s + (2 * i + a.toNat)))) - 2147483648) -/ ring
  have := C.expand (m := fun b => u * (lane b.toNat cc - 2147483648)) (d := fun b => drift C.c (enc y) b.toNat u cc) (ρ := norm y.length (enc y) 4) (r := r)
    (K := vec y.length dv cz e K) (Z := vec y.length dv cz e Z) g.1 hq (by simp [drift, on0, cenW, state_enc]) (fun b z => ?_) ?_
    (show ∀ b, G b (cond b z x) from Bool.rec a b)
  --> this : C.Good y (vec (List.length y) dv cz e K) (vec (List.length y) dv cz e Z) 0 (q * own (high C.c (enc y) 0) (high C.c (enc y) 1) r (drift C.c (enc y) false.toNat u cc) (drift C.c (enc y) true.toNat u cc) + ∑ e, rexp (lam * (r + |drift C.c (enc y) e.toNat u cc|)) * bif e then z else x)
  · refine (congrArg (C.Good _ _ _ _) ?_).mp this
    --> ⊢ (q * own (high C.c (enc y) 0) (high C.c (enc y) 1) r (drift C.c (enc y) false.toNat u cc) (drift C.c (enc y) true.toNat u cc) + ∑ e, rexp (lam * (r + |drift C.c (enc y) e.toNat u cc|)) * bif e then z else x) = o + h false.toNat * x✝ + h true.toNat * y✝
    simp only [o, owes, growth, Fintype.sum_bool, Bool.toNat_true, Bool.toNat_false, cond] at a' b' ⊢; /-> a' : rexp (lam * (r + |drift C.c (enc y) 0 u cc|)) * x = h 0 * x✝ + (if h 0 = 0 then rexp (lam * (r + |drift C.c (enc y) 0 u cc|)) else 0) * A 0;  b' : rexp (lam * (r + |drift C.c (enc y) 1 u cc|)) * z = h 1 * y✝ + (if h 1 = 0 then rexp (lam * (r + |drift C.c (enc y) 1 u cc|)) else 0) * A 1  ⊢ (long) -/ linarith
  --> b✝ : G true z✝
  --> b' : growth C.c (enc y) true.toNat u cc r * z✝ = h true.toNat * y✝ + (if h true.toNat = 0 then growth C.c (enc y) true.toNat u cc r else 0) * A true.toNat
  --> b : Bool;  z : Word
  --> ⊢ |(C.W.A z fun x1 x2 => V b N x1 x2 + u * (↑(lane b.toNat cc) - 2147483648)) - ∑ i ∈ range nX, C.W.nu z i * vec (List.length y) dv cz e Z i b - C.W.J z (inj (List.length y + 1) (node C.c (enc (b :: y))))| ≤ (r + on0 C.c * alW (b :: y) - on0 C.c * alW (b :: y) - norm (List.length y) (enc y) 4) * C.W.t z
  · simp only [E, r, add_sub_cancel_right, add_sub_cancel_left]
    --> ⊢ |(C.W.A z fun x1 x2 => vec (List.length y + 1) du 2147483648 b.toNat (fun j => F (N + j)) x1 x2) - … - …| ≤ u * dD * C.W.t z
    exact P.elim fun _ P => Pass.near (a := i) P C.H g.2.1 g.2.2 ..
  --> ⊢ C.Small y (fun i b => vec (List.length y) dv cz e K i b - 7 / 8 * vec (List.length y) dv cz e Z i b - (∑ e, (V e (deg % 4294967296) i (b ^^ e) + u * (↑(lane e.toNat cc) - 2147483648))) / 16) 0 (1 / 1024) fun x => norm (List.length y) (enc y) 4
  simp only [E]
  --> ⊢ C.Small y (fun i b => … - (∑ x, vec (List.length y + 1) du 2147483648 x.toNat (fun j => F (deg % 4294967296 + j)) i (b ^^ x)) / 16) 0 (1 / 1024) …
  have := ulp_pos (y.length + 1) du
  --> this : 0 ≤ ulp (List.length y + 1) du
  exact C.small (fun _ => 4) (fun k j => field k cc du (M j) (X j)) this (by norm_num) fun s _ _ _ l b =>
    ⟨((show ∀ x, -sn s * x ≤ |x| by cases s <;> simp [le_abs_self, neg_le_abs]) _).trans (S.miss l g.2.1 _ b), (mul_zero _).trans_le (by positivity)⟩

def Task' (_ : Draw) (a : ℕ) := Lv' (tK a) (tZ a) (tc a) (tn a) (tx a) 0 (tdv a) (tcz a) (qbar (tc a) (tn a) (tx a)) (tw (tc a)) (tw (tc a))

open Lean Meta Elab Tactic in
elab "next_level" : tactic => withMainContext do
  let x := (← getLCtx).getFVars
  guard (x.size > 30)
  let val (i : ℕ) : MetaM Expr := return (← x[i]!.fvarId!.getDecl).value
  let F := (← val 16).bindingBody!.appFn!
  let M := (← val (x.size - 19)).bindingBody!.bindingBody!
  let e := mkAppN (mkConst ``Lv.succ) (#[F, (M.getArg! 3).appFn!, M.appArg!.appFn!, x[0]!, x[1]!] ++ x.extract 3 14 ++ #[x[x.size - 20]!, (← val (x.size - 9)).getArg! 1, x[18]!, x.back!.app x[2]!])
  let t ← inferType e
  let g ← [t.bindingDomain!, t.bindingBody!.bindingDomain!].mapM (mkFreshExprSyntheticOpaqueMVar ·)
  (← getMainGoal).assign (mkAppN e g.toArray)
  setGoals (g.map (·.mvarId!))

macro "pass" n:term:max : tactic => `(tactic| (refine ⟨$n, fun i => ?_⟩; unfold_lhs; simp +zetaDelta only [↓unpad, ↓unpad', trm', ↓reduceIte, one_ne_zero, rowN, goon, shut, trm, Nat.reduceAdd, Nat.add_zero, Nat.sub_zero]; done))

theorem task : ∀ d a, Task' d a (f0 · a) := by
  nest Lv 2 by
    intros
    first
    | with_reducible exact Lv.zero
    | intro ih; unfold Task'; with_reducible exact ih (fun _ => 0) _ _ _ _ _ _ _ _ _ _ _
    | extract_lets -merge
      intro ih; next_level
      · first | pass [] | pass [0, 0, 0, 0, 1, 0, 0, 0, 0]
      · intro i; constructor <;> unfold_lhs <;> simp +zetaDelta only [↓unpad]

end
end

section -- Up.Main

/-! The top of the tree, and the bound. -/
noncomputable section
open Finset Real Numerics Chance
set_option maxHeartbeats 200000

def dec : ℕ → ℕ → Word | 0, _ => [] | n + 1, x => dec n (x / 2) ++ [odd' x]
theorem len_dec (n x) : (dec n x).length = n := by induction n generalizing x <;> simp [dec, *]

theorem dec_enc (v : Word) : dec v.length (enc v) = v := by
  induction v using List.reverseRecOn <;> simp [dec, odd', enc_snoc, *]

theorem enc_dec {n x} (h : x / 2 ^ n = 1) : x = enc (dec n x) := by
  induction n generalizing x with
  --> h : x / 2 ^ 0 = 1  ⊢ x = enc (dec 0 x)
  | zero => simpa using! h
  | succ n ih =>
    --> ih : ∀ {x : ℕ}, x / 2 ^ n = 1 → x = enc (dec n x);  h : x / 2 ^ (n + 1) = 1
    --> ⊢ x = enc (dec (n + 1) x)
    have := enc_snoc (dec n (x / 2)) (odd' x)
    --> this : ¬enc (dec n (x / 2) ++ [odd' x]) < 2 ∧ enc (dec n (x / 2) ++ [odd' x]) / 2 = enc (dec n (x / 2)) ∧ enc (dec n (x / 2) ++ [odd' x]) % 2 = (odd' x).toNat
    rw [← ih (by rwa [Nat.div_div_eq_div_mul, ← pow_succ'])] at this
    --> this : … ∧ enc (dec n (x / 2) ++ [odd' x]) / 2 = x / 2 ∧ …
    rw [dec]
    --> ⊢ x = enc (dec n (x / 2) ++ [odd' x])
    have : (odd' x).toNat = x % 2 := by rcases x.mod_two_eq_zero_or_one with e | e <;> simp [odd', e]
    omega

def KW (a : ℕ) : Vec := fun i b => KV a (2 * i + b.toNat)
def ZW (a : ℕ) : Vec := fun i b => ZV a (2 * i + b.toNat)

theorem Ctx.task (C : Ctx) {a} (l : a < dJ) (c : tc a = C.c) :
    ∃ e, Ex (f0 · a) e ∧ (e ≠ 0 → ∃ x, C.Good (dec (tn a) (tx a)) (KW a) (ZW a) 0 x ∧ e ≤ exp (-(tw C.c * x))) := by
  obtain ⟨p, x, k⟩ := C.H⇂25 a l
  --> p : 0 < tw (tc a);  x : tx a / 2 ^ tn a = 1
  --> k : ∀ j < 2 * nX, tK a j < 4294967296 ∧ tZ a j < 4294967296
  have e (y) : C.W.It y (vec (tn a) (tdv a) (tcz a) 0 (tK a)) (vec (tn a) (tdv a) (tcz a) 0 (tZ a)) = C.W.It y (KW a) (ZW a) := by
    refine congrArg₂ (· + · / 16) ?_ ?_ <;> refine sum_congr rfl fun i m => sum_congr rfl fun b _ => ?_ <;>
      simp only [vec, lane, if_true, Nat.mod_eq_of_lt, k _ (bit_lt (mem_range.1 m) b), KW, ZW, KV, ZV, Numerics.value]
  simpa only [Est, Good, Flw.Ok, e, max_exp, c] using
    _root_.task 0 a C _ c (len_dec ..).symm (enc_dec x) (fun b => by grw [C.qbar, len_dec, ← enc_dec x, c]) p.le p.le

theorem Ex.ne {f c b} {P : Draw → Prop} (h : Ex f c) (p : 1 / 10 ^ 9 < law.real {d | P d}) (k : ∀ d, P d → exp b ≤ f d) : c ≠ 0 :=
  fun z => by linarith [(h.le (z ▸ exp_nonneg (b - 21))).markov p k]

namespace Flw
variable (W : Flw) (H : Facts)
include H

theorem env : W.Env := by
  rintro (_ | i) z u y l t; /-> z : 0 ≠ 0;  u : 0 ≤ dE;  y : Word;  l : 48 ≤ List.length y;  t : Tame 0 y  ⊢ lam * hh 0 * (W.It y prof prof - ew 0 * W.t y) ≤ tree W.rr (L2 0) y -/ · contradiction
  --> i : ℕ;  z : i + 1 ≠ 0;  u : i + 1 ≤ dE;  y : Word;  l : 48 ≤ List.length y;  t : Tame (i + 1) y
  --> ⊢ lam * hh (i + 1) * (W.It y prof prof - ew (i + 1) * W.t y) ≤ tree W.rr (L2 (i + 1)) y
  obtain ⟨j, c, n, h⟩ := (H⇂26).2 i u
  --> j : i < dJ;  c : tc i = i + 1;  n : tn i = 0
  --> h : ∀ j < 2 * nX, ↑(eo (grp (j / 2))) * hh (i + 1) + (slack i + 20.73) / tw (i + 1) / lam ≤ min (KV i j) (ZV i j) + ew (i + 1) * hh (i + 1)
  have L := (H⇂21).1
  --> L : 0 < lam
  have p := (H⇂25 i j).1
  --> p : 0 < tw (tc i)
  have k (d) (p : Passes d) : exp (-slack i) ≤ f0 (part d i) i := by
    simpa [score, c] using prod_ne_zero_iff.1 ((exp_pos _).trans_le p.1).ne' i (mem_range.2 j)
  obtain ⟨e, E, g⟩ := Ctx.task ⟨H, W, i + 1, {y}, 1, fun _ => true, by simp, by simp [l], fun v s => by
    --> v : Word;  s : Bool
    --> ⊢ ∑ y ∈ {y} with true = s, 1 y * QQ (sf 0 y) v ≤ odds (i + 1) s.toNat * qbar (i + 1) (List.length v) (enc v)
    obtain ⟨j, a, b, c⟩ := t
    --> j : ℕ;  a : j < dY;  b : cls (i + 1) j ≠ 0;  c : In (zs j) y
    cases s <;> simp [odds]
    --> ⊢ QQ (sf 0 y) v ≤ qbar (i + 1) (List.length v) (enc v)
    grw [c.QQ_le H, qbar, if_neg z, ← le_most a b]; simp, by simp, by simp [t]⟩ j c
  --> e : ℝ;  E : Ex (fun x => f0 x i) e
  --> g : e ≠ 0 → ∃ x, { H := H, W := W, c := i + 1, Y := {y}, p := 1, s := fun x => true, pos := ⋯, len := ⋯, qbar := ⋯, env := ⋯, tame := ⋯ }.Good (dec (tn i) (tx i)) (KW i) (ZW i) 0 x ∧ e ≤ rexp (-(tw { H := H, W := W, c := i + 1, Y := {y}, p := 1, s := fun x => true, pos := ⋯, len := ⋯, qbar := ⋯, env := ⋯, tame := ⋯ }.c * x))
  obtain ⟨x, ⟨X, g, s⟩, z⟩ := g ((E.part i).ne (H⇂29) k)
  --> x : ℝ
  --> z : e ≤ rexp (-(tw { H := H, W := W, c := i + 1, Y := {y}, p := 1, s := fun x => true, pos := ⋯, len := ⋯, qbar := ⋯, env := ⋯, tame := ⋯ }.c * x))
  --> X : Word → ℝ
  --> g : ∀ y_1 ∈ ….Y, ….W.Ok { H := H, W := W, c := i + 1, Y := {y}, p := 1, s := fun x => true, pos := ⋯, len := ⋯, qbar := ⋯, env := ⋯, tame := ⋯ }.c ({ H := H, W := W, c := i + 1, Y := {y}, p := 1, s := fun x => true, pos := ⋯, len := ⋯, qbar := ⋯, env := ⋯, tame := ⋯ }.s y_1) y_1 (dec (tn i) (tx i)) (KW i) (ZW i) 0 (X y_1)
  --> s : ∑ y_1 ∈ { H := H, W := W, c := i + 1, Y := {y}, p := 1, s := fun x => true, pos := ⋯, len := ⋯, qbar := ⋯, env := ⋯, tame := ⋯ }.Y, { H := H, W := W, c := i + 1, Y := {y}, p := 1, s := fun x => true, pos := ⋯, len := ⋯, qbar := ⋯, env := ⋯, tame := ⋯ }.p y_1 * QQ (sf 0 y_1) (dec (tn i) (tx i)) * X y_1 ≤ x
  have m := ((E.le z).part i).markov (H⇂29) k
  --> m : -slack i ≤ -(tw { H := H, W := W, c := i + 1, Y := {y}, p := 1, s := fun x => true, pos := ⋯, len := ⋯, qbar := ⋯, env := ⋯, tame := ⋯ }.c * x) + 20.73
  obtain ⟨q, g⟩ := g y (mem_singleton_self y)
  --> q : 0 ≤ X y
  have o (n v) : tree (W.G (i + 1) true y) n v = 0 := by simp [tree_eq, G, on0, node, W.J_zero H]
  simp [n, dec, QQ, o, on0, reach] at g s m
  --> g : lam * W.It y (KW i) (ZW i) ≤ tree W.rr (L2 (i + 1)) y + W.t y * log (1 + X y);  s : X y ≤ x
  --> m : tw (i + 1) * x ≤ 20.73 + slack i
  rw [c] at p
  --> p : 0 < tw (i + 1)
  have b : x ≤ (slack i + 20.73) / tw (i + 1) := by rw [le_div_iff₀ p]; /-> ⊢ x * tw (i + 1) ≤ slack i + 20.73 -/ linarith
  grw [log_le_sub_one_of_pos (by linarith), s] at g <;> try exact W.t_pos y
  --> g : lam * W.It y (KW i) (ZW i) ≤ tree W.rr (L2 (i + 1)) y + W.t y * (1 + x - 1)
  have := @It_le W y (lam * hh (i + 1)) lam (lam * ew (i + 1) * hh (i + 1) - x) prof prof (KW i) (ZW i) fun i l e => by
    --> z✝ : i✝ + 1 ≠ 0;  u : i✝ + 1 ≤ dE;  t : Tame (i✝ + 1) y;  j : i✝ < dJ;  c : tc i✝ = i✝ + 1
    --> n : tn i✝ = 0
    --> h : ∀ j < 2 * nX, ↑(eo (grp (j / 2))) * hh (i✝ + 1) + (slack i✝ + 20.73) / tw (i✝ + 1) / lam ≤ min (KV i✝ j) (ZV i✝ j) + ew (i✝ + 1) * hh (i✝ + 1)
    --> p : 0 < tw (i✝ + 1);  k : ∀ (d : Draw), Passes d → rexp (-slack i✝) ≤ f0 (part d i✝) i✝
    --> E : Ex (fun x => f0 x i✝) e✝
    --> g✝¹ : e✝ ≠ 0 → ∃ x, { H := H, W := W, c := i✝ + 1, Y := {y}, p := 1, s := fun x => true, pos := ⋯, len := ⋯, qbar := ⋯, env := ⋯, tame := ⋯ }.Good (dec (tn i✝) (tx i✝)) (KW i✝) (ZW i✝) 0 x ∧ e✝ ≤ rexp (-(tw { H := H, W := W, c := i✝ + 1, Y := {y}, p := 1, s := fun x => true, pos := ⋯, len := ⋯, qbar := ⋯, env := ⋯, tame := ⋯ }.c * x))
    --> z : e✝ ≤ rexp (-(tw { H := H, W := W, c := i✝ + 1, Y := {y}, p := 1, s := fun x => true, pos := ⋯, len := ⋯, qbar := ⋯, env := ⋯, tame := ⋯ }.c * x))
    --> o : ∀ (n : ℕ) (v : Word), tree (W.G (i✝ + 1) true y) n v = 0
    --> g : lam * W.It y (KW i✝) (ZW i✝) ≤ tree W.rr (L2 (i✝ + 1)) y + W.t y * (1 + x - 1)
    --> m : tw (i✝ + 1) * x ≤ 20.73 + slack i✝;  b : x ≤ (slack i✝ + 20.73) / tw (i✝ + 1);  l : i < nX
    --> e : Bool
    --> ⊢ lam * hh (i✝ + 1) * prof i e ≤ lam * KW i✝ i e + (lam * ew (i✝ + 1) * hh (i✝ + 1) - x) ∧ lam * hh (i✝ + 1) * prof i e ≤ lam * ZW i✝ i e + (lam * ew (i✝ + 1) * hh (i✝ + 1) - x)
    have := h _ (bit_lt l e)
    --> this : ↑(eo (grp ((2 * i + e.toNat) / 2))) * hh (i✝ + 1) + (slack i✝ + 20.73) / tw (i✝ + 1) / lam ≤ min (KV i✝ (2 * i + e.toNat)) (ZV i✝ (2 * i + e.toNat)) + ew (i✝ + 1) * hh (i✝ + 1)
    grw [show (2 * i + e.toNat) / 2 = i by have := e.toNat_lt; omega, ← show x ≤ _ / tw _ by convert b, ← min_add_add_right, le_min_iff] at this
    --> this : ↑(eo (grp i)) * hh (i✝ + 1) + x / lam ≤ KV i✝ (2 * i + e.toNat) + ew (i✝ + 1) * hh (i✝ + 1) ∧ ↑(eo (grp i)) * hh (i✝ + 1) + x / lam ≤ ZV i✝ (2 * i + e.toNat) + ew (i✝ + 1) * hh (i✝ + 1)
    simp only [prof, KW, ZW]
    --> ⊢ lam * hh (i✝ + 1) * ↑(eo (grp i)) ≤ lam * KV i✝ (2 * i + e.toNat) + … ∧ lam * hh (i✝ + 1) * ↑(eo (grp i)) ≤ lam * ZV i✝ (2 * i + e.toNat) + …
    field_simp at this; /-> this : ↑(eo (grp i)) * hh (i✝ + 1) * lam + x ≤ lam * (KV i✝ (2 * i + e.toNat) + hh (i✝ + 1) * ew (i✝ + 1)) ∧ ↑(eo (grp i)) * hh (i✝ + 1) * lam + x ≤ lam * (ZV i✝ (2 * i + e.toNat) + hh (i✝ + 1) * ew (i✝ + 1)) -/ constructor <;> linarith
  --> this : lam * hh (i + 1) * W.It y prof prof ≤ lam * W.It y (KW i) (ZW i) + (lam * ew (i + 1) * hh (i + 1) - x) * W.t y
  linarith

theorem fits {a n x p c t} {e : Bool} (h : fits a n x p e.toNat c t = 1) : a < dT ∧ tc a = 0 ∧ tn a = n ∧ tx a = x ∧
    ∀ y, |W.A y (KW a · · + c) - ∑ i ∈ range nX, W.nu y i * ZW p i e - W.J y (inj n (inode x))| ≤ t * W.t y := by
  obtain ⟨h, i, j, k, f, g⟩ := (ite_ne_right_iff.1 (h.trans_ne one_ne_zero)).1
  --> h : a < dT;  i : tc a = 0;  j : tn a = n;  k : tx a = x
  --> f : ∀ r < R, |(fun r => FV a r) r - if r < nX then ZV p (2 * r + e.toNat) else ulp n 64 * (↑(coef (inode x) (r - nX)) - 110338190870577152) + ∑ j ∈ range (size r), ↑(co (st (3 * r) + j)) / 1073741824 * (fun r => FV a r) (dst (st (3 * r) + j))| ≤ 1 / 8796093022208
  --> g : ∀ j < 2 * nX, |(fun r => FV a r) (j + N) - KV a j - c| ≤ t - dD / 4398046511104
  refine ⟨h, i, j, k, fun y => ?_⟩
  --> y : Word
  have E := W.extend H (F := FV a) (z := (ZW p · e)) (f := inj n (inode x)) (u := 1 / 2 ^ 42) (by simp) (fun r l => (f r l).trans (by split <;> norm_num)) y
  --> E : |(W.A y fun i b => FV a (N + (2 * i + b.toNat))) - ∑ i ∈ range nX, W.nu y i * ZW p i e - W.J y (inj n (inode x))| ≤ 1 / 2 ^ 42 * dD * W.t y
  have z := (abs_nonneg _).trans (g 0 (by have := (H⇂0).1; /-> this : 0 < nX  ⊢ 0 < 2 * nX -/ omega))
  --> z : 0 ≤ t - dD / 4398046511104
  have this (s : ℝ) (h : |s| = 1) := @It_le W y s s (t - dD / 4398046511104) (KW a · · + c) 0 (fun i b => FV a (N + (2 * i + b.toNat))) 0 fun i l b => by
    --> s : ℝ;  h : |s| = 1;  i : ℕ;  l : i < nX;  b : Bool
    --> ⊢ s * (KW a i b + c) ≤ s * FV a (N + (2 * i + b.toNat)) + (t - dD / 4398046511104) ∧ s * 0 i b ≤ s * 0 i b + (t - dD / 4398046511104)
    have := g _ (bit_lt l b)
    --> this : |(fun r => FV a r) (2 * i + b.toNat + N) - KV a (2 * i + b.toNat) - c| ≤ t - dD / 4398046511104
    rw [← one_mul |_|, ← h, ← abs_mul, add_comm _ N] at this
    --> this : |s * ((fun r => FV a r) (N + (2 * i + b.toNat)) - KV a (2 * i + b.toNat) - c)| ≤ t - dD / 4398046511104
    exact ⟨by rw [KW]; linarith [neg_le_of_abs_le this], by linarith⟩
  --> this : ∀ (s : ℝ), |s| = 1 → s * W.It y (fun x1 x2 => KW a x1 x2 + c) 0 ≤ s * W.It y (fun i b => FV a (N + (2 * i + b.toNat))) 0 + (t - dD / 4398046511104) * W.t y
  simp only [It] at this
  --> this : ∀ (s : ℝ), |s| = 1 → s * ((W.A y fun x1 x2 => KW a x1 x2 + c) + W.B y 0 / 16) ≤ s * ((W.A y fun i b => FV a (N + (2 * i + b.toNat))) + W.B y 0 / 16) + (t - dD / 4398046511104) * W.t y
  rw [abs_le] at E ⊢; /-> E : -(1 / 2 ^ 42 * dD * W.t y) ≤ … ∧ (W.A y fun i b => FV a (N + (2 * i + b.toNat))) - ∑ i ∈ range nX, W.nu y i * ZW p i e - W.J y (inj n (inode x)) ≤ 1 / 2 ^ 42 * dD * W.t y  ⊢ -(t * W.t y) ≤ … ∧ (W.A y fun x1 x2 => KW a x1 x2 + c) - ∑ i ∈ range nX, W.nu y i * ZW p i e - W.J y (inj n (inode x)) ≤ t * W.t y -/ constructor <;> linarith [this 1 abs_one, this (-1) (by simp)]

def cost (y : Word) : ℝ := ∑ e, tree (W.G 0 y.headI y) L1 [e] - sn y.headI * W.It y (KW (dT - 1)) (ZW (dT - 1))

theorem root (k) : W.spent L1 - W.gain + hbar ≤ dD / 34359738368 + ∑ y ∈ words (k + 1), W.cost y := by
  induction k with
  | succ k ih =>
    --> ih : W.spent L1 - W.gain + hbar ≤ dD / 34359738368 + ∑ y ∈ words (k + 1), W.cost y
    --> ⊢ W.spent L1 - W.gain + hbar ≤ dD / 34359738368 + ∑ y ∈ words (k + 1 + 1), W.cost y
    grw [ih, words_snoc (k + 1)]; gcongr with y m
    --> y : Word;  m : y ∈ words (k + 1)  ⊢ W.cost y ≤ ∑ b, W.cost (y ++ [b])
    obtain _ | ⟨s, y⟩ := y; /-> m : [] ∈ words (k + 1)  ⊢ W.cost [] ≤ ∑ b, W.cost ([] ++ [b]) -/ · simp at m
    --> s : Bool;  y : List Bool;  m : s :: y ∈ words (k + 1)
    --> ⊢ W.cost (s :: y) ≤ ∑ b, W.cost (s :: y ++ [b])
    have this (v) : W.G 0 s (s :: y) v = ∑ b, W.G 0 s (s :: y ++ [b]) v := by rw [G, t_snoc, J_snoc]; simp [G]; ring
    rw [cost, W.It_snoc _ _ (by simp)]; simp [cost, tree_eq, this, sum_add_distrib]; linarith
  | zero =>
    --> ⊢ W.spent L1 - W.gain + hbar ≤ dD / 34359738368 + ∑ y ∈ words (0 + 1), W.cost y
    have S : W.spent L1 - W.gain + W.J [] (fun r => rew r / 2 ^ 40 + (mean NW (r - nX) - 60000) / 2 ^ 52) = ∑ b, tree (W.G 0 b [b]) (L1 + 1) [] := by
      simp only [tree_eq, G, on0, node, inode_enc, if_true, one_mul, List.append_nil, spent, gain, Fintype.sum_bool, sum_add_distrib, sum_sub_distrib]; ring
    have f (y) := abs_le.1 ((W.fits H (e := false) (H⇂23).1).2.2.2.2 y)
    --> f : ∀ (y : Word), -(↑ar / 4503599627370496 * W.t y) ≤ (W.A y fun x1 x2 => KW (dT - 1) x1 x2 + fix cr) - ∑ i ∈ range nX, W.nu y i * ZW dT i false - W.J y (inj 0 (inode 1)) ∧ (W.A y fun x1 x2 => KW (dT - 1) x1 x2 + fix cr) - ∑ i ∈ range nX, W.nu y i * ZW dT i false - W.J y (inj 0 (inode 1)) ≤ ↑ar / 4503599627370496 * W.t y
    have t := W.sum_t H 0
    --> t : ∑ y ∈ words 0, W.t y = 9 / 8
    have j := neg_le_of_abs_le (W.extend H (F := fun _ => 0) (z := 0) (f := 1) zero_le_one (fun r _ => by split <;> simp [Row]) [])
    --> j : -(1 * dD * W.t []) ≤ (W.A [] fun i b => 0) - ∑ i ∈ range nX, W.nu [] i * 0 i - W.J [] 1
    simp [A] at j t
    --> j : W.J [] 1 ≤ dD * W.t [];  t : W.t [] = 9 / 8
    have h : W.A [] (fun i b => HV (N + (2 * i + b.toNat))) ≤
        ∑ i ∈ range nX, W.nu [] i * HV i + W.J [] (fun r => rew r / 2 ^ 40 + (mean NW (r - nX) - 60000) / 2 ^ 52) + 60000 / 2 ^ 52 * W.J [] 1 := by
      refine ((W.bal [] HV).trans (sum_double ..)).ge.trans ?_
      --> ⊢ ∑ r ∈ range R, W.nu [] r * (HV r - if r < nX then 0 else Row HV r) ≤ …
      simp only [← sum_X, J, mul_sum, ← sum_add_distrib]
      --> ⊢ … ≤ ∑ x ∈ range R, (((if x < nX then W.nu [] x * HV x else 0) + W.nu [] x * if x < nX then 0 else ↑(rew x) / 2 ^ 40 + (↑(mean NW (x - nX)) - 60000) / 2 ^ 52) + 60000 / 2 ^ 52 * (W.nu [] x * if x < nX then 0 else 1 x))
      refine sum_le_sum fun r l => ?_
      --> r : ℕ;  l : r ∈ range R
      --> ⊢ … ≤ ((if r < nX then W.nu [] r * HV r else 0) + W.nu [] r * if r < nX then 0 else ↑(rew r) / 2 ^ 40 + (↑(mean NW (r - nX)) - 60000) / 2 ^ 52) + 60000 / 2 ^ 52 * (W.nu [] r * if r < nX then 0 else 1 r)
      rw [mem_range] at l
      --> l : r < R
      split; /-> h✝ : r < nX  ⊢ W.nu [] r * (HV r - 0) ≤ W.nu [] r * HV r + W.nu [] r * 0 + 60000 / 2 ^ 52 * (W.nu [] r * 0) -/ · simp
      --> h✝ : ¬r < nX
      --> ⊢ W.nu [] r * (HV r - Row HV r) ≤ 0 + W.nu [] r * (↑(rew r) / 2 ^ 40 + …) + 60000 / 2 ^ 52 * (W.nu [] r * 1 r)
      rw [Row, Pi.one_apply]; /-> ⊢ W.nu [] r * (HV r - ∑ j ∈ range (size r), ↑(co (st (3 * r) + j)) / 1073741824 * HV (dst (st (3 * r) + j))) ≤ … + 60000 / 2 ^ 52 * (W.nu [] r * 1) -/ linear_combination mul_le_mul_of_nonneg_left ((H⇂24 r l).resolve_left ‹_›) (W.pos [] r l)
    have e : W.A [] (fun i b => HV (N + (2 * i + b.toNat))) = ∑ i ∈ range nX, W.nu [] i * HV i + hbar * ∑ i ∈ range nX, W.nu [] i +
        ∑ b, sn b * (∑ i ∈ range nX, W.nu [b] i * ZW dT i false + W.It [b] (KW (dT - 1)) (ZW (dT - 1)) + fix cr * W.t [b] - W.A [b] (KW (dT - 1) · · + fix cr)) := by
      simp only [Flw.t, It, B_cons, A, Fintype.sum_bool, sum_div, mul_sum, ← sum_add_distrib, ← sum_sub_distrib]
      refine sum_congr rfl fun i l => ?_
      --> i : ℕ;  l : i ∈ range nX  ⊢ (long)
      simp [HV, (mem_range.1 l).trans_le (H⇂0).2.1, show W.nu [] i = _ from W.px_snoc [] i l, W.cons _ _ i l, px.eq_1, sgn, Nat.mul_add_div, ZW]; ring
    simp only [tree, G, on0, node, enc, cenW, alW, if_true, zero_add, words_one, cost, Fintype.sum_bool, W.one, t, sg_true, sg_false, List.headI, List.nil_append, List.length_nil] at S e j ⊢
    --> S : … = 1 * (-1 * fix cr - ↑ar / 4503599627370496) * W.t [true] - -1 * W.J [true] (inj 0 (inode 1)) + (tree (W.G 0 true [true]) L1 [true] + tree (W.G 0 true [true]) L1 [false]) + (1 * (1 * fix cr - ↑ar / 4503599627370496) * W.t [false] - 1 * W.J [false] (inj 0 (inode 1)) + (tree (W.G 0 false [false]) L1 [true] + tree (W.G 0 false [false]) L1 [false]))
    --> e : … = ∑ i ∈ range nX, W.nu [] i * HV i + hbar * 1 + (-1 * (∑ i ∈ range nX, W.nu [true] i * ZW dT i false + W.It [true] (KW (dT - 1)) (ZW (dT - 1)) + fix cr * W.t [true] - W.A [true] …) + 1 * (∑ i ∈ range nX, W.nu [false] i * ZW dT i false + W.It [false] (KW (dT - 1)) (ZW (dT - 1)) + fix cr * W.t [false] - W.A [false] fun x1 x2 => KW (dT - 1) x1 x2 + fix cr))
    --> j : W.J [] 1 ≤ dD * (9 / 8)
    --> ⊢ W.spent L1 - W.gain + hbar ≤ dD / 34359738368 + (tree (W.G 0 true [true]) L1 [true] + tree (W.G 0 true [true]) L1 [false] - -1 * W.It [true] (KW (dT - 1)) (ZW (dT - 1)) + (tree (W.G 0 false [false]) L1 [true] + tree (W.G 0 false [false]) L1 [false] - 1 * W.It [false] (KW (dT - 1)) (ZW (dT - 1))))
    linarith [f [true], f [false], (H⇂21).2.2.1]

end Flw

theorem Ctx.top (C : Ctx) (c : C.c = 0) {x : ℕ → ℝ} (p : ∀ j, 0 ≤ x j) (g : ∀ a < dJ, tc a = 0 → C.Good (dec (tn a) (tx a)) (KW a) (ZW a) 0 (x a))
    (a) (v : Word) (l : a < dT) (z : tc a = 0) (n : tn a = v.length) (e : tx a = enc v) : C.Good v (KW a) (ZW a) 0 (∑ j ∈ range dJ, owns a j * x j) := by
  obtain ⟨j, o⟩ | h := (C.H⇂22 a l).neg_resolve_left z
  --> j : a < dJ;  o : 1 ≤ owns a a
  · specialize g a j z
    --> g : C.Good (dec (tn a) (tx a)) (KW a) (ZW a) 0 (x a)
    rw [n, e, dec_enc] at g
    --> g : C.Good v (KW a) (ZW a) 0 (x a)
    refine g.imp fun _ => .imp_right (le_trans' ?_)
    --> x✝ : Word → ℝ  ⊢ x a ≤ ∑ j ∈ range dJ, ↑(owns a j) * x j
    have := p a
    --> this : 0 ≤ x a
    grw [← single_le_sum (fun j _ => mul_nonneg (Nat.cast_nonneg _) (p j)) (mem_range.2 j), ← o]; /-> ⊢ x a ≤ ↑1 * x a -/ simp
  rw [n, e] at h
  obtain ⟨l, f, o, r⟩ := h
  --> l : List.length v < L1
  --> f : ∀ e < 2, fits (tk (2 * a + e)) (List.length v + 1) (push (List.length v) (enc v) e) a e (fix (cen (2 * state (enc v) 0 + e))) (↑(al (2 * state (enc v) 0 + e)) / 4503599627370496 - tol a) = 1
  --> o : ∀ j < dJ, owns (tk (2 * a)) j + owns (tk (2 * a + 1)) j ≤ owns a j
  --> r : ∀ i < nX, ∀ b < 2, |KV a (2 * i + b) - 7 / 8 * ZV a (2 * i + b) - (∑ e ∈ range 2, (ZV (tk (2 * a + e)) (2 * i + (b + e) % 2) + fix (cen (2 * state (enc v) 0 + e)))) / 16| ≤ tol a
  choose l' z n e f using fun e : Bool => C.W.fits C.H (f _ e.toNat_lt)
  --> l' : ∀ (e : Bool), tk (2 * a + e.toNat) < dT;  z : ∀ (e : Bool), tc (tk (2 * a + e.toNat)) = 0
  --> n : ∀ (e : Bool), tn (tk (2 * a + e.toNat)) = List.length v + 1
  --> e : ∀ (e : Bool), tx (tk (2 * a + e.toNat)) = push (List.length v) (enc v) e.toNat
  --> f : ∀ (e : Bool) (y : Word), |(C.W.A y fun x1 x2 => KW (tk (2 * a + e.toNat)) x1 x2 + fix (cen (2 * state (enc v) 0 + e.toNat))) - ∑ i ∈ range nX, C.W.nu y i * ZW a i e - C.W.J y (inj (List.length v + 1) (inode (push (List.length v) (enc v) e.toNat)))| ≤ (↑(al (2 * state (enc v) 0 + e.toNat)) / 4503599627370496 - tol a) * C.W.t y
  refine (C.expand (m := fun e => fix (cen (2 * state (enc v) 0 + e.toNat))) (d := 0) (r := 0) (ρ := tol a) (by simpa [reach, c] using l) (C.qbar v)
    (by simp [c, on0, cenW, state_enc]) (by simpa [c, on0, alW, node, state_enc, enc] using f) (fun y m => ?_)
    fun b => C.top c p g _ (b :: v) (l' b) (z b) (n b) (e b)).imp fun _ => .imp_right (le_trans' ?_)
  --> y : Word;  m : y ∈ C.Y
  --> ⊢ lam * (-sn (C.s y) * C.W.It (v ++ y) (fun i b => KW a i b - 7 / 8 * ZW a i b - (∑ e, (ZW (tk (2 * a + e.toNat)) i (b ^^ e) + fix (cen (2 * state (enc v) 0 + e.toNat)))) / 16) 0 - (fun x => tol a) (C.s y) * C.W.t (v ++ y)) ≤ on0 C.c * (1 / 1024) * tree C.W.rr (reach C.c - List.length v) (v ++ y)
  · beta_reduce
    --> ⊢ lam * (… - tol a * C.W.t (v ++ y)) ≤ …
    have := (C.H⇂21).1
    --> this : 0 < lam
    have z := (abs_nonneg _).trans (r 0 (C.H⇂0).1 0 two_pos)
    --> z : 0 ≤ tol a
    grw [@Flw.It_le C.W _ _ 0 (tol a) _ 0 0 0 fun i l b => ⟨?_, by simp [z]⟩, c, on0, if_pos rfl, ← C.W.tree_mono C.H (C.len' m v) (Nat.zero_le _)]
    --> ⊢ lam * (0 * C.W.It (v ++ y) 0 0 + tol a * C.W.t (v ++ y) - tol a * C.W.t (v ++ y)) ≤ 1 * (1 / 1024) * tree C.W.rr 0 (v ++ y)
    · simp [tree]
    --> i : ℕ;  l : i < nX;  b : Bool  ⊢ -sn (C.s y) * (KW a i b - 7 / 8 * ZW a i b - …) ≤ 0 * 0 i b + tol a
    have := abs_le.1 (r i l _ b.toNat_lt)
    --> this : -tol a ≤ KV a (2 * i + b.toNat) - 7 / 8 * ZV a (2 * i + b.toNat) - (∑ e ∈ range 2, (ZV (tk (2 * a + e)) (2 * i + (b.toNat + e) % 2) + fix (cen (2 * state (enc v) 0 + e)))) / 16 ∧ KV a (2 * i + b.toNat) - 7 / 8 * ZV a (2 * i + b.toNat) - (∑ e ∈ range 2, (ZV (tk (2 * a + e)) (2 * i + (b.toNat + e) % 2) + fix (cen (2 * state (enc v) 0 + e)))) / 16 ≤ tol a
    cases b <;> cases C.s y <;> simp [KW, ZW, sum_range_succ] at this ⊢ <;> linarith
  --> x✝ : Word → ℝ
  --> ⊢ Numerics.qbar C.c (List.length v) (enc v) * own (high C.c (enc v) 0) (high C.c (enc v) 1) 0 (0 false) (0 true) + ∑ e, rexp (lam * (0 + |0 e|)) * ∑ j ∈ range dJ, ↑(owns (tk (2 * a + e.toNat)) j) * x j ≤ ∑ j ∈ range dJ, ↑(owns a j) * x j
  simp [own, mgf, ← sum_add_distrib, ← add_mul]
  --> ⊢ ∑ x_1 ∈ range dJ, (↑(owns (tk (2 * a + 1)) x_1) + ↑(owns (tk (2 * a)) x_1)) * x x_1 ≤ ∑ j ∈ range dJ, ↑(owns a j) * x j
  exact sum_le_sum fun j m => mul_le_mul_of_nonneg_right (by grw [← o j (mem_range.1 m)]; simp [add_comm]) (p j)
termination_by L1 - v.length
decreasing_by simp; /-> ⊢ L1 - (List.length v + 1) < L1 - List.length v -/ omega

theorem Ctx.all (C : Ctx) (c : C.c = 0) : C.Good [] (KW (dT - 1)) (ZW (dT - 1)) 0 total := by
  have this (a) : ∃ e, Ex (fun d => if a < dJ then score d a else 1) e ∧ (e ≠ 0 → ∃ x ≥ 0, e ≤ exp (-(tw 0 * x)) ∧
      (a < dJ → tc a = 0 → C.Good (dec (tn a) (tx a)) (KW a) (ZW a) 0 x)) := by
    by_cases h : a < dJ ∧ tc a = 0
    --> h : a < dJ ∧ tc a = 0
    · obtain ⟨e, E, g⟩ := C.task h.1 (h.2.trans c.symm)
      --> e : ℝ;  E : Ex (fun x => f0 x a) e
      --> g : e ≠ 0 → ∃ x, C.Good (dec (tn a) (tx a)) (KW a) (ZW a) 0 x ∧ e ≤ rexp (-(tw C.c * x))
      exact ⟨e, by simpa [score, h] using E, fun z => (g z).imp fun x g => ⟨g.1.pos, c ▸ g.2, fun _ _ => g.1⟩⟩
    --> h : ¬(a < dJ ∧ tc a = 0)
    exact ⟨1, (Ex.const zero_le_one).mono (fun d => by unfold score; split_ifs <;> simp_all) le_rfl, fun _ => ⟨0, le_rfl, by simp, by tauto⟩⟩
  choose e E g using this
  --> e : ℕ → ℝ;  E : ∀ (a : ℕ), Ex (fun d => if a < dJ then score d a else 1) (e a)
  --> g : ∀ (a : ℕ), e a ≠ 0 → ∃ x ≥ 0, e a ≤ rexp (-(tw 0 * x)) ∧ (a < dJ → tc a = 0 → C.Good (dec (tn a) (tx a)) (KW a) (ZW a) 0 x)
  have P := Ex.prod E (range dJ)
  --> P : Ex (fun d => ∏ i ∈ range dJ, if i < dJ then score (part d i) i else 1) (∏ i ∈ range dJ, e i)
  have k (d) (p : Passes d) := p.1.trans_eq (prod_ite_of_true (fun _ => mem_range.1) _ fun _ => 1).symm
  --> k : ∀ (d : Draw), Passes d → rexp (-limit) ≤ ∏ x ∈ range dJ, if x < dJ then score (part d x) x else 1
  choose! x p l g using fun a (l : a < dJ) => g a (prod_ne_zero_iff.1 (P.ne (C.H⇂29) k) a (mem_range.2 l))
  --> x : ℕ → ℝ;  p : ∀ a < dJ, x a ≥ 0;  l : ∀ a < dJ, e a ≤ rexp (-(tw 0 * x a))
  --> g : ∀ a < dJ, a < dJ → tc a = 0 → C.Good (dec (tn a) (tx a)) (KW a) (ZW a) 0 (x a)
  have := (P.le ((prod_le_prod (fun a _ => (E a).pos) fun a m => l a (mem_range.1 m)).trans (exp_sum ..).ge)).markov (C.H⇂29) k
  --> this : -limit ≤ ∑ x_1 ∈ range dJ, -(tw 0 * x x_1) + 20.73
  obtain ⟨a, b, d, f, -⟩ := C.W.fits C.H (e := false) (C.H⇂23).1
  --> a : dT - 1 < dT;  b : tc (dT - 1) = 0;  d : tn (dT - 1) = 0;  f : tx (dT - 1) = 1
  refine (C.top c (fun j => abs_nonneg (x j)) (fun a l => by rw [abs_of_nonneg (p a l)]; exact g a l l) _ [] a b d f).imp fun _ =>
    .imp_right (le_trans' ((sum_le_sum (g := x) fun j m => ?_).trans ?_))
  --> x✝ : Word → ℝ;  j : ℕ;  m : j ∈ range dJ  ⊢ ↑(owns (dT - 1) j) * |x j| ≤ x j
  · rw [mem_range] at m
    --> m : j < dJ
    grw [(C.H⇂23).2 j m, abs_of_nonneg (p j m)]; /-> ⊢ ↑(if tc j = 0 then 1 else 0) * x j ≤ x j -/ split <;> simp [p j m]
  --> x✝ : Word → ℝ  ⊢ ∑ i ∈ range dJ, x i ≤ total
  rw [sum_neg_distrib, ← mul_sum] at this
  --> this : -limit ≤ -(tw 0 * ∑ i ∈ range dJ, x i) + 20.73
  rw [total, le_div_iff₀ (C.H⇂27).1]; /-> ⊢ (∑ i ∈ range dJ, x i) * tw 0 ≤ limit + 20.73 -/ linarith

theorem Flw.bound (W : Flw) (H : Facts) {U} (h : ∀ k, U + W.gain ≤ ∑ y ∈ words k, JJ (W.t (true :: y)) (W.t (false :: y))) :
    U ≤ 9 / 8 * (press + total / lam) - hbar + dD / 34359738368 := by
  obtain ⟨-, z, l, -⟩ := H⇂27
  --> z : 0 < zmin;  l : ↑L1 * (65 / 64 + ↑L1 / 1024) + total / zmin ≤ lam
  have L := (H⇂21).1
  --> L : 0 < lam
  obtain ⟨D, e⟩ : ∃ D, D * zmin = 9 / 8 * press + W.spent L1 - W.gain - U := ⟨_, div_mul_cancel₀ _ z.ne'⟩
  have r {k} (l : 48 ≤ k) : ∑ y ∈ words k, W.rr y ≤ D * zmin := by linarith [h k, W.sum_rr H l]
  have p : 0 ≤ D := nonneg_of_mul_nonneg_left ((sum_nonneg fun y m => W.rr_pos H (mem_words.1 m).ge).trans (r le_rfl)) z
  have q : 0 < 9 / 8 + D := by linarith
  obtain ⟨X, g, s⟩ := Ctx.all ⟨H, W, 0, words 48, fun y => W.t y / (9 / 8 + D), List.headI, fun y => div_nonneg (W.t_pos y) q.le, fun y m => (mem_words.1 m).ge,
    by simpa only [div_mul_eq_mul_div, ← sum_div, div_le_iff₀' q] using W.le_qbar H le_rfl p (r le_rfl), fun _ => W.env H, by simp⟩ rfl
  --> X : Word → ℝ
  --> s : ∑ y ∈ { H := H, W := W, c := 0, Y := words 48, p := fun y => W.t y / (9 / 8 + D), s := List.headI, pos := ⋯, len := ⋯, qbar := ⋯, env := ⋯, tame := ⋯ }.Y, { H := H, W := W, c := 0, Y := words 48, p := fun y => W.t y / (9 / 8 + D), s := List.headI, pos := ⋯, len := ⋯, qbar := ⋯, env := ⋯, tame := ⋯ }.p y * QQ (sf 0 y) [] * X y ≤ total
  simp only [QQ, mul_one, div_mul_eq_mul_div, ← sum_div, div_le_iff₀' q] at s
  --> s : ∑ i ∈ words 48, W.t i * X i ≤ (9 / 8 + D) * total
  have a (y) (m : y ∈ words 48) : lam * W.cost y ≤ (65 / 64 + L1 / 1024) * tree W.rr L1 y + W.t y * X y := by
    obtain ⟨p, g⟩ := g y m
    --> p : 0 ≤ X y
    simp [on0, reach, cost] at g ⊢
    --> g : lam * (tree (W.G 0 (List.headI y) y) L1 [true] + tree (W.G 0 (List.headI y) y) L1 [false] - sn (List.headI y) * W.It y (KW (dT - 1)) (ZW (dT - 1))) ≤ (1 + (64⁻¹ + ↑L1 / 1024)) * tree W.rr L1 y + W.t y * log (1 + X y)
    --> ⊢ lam * (tree (W.G 0 (List.headI y) y) L1 [true] + tree (W.G 0 (List.headI y) y) L1 [false] - sn (List.headI y) * W.It y (KW (dT - 1)) (ZW (dT - 1))) ≤ …
    linarith [mul_le_mul_of_nonneg_left (log_le_sub_one_of_pos (x := 1 + X y) (by linarith)) (W.t_pos y)]
  have b : ∑ y ∈ words 48, tree W.rr L1 y ≤ ∑ _ ∈ range L1, D * zmin := by
    simp only [tree_eq, sum_comm (s := words 48), ← words_add]; /-> ⊢ ∑ x ∈ range L1, ∑ v ∈ words (x + 48), W.rr v ≤ ∑ x ∈ range L1, D * zmin -/ exact sum_le_sum fun _ _ => r le_add_self
  --> b : ∑ y ∈ words 48, tree W.rr L1 y ≤ ∑ x ∈ range L1, D * zmin
  replace a := sum_le_sum a
  --> a : ∑ i ∈ words 48, lam * W.cost i ≤ ∑ i ∈ words 48, ((65 / 64 + ↑L1 / 1024) * tree W.rr L1 i + W.t i * X i)
  grw [sum_add_distrib, ← mul_sum, ← mul_sum, b, s, sum_const, card_range, nsmul_eq_mul] at a
  --> a : lam * ∑ i ∈ words 48, W.cost i ≤ (65 / 64 + ↑L1 / 1024) * (↑L1 * (D * zmin)) + (9 / 8 + D) * total
  exact le_of_mul_le_mul_left (by linear_combination a + lam * W.root H 47 + lam * e + D * zmin * l - D * div_mul_cancel₀ total z.ne' - 9 / 8 * div_mul_cancel₀ total L.ne') L

theorem main : Facts → Upper (0.60179498) := fun H => upper_of (by norm_num) <| by
  --> ⊢ ∀ᶠ (n : ℕ) in Filter.atTop, ∀ (P : Word → ℝ), Law n P → info n P ≤ ↑n * (0.60179498 * log 2)
  by_contra! h
  --> h : ∃ᶠ (x : ℕ) in Filter.atTop, ∃ P, Law x P ∧ ↑x * (0.60179498 * log 2) < info x P  ⊢ False
  obtain ⟨T, t⟩ := freq_ex H h
  --> T : Fn →ₗ[ℝ] ℝ;  t : Freq (0.60179498 * log 2) T
  obtain ⟨W, w⟩ := t.flow H
  --> W : Flw
  --> w : ∀ (k : ℕ), 0.60179498 * log 2 + W.gain ≤ ∑ y ∈ words k, JJ (W.t (true :: y)) (W.t (false :: y))
  linarith [W.bound H w, (div_lt_iff₀ (log_pos one_lt_two)).1 (H⇂28)]

end
end
```
